# Energy of the cluster BH₆⁺ with one B–H bond stretched to about 1.3 times its length: bounds proved in Lean

## Problem

I want rigorous lower and upper bounds on the ground-state energy of the cluster BH₆⁺ with one B–H bond stretched to about 1.3 times its length, in hartree. It has 10 electrons, whose total spin is free. The Hamiltonian is the nonrelativistic Coulomb one, with fixed point nuclei, and the energy includes their repulsion. The Lean file below gives their positions in bohr.

## Result

The exact value is between -28.17231 and -27.9701. The bounds differ by 0.72% of the size of the lower one.

## The claim in Lean 4

```lean
import Mathlib

open MeasureTheory

abbrev Space := EuclideanSpace ℝ (Fin 3)

/-- `N` quantum particles: their masses, their potential energy, and a condition on their wave function. -/
structure Particles (N : ℕ) where
  mass : Fin N → ℝ
  potential : (Fin N → Space) → ℝ
  Allowed : ((Fin N → Space) → ℝ) → Prop

def Particles.IsState {N : ℕ} (S : Particles N) (ψ : (Fin N → Space) → ℝ) : Prop :=
  ContDiff ℝ (⊤ : ℕ∞) ψ ∧ HasCompactSupport ψ ∧ S.Allowed ψ ∧ ∫ x, ψ x ^ 2 = 1

noncomputable def kinetic {N : ℕ} (mass : Fin N → ℝ) (ψ : (Fin N → Space) → ℝ)
    (x : Fin N → Space) : ℝ :=
  ∑ i, ∑ k, fderiv ℝ ψ x (Pi.single i (EuclideanSpace.single k 1)) ^ 2 / (2 * mass i)

noncomputable def Particles.energy {N : ℕ} (S : Particles N) (ψ : (Fin N → Space) → ℝ) : ℝ :=
  ∫ x, (kinetic S.mass ψ x + S.potential x * ψ x ^ 2)

noncomputable def Particles.groundEnergy {N : ℕ} (S : Particles N) : ℝ :=
  sInf (S.energy '' {ψ | S.IsState ψ})

/-- The Pauli principle for electrons, of which the first `up` have spin up and the rest spin down. -/
def Pauli {N : ℕ} (up : ℕ) (ψ : (Fin N → Space) → ℝ) : Prop :=
  ∀ i j : Fin N, i ≠ j → (i.val < up ↔ j.val < up) → ∀ x, ψ (x ∘ Equiv.swap i j) = -ψ x

/-- The Coulomb energy of electrons at `x`, among nuclei given as (charge, position). -/
noncomputable def coulomb {N : ℕ} (nuclei : List (ℝ × Space)) (x : Fin N → Space) : ℝ :=
  ∑ i, ((∑ j ∈ Finset.Iio i, 1 / ‖x i - x j‖) - (nuclei.map fun n => n.1 / ‖x i - n.2‖).sum)

/-- The Coulomb repulsion of the nuclei, with each pair counted once. -/
noncomputable def nuclearRepulsion : List (ℝ × Space) → ℝ
  | [] => 0
  | n :: rest => (rest.map fun m => n.1 * m.1 / ‖n.2 - m.2‖).sum + nuclearRepulsion rest

/-- `N` electrons, `up` of them with spin up, among fixed nuclei. -/
noncomputable def molecule (N up : ℕ) (nuclei : List (ℝ × Space)) : Particles N where
  mass _ := 1
  potential x := coulomb nuclei x + nuclearRepulsion nuclei
  Allowed := Pauli up

/-- The same particles, with a further condition on their wave function. -/
def Particles.restrict {N : ℕ} (S : Particles N) (P : ((Fin N → Space) → ℝ) → Prop) : Particles N :=
  { S with Allowed := fun ψ => S.Allowed ψ ∧ P ψ }

/-- The same particles, with `V` added to their potential energy. -/
def Particles.perturb {N : ℕ} (S : Particles N) (V : (Fin N → Space) → ℝ) : Particles N :=
  { S with potential := fun x => S.potential x + V x }

/-- The energy levels, by the min-max principle. They are counted from 0, with multiplicity. -/
noncomputable def Particles.level {N : ℕ} (S : Particles N) (k : ℕ) : ℝ :=
  sInf {E | ∃ ψ : Fin (k + 1) → (Fin N → Space) → ℝ, ∀ c : Fin (k + 1) → ℝ, ∑ a, c a ^ 2 = 1 →
    S.IsState (∑ a, c a • ψ a) ∧ S.energy (∑ a, c a • ψ a) ≤ E}

noncomputable def mean {N : ℕ} (f ψ : (Fin N → Space) → ℝ) : ℝ :=
  ∫ x, f x * ψ x ^ 2

/-- The value of `A` in the ground state, or its least value if there are several: the lower limit of
`A ψ` as the energy of `ψ` tends to the lowest. -/
noncomputable def Particles.groundValue {N : ℕ} (S : Particles N) (A : ((Fin N → Space) → ℝ) → ℝ) : ℝ :=
  sSup {a | ∃ ε > 0, ∀ ψ, S.IsState ψ → S.energy ψ ≤ S.groundEnergy + ε → a ≤ A ψ}

noncomputable def nuclei : List (ℝ × Space) :=
  [(5, !₂[-0.305, -0.173, 0]), (1, !₂[1.433, 0.186, 1.931]), (1, !₂[-2.384, 0.684, 0]),
   (1, !₂[0.148, -3.061, 0]), (1, !₂[0.448, 1.434, -1.931]), (1, !₂[1.433, 0.186, -1.931]),
   (1, !₂[0.448, 1.434, 1.931])]

noncomputable def quantity : ℝ :=
  (molecule 10 5 nuclei).groundEnergy

def Claim (bound : ℝ) : Prop :=
  bound ≤ quantity
```

## Numerical facts

These assertions were checked in ball arithmetic. The proof assumes them, as the proposition `Facts` about exact real numbers, with their definitions in the namespace `Numerics`. A body of `...` stands for an array in the certificate.

```python
bits = 64

# Gaussians and their integrals
def d_nM() -> Nat: ...
nM = d_nM()
def d_nL() -> Nat: ...
nL = d_nL()
def d_nU() -> Nat: ...
nU = d_nU()
def d_oU() -> Nat: ...
oU = d_oU()
def d_oE() -> Nat: ...
oE = d_oE()
def d_nE() -> Nat: ...
nE = d_nE()
def d_oG() -> Nat: ...
oG = d_oG()
def d_nG() -> Nat: ...
nG = d_nG()
def d_nR() -> Nat: ...
nR = d_nR()
def d_nA() -> Nat: ...
nA = d_nA()
def d_nW() -> Nat: ...
nW = d_nW()
def d_nT() -> Nat: ...
nT = d_nT()
def d_nB() -> Nat: ...
nB = d_nB()
def d_MM() -> Nat: ...
MM = d_MM()
def d_mX() -> Nat: ...
mX = d_mX()
def gl(i0: Nat) -> Real: ...
def gx(i0: Nat) -> Real: ...
def gy(i0: Nat) -> Real: ...
def gz(i0: Nat) -> Real: ...
def wc(i0: Nat) -> Real: ...
def wl(i0: Nat) -> Real: ...
def rco(i0: Nat) -> Real: ...
def rgd(i0: Nat) -> Real: ...
def d_c0() -> Real: ...
c0 = d_c0()
@table(nM)
def ga(i: Nat) -> Real:
    return exp(gl(i))
@table(nM)
def gn(i: Nat) -> Real:
    return sqrt(sqrt((2*ga(i)/pi)**3))
def sq3(x: Real, y: Real, z: Real) -> Real:
    return x*x+y*y+z*z
def p32(x: Real) -> Real:
    return x*sqrt(x)
def o2(a: Real, b: Real, d: Real) -> Real:
    return exp(-(a*b/(a+b)*d))*p32(pi/(a+b))
def gd(i: Nat, j: Nat) -> Real:
    return sq3(gx(i)-gx(j),gy(i)-gy(j),gz(i)-gz(j))
def pA(i: Nat, j: Nat) -> Real:
    return ga(i)+ga(j)
def pK(i: Nat, j: Nat) -> Real:
    return gn(i)*gn(j)*exp(-(ga(i)*ga(j)/pA(i,j)*gd(i,j)))
def pX(i: Nat, j: Nat) -> Real:
    return (ga(i)*gx(i)+ga(j)*gx(j))/pA(i,j)
def pY(i: Nat, j: Nat) -> Real:
    return (ga(i)*gy(i)+ga(j)*gy(j))/pA(i,j)
def pZ(i: Nat, j: Nat) -> Real:
    return (ga(i)*gz(i)+ga(j)*gz(j))/pA(i,j)
def ovl(i: Nat, j: Nat) -> Real:
    return pK(i,j)*p32(pi/pA(i,j))
def kin(i: Nat, j: Nat) -> Real:
    return ga(i)*ga(j)/pA(i,j)*(3-2*(ga(i)*ga(j)/pA(i,j))*gd(i,j))*ovl(i,j)
hsp = sqrt(pi)/2
def by1(x: Real) -> Real:
    r = sqrt(x)
    return hsp*erf(r)/r
def by0(x: Real) -> Real:
    return boys(0,x) if x < 0.000001234567 else by1(x)
@table(7)
def nZ(a: Nat) -> Real:
    return 5 if a == 0 else 1
@table(7)
def nx(a: Nat) -> Real:
    return -0.305 if a == 0 else 1.433 if a == 1 else -2.384 if a == 2 else 0.148 if a == 3 else 0.448 if a == 4 else 1.433 if a == 5 else 0.448
@table(7)
def ny(a: Nat) -> Real:
    return -0.173 if a == 0 else 0.186 if a == 1 else 0.684 if a == 2 else -3.061 if a == 3 else 1.434 if a == 4 else 0.186 if a == 5 else 1.434
@table(7)
def nz(a: Nat) -> Real:
    return 0 if a == 0 else 1.931 if a == 1 else 0 if a == 2 else 0 if a == 3 else -1.931 if a == 4 else -1.931 if a == 5 else 1.931
enn = sum(sum(nZ(a)*nZ(b)/sqrt(sq3(nx(a)-nx(b),ny(a)-ny(b),nz(a)-nz(b))) for a in range(b)) for b in range(7))
def pD(i: Nat, j: Nat, a: Nat) -> Real:
    return sq3(pX(i,j)-nx(a),pY(i,j)-ny(a),pZ(i,j)-nz(a))
def cu0(p: Real, d: Real) -> Real:
    return 2*pi/p*by0(p*d)
def att(i: Nat, j: Nat) -> Real:
    return pK(i,j)*sum(nZ(a)*cu0(pA(i,j),pD(i,j,a)) for a in range(7))
@table(nT)
def rg(t: Nat) -> Real:
    return abs(rgd(t))
def gk1(u: Real, d: Real, g: Real) -> Real:
    return p32(u)*exp(-(g*u*d))
def KL(s: Real, d: Real) -> Real:
    return sum(rco(t)*gk1(1/(1+rg(t)*s),d,rg(t)) for t in range(nT))
def KU(s: Real, d: Real) -> Real:
    return 2/sqrt(pi*s)*by0(d/s)
def giL(i: Nat) -> Nat:
    return i
def giU(i: Nat) -> Nat:
    return oU+i
rowsL = nM
rowsU = nU
def wt(i: Nat, j: Nat) -> Real:
    return 0.5 if i == j else 1
def de(i: Nat, j: Nat) -> Real:
    return real(1) if i == j else 0

# Two-electron integrals of the basis L
def d_npL() -> Nat: ...
npL = d_npL()
def paL(i0: Nat) -> Nat: ...
def pbL(i0: Nat) -> Nat: ...
def ixL(i0: Nat, i1: Nat) -> Nat: ...
def miL(i0: Nat) -> Nat: ...
def CL(i0: Nat, i1: Nat) -> Real: ...
@table(rowsL, nL)
def SL(i: Nat, j: Nat) -> Real:
    return ovl(giL(i),giL(j))
@table(rowsL, nL)
def WL(i: Nat, j: Nat) -> Real:
    return 1/pA(giL(i),giL(j))
@table(rowsL, nL)
def XL(i: Nat, j: Nat) -> Real:
    return pX(giL(i),giL(j))
@table(rowsL, nL)
def YL(i: Nat, j: Nat) -> Real:
    return pY(giL(i),giL(j))
@table(rowsL, nL)
def ZL(i: Nat, j: Nat) -> Real:
    return pZ(giL(i),giL(j))
def I4L(i: Nat, j: Nat, k: Nat, l: Nat) -> Real:
    return SL(i,j)*SL(k,l)*KL(WL(i,j)+WL(k,l),sq3(XL(i,j)-XL(k,l),YL(i,j)-YL(k,l),ZL(i,j)-ZL(k,l)))
assert all(ixL(i,j) < npL and paL(ixL(i,j)) == max(i,j) and pbL(ixL(i,j)) == min(i,j) for i in range(nL) for j in range(nL))
assert all(paL(p) < nL and pbL(p) < nL for p in range(npL))
assert all(miL(i) < nL and gl(giL(miL(i))) == gl(giL(i)) and gx(giL(miL(i))) == gx(giL(i)) and gy(giL(miL(i))) == gy(giL(i)) and gz(giL(miL(i))) == -gz(giL(i)) for i in range(nL))
@table(npL)
def mpL(p: Nat) -> Nat:
    return ixL(miL(paL(p)),miL(pbL(p)))
def I2L(p: Nat, q: Nat) -> Real:
    return I4L(paL(p),pbL(p),paL(q),pbL(q))
def I1L(p: Nat, q: Nat) -> Real:
    return I2L(p,q) if p+q <= mpL(p)+mpL(q) else 0
@table(npL, npL//2+1)
def I0L(p: Nat, k: Nat) -> Real:
    return I1L(p,p+k if p+k < npL else p+k-npL)
def IaL(p: Nat, q: Nat) -> Real:
    return I0L(p,q-p) if 2*(q-p) <= npL else I0L(q,npL+p-q)
def IbL(p: Nat, q: Nat) -> Real:
    return IaL(min(p,q),max(p,q))
assert all(mpL(mpL(p)) == p for p in range(npL))
def IcL(p: Nat, q: Nat) -> Real:
    return IbL(p,q) if p+q <= mpL(p)+mpL(q) else IbL(mpL(p),mpL(q))
@table(nL, rowsL)
def SCL(p: Nat, i: Nat) -> Real:
    return sum(CL(p,j)*SL(i,j) for j in range(nL))
@table(nL, nL)
def SSL(p: Nat, q: Nat) -> Real:
    return sum(CL(q,i)*SCL(p,i) for i in range(nL))
@table(nL, nL)
def LcL(j: Nat, i: Nat) -> Real:
    return (SSL(j,i)-sum(LcL(k,j)*LcL(k,i) for k in range(j)))/sqrt(SSL(j,j)-sum(LcL(k,j)*LcL(k,j) for k in range(j)))
assert all(0 < SSL(j,j)-sum(LcL(k,j)*LcL(k,j) for k in range(j)) for j in range(nL))

# Two-electron integrals of the basis U
def d_npU() -> Nat: ...
npU = d_npU()
def paU(i0: Nat) -> Nat: ...
def pbU(i0: Nat) -> Nat: ...
def ixU(i0: Nat, i1: Nat) -> Nat: ...
def miU(i0: Nat) -> Nat: ...
def CU(i0: Nat, i1: Nat) -> Real: ...
@table(rowsU, nU)
def SU(i: Nat, j: Nat) -> Real:
    return ovl(giU(i),giU(j))
@table(rowsU, nU)
def WU(i: Nat, j: Nat) -> Real:
    return 1/pA(giU(i),giU(j))
@table(rowsU, nU)
def XU(i: Nat, j: Nat) -> Real:
    return pX(giU(i),giU(j))
@table(rowsU, nU)
def YU(i: Nat, j: Nat) -> Real:
    return pY(giU(i),giU(j))
@table(rowsU, nU)
def ZU(i: Nat, j: Nat) -> Real:
    return pZ(giU(i),giU(j))
def I4U(i: Nat, j: Nat, k: Nat, l: Nat) -> Real:
    return SU(i,j)*SU(k,l)*KU(WU(i,j)+WU(k,l),sq3(XU(i,j)-XU(k,l),YU(i,j)-YU(k,l),ZU(i,j)-ZU(k,l)))
assert all(ixU(i,j) < npU and paU(ixU(i,j)) == max(i,j) and pbU(ixU(i,j)) == min(i,j) for i in range(nU) for j in range(nU))
assert all(paU(p) < nU and pbU(p) < nU for p in range(npU))
assert all(miU(i) < nU and gl(giU(miU(i))) == gl(giU(i)) and gx(giU(miU(i))) == gx(giU(i)) and gy(giU(miU(i))) == gy(giU(i)) and gz(giU(miU(i))) == -gz(giU(i)) for i in range(nU))
@table(npU)
def mpU(p: Nat) -> Nat:
    return ixU(miU(paU(p)),miU(pbU(p)))
def I2U(p: Nat, q: Nat) -> Real:
    return I4U(paU(p),pbU(p),paU(q),pbU(q))
def I1U(p: Nat, q: Nat) -> Real:
    return I2U(p,q) if p+q <= mpU(p)+mpU(q) else 0
@table(npU, npU//2+1)
def I0U(p: Nat, k: Nat) -> Real:
    return I1U(p,p+k if p+k < npU else p+k-npU)
def IaU(p: Nat, q: Nat) -> Real:
    return I0U(p,q-p) if 2*(q-p) <= npU else I0U(q,npU+p-q)
def IbU(p: Nat, q: Nat) -> Real:
    return IaU(min(p,q),max(p,q))
assert all(mpU(mpU(p)) == p for p in range(npU))
def IcU(p: Nat, q: Nat) -> Real:
    return IbU(p,q) if p+q <= mpU(p)+mpU(q) else IbU(mpU(p),mpU(q))
@table(nU, rowsU)
def SCU(p: Nat, i: Nat) -> Real:
    return sum(CU(p,j)*SU(i,j) for j in range(nU))
@table(nU, nU)
def SSU(p: Nat, q: Nat) -> Real:
    return sum(CU(q,i)*SCU(p,i) for i in range(nU))
@table(nU, nU)
def LcU(j: Nat, i: Nat) -> Real:
    return (SSU(j,i)-sum(LcU(k,j)*LcU(k,i) for k in range(j)))/sqrt(SSU(j,j)-sum(LcU(k,j)*LcU(k,j) for k in range(j)))
assert all(0 < SSU(j,j)-sum(LcU(k,j)*LcU(k,j) for k in range(j)) for j in range(nU))

# Upper bound: doubles CI
def d_nV() -> Nat: ...
nV = d_nV()
def td(i0: Nat, i1: Nat, i2: Nat, i3: Nat) -> Real: ...
assert nU == 5+nV
@table(nU, nU)
def VU(j: Nat, i: Nat) -> Real:
    return (CU(j,i)-sum(LcU(k,j)*VU(k,i) for k in range(j)))/LcU(j,j)
@table(5, 5, nV, nV)
def tt(i: Nat, j: Nat, a: Nat, b: Nat) -> Real:
    return td(i,j,a,b)+td(j,i,b,a)
@table(5, 5, nV, nV)
def ut(i: Nat, j: Nat, a: Nat, b: Nat) -> Real:
    return 2*tt(i,j,a,b)-tt(i,j,b,a)
uN = 1+sum(sum(tt(i,j,a,b)*ut(i,j,a,b) for a in range(nV) for b in range(nV)) for i in range(5) for j in range(5))
@table(nV, nV)
def uP(a: Nat, b: Nat) -> Real:
    return 2*sum(sum(tt(i,j,a,c)*ut(i,j,b,c) for c in range(nV)) for i in range(5) for j in range(5))
@table(5, 5)
def uH(i: Nat, j: Nat) -> Real:
    return 2*sum(sum(tt(i,k,a,b)*ut(j,k,a,b) for a in range(nV) for b in range(nV)) for k in range(5))
@table(nU, nU)
def uh0(i: Nat, j: Nat) -> Real:
    return kin(giU(i),giU(j))-att(giU(i),giU(j))
@table(nU, nU)
def uh1(q: Nat, i: Nat) -> Real:
    return sum(VU(q,j)*uh0(i,j) for j in range(nU))
@table(nU, nU)
def uh(p: Nat, q: Nat) -> Real:
    return sum(VU(p,i)*uh1(q,i) for i in range(nU))
@table(npU, nU, 5)
def uq1(p: Nat, l: Nat, j: Nat) -> Real:
    return sum(VU(j,k)*IcU(p,ixU(k,l)) for k in range(nU))
@table(5, 5, nU, nU)
def uK2(i: Nat, j: Nat, a: Nat, b: Nat) -> Real:
    return sum(VU(i,k)*uq1(ixU(k,a),b,j) for k in range(nU))
@table(5, 5, nU, nU)
def uK3(i: Nat, j: Nat, q: Nat, a: Nat) -> Real:
    return sum(VU(q,b)*uK2(i,j,a,b) for b in range(nU))
@table(5, 5, nU, nU)
def uK(i: Nat, j: Nat, p: Nat, q: Nat) -> Real:
    return sum(VU(p,a)*uK3(i,j,q,a) for a in range(nU))
@table(5, 5, npU)
def uJ2(i: Nat, j: Nat, p: Nat) -> Real:
    return sum(VU(j,l)*uq1(p,l,i) for l in range(nU))
@table(5, 5, nU, nU)
def uJ3(i: Nat, j: Nat, q: Nat, a: Nat) -> Real:
    return sum(VU(q,b)*uJ2(i,j,ixU(a,b)) for b in range(nU))
@table(5, 5, nU, nU)
def uJ(i: Nat, j: Nat, p: Nat, q: Nat) -> Real:
    return sum(VU(p,a)*uJ3(i,j,q,a) for a in range(nU))
@table(5, 5, nU, nV)
def tA1(i: Nat, j: Nat, l: Nat, a: Nat) -> Real:
    return sum(tt(i,j,a,b)*VU(5+b,l) for b in range(nV))
@table(nU, nU, 5, 5)
def tA(k: Nat, l: Nat, i: Nat, j: Nat) -> Real:
    return sum(VU(5+a,k)*tA1(i,j,l,a) for a in range(nV))
@table(nU, nU, 5, 5)
def uA(k: Nat, l: Nat, i: Nat, j: Nat) -> Real:
    return 2*tA(k,l,i,j)-tA(l,k,i,j)
def uG(a: Nat, b: Nat, c: Nat, d: Nat) -> Real:
    return sum(tA(a,c,i,j)*uA(b,d,i,j) for i in range(5) for j in range(5))
u4 = sum(sum(wt(a,b)*sum(wt(a,c)*sum(wt(c,d)*(IcU(ixU(a,b),ixU(c,d))*(uG(a,b,c,d)+uG(a,b,d,c))) for d in range(c+1)) for c in range(a+1)) for b in range(a+1)) for a in range(nU))
u0 = sum(uK(i,j,k,l)*(uN*(4*de(i,k)*de(j,l)-2*de(i,l)*de(j,k))-2*de(i,k)*uH(l,j)-2*de(j,l)*uH(k,i)+de(i,l)*uH(k,j)+de(j,k)*uH(l,i)+2*sum(tt(k,l,a,b)*ut(i,j,a,b) for a in range(nV) for b in range(nV))) for i in range(5) for j in range(5) for k in range(5) for l in range(5))
u1 = sum(sum(uK(i,j,5+a,5+b)*(2*ut(i,j,a,b)) for a in range(nV) for b in range(nV)) for i in range(5) for j in range(5))
u2 = sum(sum(sum(sum(uJ(i,j,5+a,5+b)*(2*de(i,j)*uP(a,b)-2*sum(sum(tt(j,k,a,c)*ut(i,k,b,c)+tt(k,j,a,c)*ut(k,i,b,c) for c in range(nV)) for k in range(5))) for j in range(5)) for b in range(nV)) for i in range(5)) for a in range(nV))
u3 = sum(sum(sum(uK(j,i,5+a,5+b)*(-de(i,j)*uP(a,b)+2*sum(sum(ut(j,k,a,c)*ut(i,k,b,c) for c in range(nV)) for k in range(5))) for b in range(nV)) for i in range(5) for j in range(5)) for a in range(nV))
uE = sum(uh(i,j)*(2*uN*de(i,j)-uH(j,i)) for i in range(5) for j in range(5))+sum(uh(5+a,5+b)*uP(a,b) for a in range(nV) for b in range(nV))+(u0+2*u1+2*u2+2*u3+8*u4)/2
upper = show(uE/uN+enn)
assert 0 < uN

# One-dimensional inequalities
def d_nJ() -> Nat: ...
nJ = d_nJ()
def d_n1() -> Nat: ...
n1 = d_n1()
def d_n2() -> Nat: ...
n2 = d_n2()
def yc(i0: Nat) -> Real: ...
def ytd(i0: Nat) -> Real: ...
def d_kap() -> Real: ...
kap = d_kap()
@table(nJ)
def yt(j: Nat) -> Real:
    return abs(ytd(j))
@table(nW)
def wg(t: Nat) -> Real:
    return exp(wl(t))
def gr1(i: Nat) -> Real:
    return 0.00001*(exp(0.00004*i)-1)
def gr2(i: Nat) -> Real:
    return 0.1*(exp(0.00002*i)-1)
def Rlo(s: Real, d: Real) -> Real:
    @table(nT)
    def e(t: Nat) -> Real:
        return rco(t)*exp(-rg(t)*s)
    return sum(e(t) for t in range(nT))-abs(sum(e(t)*rg(t) for t in range(nT)))*d-sum(abs(e(t))*rg(t)*rg(t) for t in range(nT))*d*d
def Ylo(s: Real, d: Real) -> Real:
    @table(nJ)
    def e(t: Nat) -> Real:
        return yc(t)*exp(-yt(t)*s)
    return sum(e(t) for t in range(nJ))-abs(sum(e(t)*yt(t) for t in range(nJ)))*d-sum(abs(e(t))*yt(t)*yt(t) for t in range(nJ))*d*d
def wf(s: Real) -> Real:
    return sum(wc(t)*exp(-wg(t)*s) for t in range(nW))
def ok1(R: Real, s: Real, r: Real) -> Nat:
    return 1 if 0 < R and (1/R+wf(s)-c0)*r <= 1 else 0
assert all(0 <= wc(t) for t in range(nW))
assert all(ok1(Rlo(gr1(i),gr1(i+1)-gr1(i)),gr1(i),sqrt(gr1(i+1))) == 1 for i in range(n1))
Rinf = sum(rco(t) if rg(t) == 0 else -abs(rco(t))*exp(-rg(t)*gr1(n1)) for t in range(nT))
assert 0 < Rinf and 1/Rinf+wf(gr1(n1))-c0 <= 0
assert all(1/(2*gr2(i)+kap) <= Ylo(gr2(i),gr2(i+1)-gr2(i)) for i in range(n2))
assert 0 < kap and 1/(2*gr2(n2)+kap) <= sum(yc(t) if yt(t) == 0 else -abs(yc(t))*exp(-yt(t)*gr2(n2)) for t in range(nJ))

# The screened potential is below a sum of Gaussians, on an octree
def ft(i0: Nat) -> Nat: ...
def d_nN() -> Nat: ...
nN = d_nN()
def chd(i0: Nat) -> Nat: ...
def bk(i0: Nat) -> Nat: ...
def bo(i0: Nat) -> Nat: ...
def bn(i0: Nat) -> Nat: ...
def lst(i0: Nat) -> Nat: ...
def rho(i0: Nat) -> Real: ...
def cgd(i0: Nat) -> Real: ...
def d_mu() -> Real: ...
mu = d_mu()
def d_eta() -> Real: ...
eta = d_eta()
def d_eps() -> Real: ...
eps = d_eps()
def d_dlt() -> Real: ...
dlt = d_dlt()
def d_cap() -> Real: ...
cap = d_cap()
def d_hmax() -> Real: ...
hmax = d_hmax()
def bx(i0: Nat) -> Real: ...
def byy(i0: Nat) -> Real: ...
def bz(i0: Nat) -> Real: ...
def bs(i0: Nat) -> Real: ...
oF = oG+nG
nK = nG+nR
@table(nA)
def fa(k: Nat) -> Real:
    return wc(ft(k))/gn(oF+k)
assert all(ft(k) < nW and gl(oF+k) == wl(ft(k)) for k in range(nA))
nu0 = mu-kap+eps*kap-2*dlt
@table(nK)
def cw(k: Nat) -> Real:
    return cgd(k) if k < nG else rho(k-nG)*wc(ft(k-nG))
@table(nK)
def hw(k: Nat) -> Real:
    return cgd(k)/(2*ga(oG+k)) if k < nG else 0
assert all(0 <= cw(k) and 0 <= hw(k) for k in range(nK))
assert 0 < eta and 0 < dlt and 0 < cap and eps < 1 and 2*hmax+(1+eta)*22/cap <= eps and (1+eta)*11/124 <= nu0
def lk(b: Nat, j: Nat) -> Nat:
    return lst(bo(b)+j)
def gap1(l: Real, s: Real, x: Real) -> Real:
    return max(0,max(l-x,x-(l+s)))
def fb(b: Nat, k: Nat) -> Real:
    return hw(k)*exp(-ga(oG+k)*sq3(gap1(bx(b),bs(b),gx(oG+k)),gap1(byy(b),bs(b),gy(oG+k)),gap1(bz(b),bs(b),gz(oG+k))))
def g1(a: Real, d: Real) -> Real:
    return exp(-a*(d*d))
def cv(d: Real, r: Real) -> Real:
    return 1/d+r*r/(d*d*(d-r)) if 1.1*r < d and 1 < cap*d else cap
def cs(d: Real, r: Real) -> Real:
    return 1/(d*d*d) if 1.1*r < d and 1 < cap*d else 0
def nd(a: Nat, x: Real, y: Real, z: Real) -> Real:
    return sqrt(sq3(x-nx(a),y-ny(a),z-nz(a)))
def need(x: Real, y: Real, z: Real, r: Real, u: Real, v: Real, w: Real) -> Real:
    @table(7)
    def c(a: Nat) -> Real:
        return (1+eta)*nZ(a)*cs(nd(a,x,y,z),r)
    return sum((1+eta)*nZ(a)*cv(nd(a,x,y,z),r) for a in range(7))+r*sqrt(sq3(u-sum(c(a)*(x-nx(a)) for a in range(7)),v-sum(c(a)*(y-ny(a)) for a in range(7)),w-sum(c(a)*(z-nz(a)) for a in range(7))))
def leaf(b: Nat) -> Nat:
    s = bs(b)/bk(b)
    r = 0.867*s
    n = bn(b)
    far = sum(fb(b,k) for k in range(nK))-sum(fb(b,lk(b,j)) for j in range(n))
    @table(n)
    def a(j: Nat) -> Real:
        return ga(oG+lk(b,j))
    @table(bk(b)+1, n)
    def ex(i: Nat, j: Nat) -> Real:
        return g1(a(j),bx(b)+i*s-gx(oG+lk(b,j)))
    @table(bk(b)+1, n)
    def ey(i: Nat, j: Nat) -> Real:
        return g1(a(j),byy(b)+i*s-gy(oG+lk(b,j)))
    @table(bk(b)+1, n)
    def ez(i: Nat, j: Nat) -> Real:
        return g1(a(j),bz(b)+i*s-gz(oG+lk(b,j)))
    @table(bk(b)+1, n)
    def hx(i: Nat, j: Nat) -> Real:
        return hw(lk(b,j))*exp(a(j)*s*s/4)**3*ex(i,j)
    @table(bk(b)+1, n)
    def lx(i: Nat, j: Nat) -> Real:
        return cw(lk(b,j))*(1-a(j)*r*r)*ex(i,j)
    @table(bk(b)+1, n)
    def dx(i: Nat, j: Nat) -> Real:
        return cw(lk(b,j))*2*a(j)*(bx(b)+i*s-gx(oG+lk(b,j)))*ex(i,j)
    @table(bk(b)+1, n)
    def dy(i: Nat, j: Nat) -> Real:
        return cw(lk(b,j))*2*a(j)*(byy(b)+i*s-gy(oG+lk(b,j)))*ey(i,j)
    @table(bk(b)+1, n)
    def dz(i: Nat, j: Nat) -> Real:
        return cw(lk(b,j))*2*a(j)*(bz(b)+i*s-gz(oG+lk(b,j)))*ez(i,j)
    return sum(0 if sum(hx(i,j)*ey(k,j)*ez(l,j) for j in range(n))+far <= hmax and need(bx(b)+i*s,byy(b)+k*s,bz(b)+l*s,r,sum(dx(i,j)*ey(k,j)*ez(l,j) for j in range(n)),sum(ex(i,j)*dy(k,j)*ez(l,j) for j in range(n)),sum(ex(i,j)*ey(k,j)*dz(l,j) for j in range(n))) <= nu0+sum(lx(i,j)*ey(k,j)*ez(l,j) for j in range(n)) else 1 for i in range(bk(b)+1) for k in range(bk(b)+1) for l in range(bk(b)+1))
assert all(abs(gx(oG+k)) <= 28 and abs(gy(oG+k)) <= 28 and abs(gz(oG+k)) <= 28 for k in range(nK)) and sum(hw(k)*exp(-ga(oG+k)*10000) for k in range(nK)) <= hmax
assert 0 < nN and bx(0) == -128 and byy(0) == -128 and bz(0) == -128 and bs(0) == 256
assert all(0 < bs(b) and all(lk(b,j) < nK and all(lk(b,i) < lk(b,j) for i in range(j)) for j in range(bn(b))) for b in range(nN))
assert all((0 < bk(b) and leaf(b) == 0) or (b < chd(b) and all(chd(b)+(4*i+2*j+k) < nN and bs(chd(b)+(4*i+2*j+k)) == bs(b)/2 and bx(chd(b)+(4*i+2*j+k)) == bx(b)+i*(bs(b)/2) and byy(chd(b)+(4*i+2*j+k)) == byy(b)+j*(bs(b)/2) and bz(chd(b)+(4*i+2*j+k)) == bz(b)+k*(bs(b)/2) for i in range(2) for j in range(2) for k in range(2))) for b in range(nN))

# Packed integer data
def by_0(i0: Nat) -> Nat: ...
def by_1(i0: Nat) -> Nat: ...
def by_2(i0: Nat) -> Nat: ...
def ofs(i0: Nat) -> Nat: ...
def raw(s: Nat, k: Nat) -> Nat:
    return by_0(ofs(s)+k)+256*by_1(ofs(s)+k)+65536*by_2(ofs(s)+k)
def unz(v: Nat, o: Nat) -> Nat:
    return o+v//2 if v%2 == 0 else o-(v+1)//2
def sint(s: Nat, k: Nat) -> Real:
    return real(unz(raw(s,k),16777216))-16777216
def tri(i: Nat, j: Nat) -> Nat:
    return max(i,j)*(max(i,j)+1)//2+min(i,j)

# The one-electron inequality
def Bd(i0: Nat, i1: Nat, i2: Nat) -> Real: ...
def fsc(i0: Nat, i1: Nat) -> Real: ...
def fis(i0: Nat, i1: Nat) -> Real: ...
def hd(i0: Nat, i1: Nat) -> Real: ...
def Nsc(i0: Nat) -> Real: ...
def d_dN() -> Real: ...
dN = d_dN()
nD = nL+nE
assert 5 <= MM and MM <= mX and MM <= nL and nL <= nB and nR <= nA and 0 < dN and dN < 1
@table(11, mX, nB)
def fit(f: Nat, j: Nat, i: Nat) -> Real:
    return sint(0,(f*mX+j)*nB+i)*(fsc(f,j)*fis(f,i))
@table(nD, nD)
def NN(a: Nat, b: Nat) -> Real:
    return sint(1,tri(a,b))*(Nsc(a)*Nsc(b))
@table(nA, MM, MM)
def BB(k: Nat, p: Nat, q: Nat) -> Real:
    return Bd(k,p,q)-Bd(k,q,p)
def Cp(p: Nat, i: Nat) -> Real:
    return CL(p,i) if i < nL else 0
@table(mX, nB)
def bb(j: Nat, i: Nat) -> Real:
    return Cp(j,i) if j < MM else fit(10,j,i)
@table(nR, nR)
def fK(k: Nat, l: Nat) -> Real:
    return rho(k)*fa(k)*(rho(l)*fa(l))*pK(oF+k,oF+l)
@table(nR, nR)
def fA(k: Nat, l: Nat) -> Real:
    return pA(oF+k,oF+l)
@table(nR, nR)
def fX(k: Nat, l: Nat) -> Real:
    return pX(oF+k,oF+l)
@table(nR, nR)
def fY(k: Nat, l: Nat) -> Real:
    return pY(oF+k,oF+l)
@table(nR, nR)
def fZ(k: Nat, l: Nat) -> Real:
    return pZ(oF+k,oF+l)
def o3(i: Nat, j: Nat, k: Nat) -> Real:
    return pK(i,j)*gn(k)*o2(pA(i,j),ga(k),sq3(pX(i,j)-gx(k),pY(i,j)-gy(k),pZ(i,j)-gz(k)))
def vh1(i: Nat, j: Nat) -> Real:
    return sum(rho(k)*fa(k)*o3(i,j,oF+k) for k in range(nR))
def vh2(i: Nat, j: Nat) -> Real:
    a = pA(i,j)
    x = pX(i,j)
    y = pY(i,j)
    z = pZ(i,j)
    return pK(i,j)*sum(fK(k,l)*o2(a,fA(k,l),sq3(x-fX(k,l),y-fY(k,l),z-fZ(k,l))) for k in range(nR) for l in range(nR))
ee = 0.00000000001
assert all(ee < ga(i) for i in range(nB))
def by2(x: Real, b: Real) -> Real:
    return boys(1,x) if x < 0.001234567 else (b-exp(-x))/(2*x)
def ru0(p: Real, d: Real) -> Real:
    b = by0(p*d)
    return 2*pi/p*((d+1/p)*b-d*by2(p*d,b))
def rad(a: Nat, i: Nat, j: Nat) -> Real:
    return pK(i,j)*ru0(pA(i,j),pD(i,j,a))
@table(nM, nB)
def Stb(i: Nat, j: Nat) -> Real:
    return ovl(i,j)
@table(nB, nB)
def Ttb(i: Nat, j: Nat) -> Real:
    return kin(i,j)
@table(nB, nB)
def Atb(i: Nat, j: Nat) -> Real:
    return att(i,j) if j <= i else 0
@table(nB, nB)
def H1tb(i: Nat, j: Nat) -> Real:
    return vh1(i,j) if j <= i else 0
@table(nB, nB)
def H2tb(i: Nat, j: Nat) -> Real:
    return vh2(i,j) if j <= i else 0
@table(7, nB, nB)
def Rtb(a: Nat, i: Nat, j: Nat) -> Real:
    return rad(a,i,j) if j <= i else 0
th = 1-eps
@table(nB, nB)
def Qtb(i: Nat, j: Nat) -> Real:
    return H1tb(max(i,j),min(i,j))+(mu-kap-eps/th*kap)*Stb(i,j)-eps/th*Ttb(i,j)-(1+1/eta)*Atb(max(i,j),min(i,j))-1/dlt*H2tb(max(i,j),min(i,j))
@table(mX, nB)
def QX(j: Nat, i: Nat) -> Real:
    return sum(fit(7,j,k)*Qtb(i,k) for k in range(nB))
@table(mX, nM)
def SX(j: Nat, i: Nat) -> Real:
    return sum(fit(7,j,k)*Stb(i,k) for k in range(nB))
@table(2, mX, nB)
def SF(f: Nat, j: Nat, i: Nat) -> Real:
    return sum(fit(8+f,j,k)*Stb(i,k) for k in range(nB))
@table(7, nB, nB)
def Rfl(a: Nat, i: Nat, j: Nat) -> Real:
    return Rtb(a,max(i,j),min(i,j))
@table(7, mX, nB)
def RX(a: Nat, j: Nat, i: Nat) -> Real:
    return sum(fit(a,j,k)*Rfl(a,i,k) for k in range(nB))
@table(MM, nA, nL)
def ZC(q: Nat, k: Nat, i: Nat) -> Real:
    return fa(k)*sum(BB(k,p,q)*CL(p,i) for p in range(MM))
@table(nA, nL)
def zK(k: Nat, i: Nat) -> Real:
    return pK(oF+k,i)
@table(nA, nL, nA, nL)
def ZZ0(k: Nat, i: Nat, l: Nat, j: Nat) -> Real:
    return zK(k,i)*zK(l,j)*o2(pA(oF+k,i),pA(oF+l,j),sq3(XL(oF+k,i)-XL(oF+l,j),YL(oF+k,i)-YL(oF+l,j),ZL(oF+k,i)-ZL(oF+l,j)))
@table(nA, nL, MM)
def ZZ1(k: Nat, i: Nat, q: Nat) -> Real:
    return sum(sum(ZC(q,l,j)*ZZ0(k,i,l,j) for j in range(nL)) for l in range(nA))
def ZZ(p: Nat, q: Nat) -> Real:
    return sum(sum(ZC(p,k,i)*ZZ1(k,i,q) for i in range(nL)) for k in range(nA)) if p < MM and q < MM else 0
@table(nB, nA, nL)
def ZG0(j: Nat, k: Nat, i: Nat) -> Real:
    return o3(oF+k,i,j)
@table(mX, nB)
def ZG(q: Nat, j: Nat) -> Real:
    return sum(sum(ZC(q,k,i)*ZG0(j,k,i) for i in range(nL)) for k in range(nA)) if q < MM else 0
@table(nB, nB)
def H1fl(i: Nat, j: Nat) -> Real:
    return H1tb(max(i,j),min(i,j))
@table(mX, nB)
def HX(j: Nat, i: Nat) -> Real:
    return sum(fit(7,j,k)*H1fl(i,k) for k in range(nB))
def xQ(j: Nat, k: Nat) -> Real:
    return sum(fit(7,j,i)*QX(k,i) for i in range(nB))
def xS(f: Nat, j: Nat, k: Nat) -> Real:
    return sum(fit(f,j,i)*SX(k,i) for i in range(nB))
def xR(a: Nat, j: Nat, k: Nat) -> Real:
    return sum(fit(a,j,i)*RX(a,k,i) for i in range(nB))
def xH(j: Nat, k: Nat) -> Real:
    return sum(fit(8,j,i)*HX(k,i) for i in range(nB))
def xF(f: Nat, j: Nat, k: Nat) -> Real:
    return sum(fit(8+f,j,i)*SF(f,k,i) for i in range(nB))
def xZ(f: Nat, j: Nat, k: Nat) -> Real:
    return sum(fit(f,j,i)*ZG(k,i) for i in range(nB))
@table(mX, mX)
def XX(j: Nat, k: Nat) -> Real:
    return xQ(j,k)+xZ(7,j,k)+sum(nZ(a)/eta*(2*xS(a,j,k)-xR(a,j,k)) for a in range(7))+1/dlt*(2*xH(j,k)-xF(0,j,k))+1/(4*dlt)*(2*xZ(9,j,k)-xF(1,j,k)-ZZ(j,k))
def Gf(i: Nat, j: Nat) -> Real:
    return gn(i)*gn(j)*p32(pi/ga(i))*p32(pi/ga(j))
def hk1(s: Real, d: Real) -> Real:
    return exp(-(d/s))/p32(pi*s)
def gam0(i: Nat, j: Nat) -> Real:
    s = 1/ga(i)+1/ga(j)
    d = gd(i,j)
    return Gf(i,j)*sum(yc(t)*hk1(s+yt(t),d) for t in range(nJ))
@table(oF, oF)
def Gtb(i: Nat, j: Nat) -> Real:
    return gam0(i,j) if j <= i else 0
def Gs(i: Nat, j: Nat) -> Real:
    return Gtb(max(i,j),min(i,j))
nv = mX+nD+nG
def rr(j: Nat, i: Nat) -> Real:
    return sum(nZ(a)*fit(a,j,i) for a in range(7))-fit(8,j,i)-(mu-kap)*fit(7,j,i)-1/2*fit(9,j,i)
@table(mX+nL, nB)
def ed(v: Nat, i: Nat) -> Real:
    return rr(v,i) if v < mX else Cp(v-mX,i)
def ei(v: Nat) -> Nat:
    return oE+(v-mX-nL) if v < mX+nD else oG+(v-(mX+nD))
@table(oF, nB)
def Gfl(i: Nat, j: Nat) -> Real:
    return Gs(i,j)
@table(mX+nL, oF)
def GE0(v: Nat, i: Nat) -> Real:
    return sum(ed(v,k)*Gfl(i,k) for k in range(nB))
def GE(v: Nat, i: Nat) -> Real:
    return GE0(v,i) if v < mX+nL else Gs(i,ei(v))
def GEE(v: Nat, w: Nat) -> Real:
    return sum(ed(v,i)*GE(w,i) for i in range(nB)) if v < mX+nL else GE(w,ei(v))
@table(mX, oF)
def GB(j: Nat, i: Nat) -> Real:
    return sum(bb(j,k)*Gfl(i,k) for k in range(nB))
def GEB(v: Nat, j: Nat) -> Real:
    return sum(ed(v,i)*GB(j,i) for i in range(nB)) if v < mX+nL else GB(j,ei(v))
@table(mX, mX)
def GBB(j: Nat, k: Nat) -> Real:
    return sum(bb(j,i)*GB(k,i) for i in range(nB))
@table(nv, mX)
def SEX(v: Nat, j: Nat) -> Real:
    return sum(ed(v,i)*SX(j,i) for i in range(nB)) if v < mX+nL else SX(j,ei(v))
@table(mX, mX)
def SBX(j: Nat, k: Nat) -> Real:
    return sum(bb(j,i)*SX(k,i) for i in range(nB))
@table(nD, nD)
def SD(a: Nat, b: Nat) -> Real:
    return (SSL(a,b) if b < nL else SCL(a,oE+(b-nL))) if a < nL else (SCL(b,oE+(a-nL)) if b < nL else ovl(oE+(a-nL),oE+(b-nL)))
def pd(i0: Nat, i1: Nat) -> Real: ...
def ls(i0: Nat) -> Real: ...
def lt(i0: Nat) -> Real: ...
@table(nD, MM)
def pp(a: Nat, p: Nat) -> Real:
    return SD(a,p)-pd(a,p)
@table(nv, mX)
def Ld(v: Nat, j: Nat) -> Real:
    return sint(8,v*mX+j)*(ls(v)*lt(j))
def ccg(k: Nat) -> Real:
    return cgd(k)/(gn(oG+k)**2*p32(pi/ga(oG+k)))
assert all(0 < ccg(k) for k in range(nG))
@table(nv, mX)
def LW(w: Nat, j: Nat) -> Real:
    return (2*de(j,w)+(2/th-2)*SBX(j,w) if w < mX else 0)-(2*GEB(w,j)+sum(Ld(w,k)*GBB(j,k) for k in range(mX)))/th
@table(nv, nv)
def GEs(v: Nat, w: Nat) -> Real:
    return GEE(v,w) if w <= v else 0
def blk(v: Nat, w: Nat) -> Real:
    return ((XX(v,w)-(hd(v,w) if v < MM and w < MM else 0)) if w < mX else 0) if v < mX else ((2*(pp(v-mX,w) if w < MM else 0)-2*SEX(v,w)) if w < mX else (1-dN)*NN(v-mX,w-mX) if w < mX+nD else 0) if v < mX+nD else (1/ccg(v-(mX+nD)) if v == w else 0)
def big(v: Nat, w: Nat) -> Real:
    return blk(v,w)+(2/th*SEX(v,w) if w < mX else 0)-GEs(max(v,w),min(v,w))/th+sum(Ld(v,j)*LW(w,j) for j in range(mX))
assert psd(nv, lambda v, w: big(v,w))

# Two-electron lower bound: integrals
def Yd(i0: Nat, i1: Nat, i2: Nat) -> Real: ...
def cd(i0: Nat, i1: Nat) -> Real: ...
def d_eK() -> Real: ...
eK = d_eK()
def d_ridge() -> Real: ...
ridge = d_ridge()
@table(npL, npL)
def IL(p: Nat, q: Nat) -> Real:
    return IcL(p,q)
@table(MM, nL, nL)
def Cw(s: Nat, c: Nat, d: Nat) -> Real:
    return wt(c,d)*CL(s,d)
@table(npL, nL, MM)
def Q1(p: Nat, c: Nat, s: Nat) -> Real:
    return wt(paL(p),c)*sum(Cw(s,c,d)*IL(p,ixL(c,d)) for d in range(c+1)) if c <= paL(p) else 0
@table(npL, MM, MM)
def Q2(p: Nat, r: Nat, s: Nat) -> Real:
    return sum(CL(r,c)*Q1(p,c,s)+CL(s,c)*Q1(p,c,r) for c in range(paL(p)+1)) if s <= r else 0
@table(MM, MM, nL, MM)
def Q3(r: Nat, s: Nat, a: Nat, q: Nat) -> Real:
    return sum(Cw(q,a,b)*Q2(ixL(a,b),r,s) for b in range(a+1)) if s <= r else 0
@table(MM, MM, MM, MM)
def Q4(r: Nat, s: Nat, p: Nat, q: Nat) -> Real:
    return sum(CL(p,a)*Q3(r,s,a,q)+CL(q,a)*Q3(r,s,a,p) for a in range(nL)) if s <= r and q <= p else 0
def Q5(p: Nat, q: Nat, r: Nat, s: Nat) -> Real:
    return Q4(max(r,s),min(r,s),max(p,q),min(p,q))
def ER(p: Nat, q: Nat, r: Nat, s: Nat) -> Real:
    return Q5(p,q,r,s)+Q5(r,s,p,q)
def ms(m: Nat) -> Nat:
    return m%5*5+m//5
@table(25, nL, nL)
def YY(m: Nat, a: Nat, b: Nat) -> Real:
    return Yd(m,a,b)+Yd(ms(m),b,a)
@table(25, nE)
def cE(m: Nat, e: Nat) -> Real:
    return cd(m,e)+cd(ms(m),e)
@table(25, nL, nL)
def YA1(m: Nat, l: Nat, a: Nat) -> Real:
    return sum(YY(m,a,b)*CL(b,l) for b in range(nL))
@table(25, nL, nL)
def YA(m: Nat, k: Nat, l: Nat) -> Real:
    return sum(CL(a,k)*YA1(m,l,a) for a in range(nL))
def me(i0: Nat) -> Nat: ...
def sg(i0: Nat) -> Real: ...
def sm(i0: Nat) -> Real: ...
assert all(miL(miL(i)) == i and all(CL(p,miL(i)) == sg(p)*CL(p,i) for p in range(nL)) for i in range(nL)) and all(all(YY(m,a,b)*(sg(a)*sg(b)*sm(m)) == YY(m,a,b) for a in range(nL) for b in range(nL)) for m in range(25))
assert all(me(me(e)) == e and gl(oE+me(e)) == gl(oE+e) and gx(oE+me(e)) == gx(oE+e) and gy(oE+me(e)) == gy(oE+e) and gz(oE+me(e)) == -gz(oE+e) for e in range(nE))
@table(nL, nL, nE)
def RE0(a: Nat, b: Nat, e: Nat) -> Real:
    return I4L(oE+e,a,oE+e,b) if b <= a and e <= me(e) else 0
def RE1(a: Nat, b: Nat, e: Nat) -> Real:
    return RE0(max(a,b),min(a,b),e)
def RE(a: Nat, b: Nat, e: Nat) -> Real:
    return RE1(a,b,e) if e <= me(e) else RE1(miL(a),miL(b),me(e))
def KGr(m: Nat, k: Nat, p: Nat, b: Nat) -> Real:
    return sum(YA(m,k,l)*IL(p,ixL(b,l)) for l in range(nL))
@table(nL, nL, 25)
def KG0(a: Nat, b: Nat, m: Nat) -> Real:
    return sum(KGr(m,k,ixL(a,k),b) for k in range(nL)) if b <= a and a+b <= miL(a)+miL(b) else 0
def KG1(a: Nat, b: Nat, m: Nat) -> Real:
    return KG0(a,b,m) if b <= a else KG0(b,a,ms(m))
@table(25, nL, nL)
def KG(m: Nat, a: Nat, b: Nat) -> Real:
    return (KG1(a,b,m) if a+b <= miL(a)+miL(b) else sm(m)*KG1(miL(a),miL(b),m))+sum(cE(m,e)*RE(a,b,e) for e in range(nE))
@table(nE, nE)
def REE(e: Nat, f: Nat) -> Real:
    return ovl(oE+e,oE+f)*ovl(oE+e,oE+f)*KL(1/pA(oE+e,oE+f)+1/pA(oE+e,oE+f),0)
@table(nE, 25)
def KE(e: Nat, m: Nat) -> Real:
    return sum(YA(m,k,l)*RE(k,l,e) for k in range(nL) for l in range(nL))+sum(cE(m,f)*REE(e,f) for f in range(nE))
@table(25, 25)
def Rgg(m: Nat, k: Nat) -> Real:
    return sum(YA(k,a,b)*KG(m,a,b) for a in range(nL) for b in range(nL))+sum(cE(k,e)*KE(e,m) for e in range(nE))
@table(25, MM, nL)
def KP1(m: Nat, q: Nat, a: Nat) -> Real:
    return sum(CL(q,b)*KG(m,a,b) for b in range(nL))
@table(25, MM, MM)
def KP(m: Nat, p: Nat, q: Nat) -> Real:
    return sum(CL(p,a)*KP1(m,q,a) for a in range(nL))
@table(nD, MM)
def SP(b: Nat, p: Nat) -> Real:
    return SD(b,p)+sum(pp(b,q)*SD(p,q) for q in range(MM))
@table(nD, nD)
def SV(a: Nat, b: Nat) -> Real:
    return (SD(a,b)+sum(pp(a,p)*SP(b,p)+SD(a,p)*pp(b,p) for p in range(MM)))/4
@table(25, nD, nD)
def GSV(m: Nat, a: Nat, b: Nat) -> Real:
    return sum(YY(m,a,c)*SV(b,c) for c in range(nL)) if a < nL else cE(m,a-nL)*SV(b,a)
@table(25, nD, nD)
def NG(m: Nat, a: Nat, b: Nat) -> Real:
    return sum(YY(m,c,b)*NN(a,c) for c in range(nL)) if b < nL else cE(m,b-nL)*NN(a,b)
@table(25, 25)
def kpa(m: Nat, k: Nat) -> Real:
    return sum(GSV(m,a,b)*NG(k,a,b) for a in range(nD) for b in range(nD))
@table(nD, nD)
def KK(a: Nat, b: Nat) -> Real:
    return sum(sum(YY(m,c,a)*NG(m,c,b) for c in range(nL)) if a < nL else cE(m,a-nL)*NG(m,a,b) for m in range(25))
@table(nD, nD)
def KQ(a: Nat, b: Nat) -> Real:
    return 73*(1+1/eK)/8*(KK(a,b)+KK(b,a))+ridge*de(a,b)
@table(nD, nD)
def KN(a: Nat, b: Nat) -> Real:
    return sum(KQ(a,c)*NN(b,c) for c in range(nD))
@table(nD, nD)
def KNK(a: Nat, b: Nat) -> Real:
    return sum(KQ(a,c)*KN(b,c) for c in range(nD)) if b <= a else 0
assert 0 < eK and 0 <= ridge
assert psd(nD, lambda a, b: NN(a,b))
assert psd(nD, lambda a, b: KQ(a,b)-(1-dN)/dN*KNK(max(a,b),min(a,b)))
@table(MM, nD)
def KS1(q: Nat, a: Nat) -> Real:
    return sum(pp(b,q)*KK(a,b) for b in range(nD))
@table(MM, MM)
def KS(p: Nat, q: Nat) -> Real:
    return sum(pp(a,p)*KS1(q,a) for a in range(nD))
@table(25, MM, nD)
def GP1(m: Nat, q: Nat, a: Nat) -> Real:
    return sum(YY(m,a,c)*pp(c,q) for c in range(nL)) if a < nL else cE(m,a-nL)*pp(a,q)
@table(25, MM, MM)
def GP(m: Nat, p: Nat, q: Nat) -> Real:
    return sum(pp(a,p)*GP1(m,q,a) for a in range(nD))

# Inverting the kernel on pairs of orbitals, in blocks
def d_NT() -> Nat: ...
NT = d_NT()
def tp(i0: Nat) -> Nat: ...
def tq(i0: Nat) -> Nat: ...
def tv(i0: Nat, i1: Nat) -> Nat: ...
def lo(i0: Nat) -> Nat: ...
def ld(i0: Nat) -> Nat: ...
def bof(i0: Nat) -> Nat: ...
def cof(i0: Nat) -> Nat: ...
def al(i0: Nat) -> Real: ...
def be(i0: Nat) -> Real: ...
assert all(tv(p,q) < NT and tp(tv(p,q)) == p and tq(tv(p,q)) == q for p in range(MM) for q in range(MM))
assert all(tp(t) < MM and tq(t) < MM and tv(tp(t),tq(t)) == t for t in range(NT))
assert all(lo(t)+ld(lo(t)) <= NT and all((lo(t) == lo(u) and lo(t) <= u and u < lo(t)+ld(lo(t))) or (lo(t) != lo(u) and (u < lo(t) or lo(t)+ld(lo(t)) <= u)) for u in range(NT)) for t in range(NT))
@table(NT)
def sw(t: Nat) -> Nat:
    return tv(tq(t),tp(t))
def d_LM() -> Nat: ...
LM = d_LM()
@table(NT, LM)
def Rn(t: Nat, k: Nat) -> Nat:
    return unz(raw(2,bof(t)+tri(t-lo(t),k)),1048576) if k < ld(lo(t)) else 0
@table(NT, LM)
def Cn(t: Nat, k: Nat) -> Nat:
    return unz(raw(3,bof(t)+tri(t-lo(t),k)) if cof(t) == 0 else raw(3,cof(t)+k),262144) if k < ld(lo(t)) else 0
def Rd(t: Nat, u: Nat) -> Real:
    return ER(tp(t),tp(u),tq(t),tq(u))
def Rj(t: Nat, u: Nat) -> Real:
    return al(u)*Rd(t,u)+be(u)*Rd(t,sw(u))
def Rb(t: Nat, u: Nat) -> Real:
    return real(Rn(t,u-lo(t)))-1048576 if lo(t) == lo(u) else 0
def Cb(t: Nat, u: Nat) -> Real:
    return real(Cn(t,u-lo(t)))-262144 if lo(t) == lo(u) else 0
assert psd(NT, lambda t, u: Rb(t,u)/524288-(al(t)*Rj(t,u)+be(t)*Rj(sw(t),u)))
@table(NT)
def sR(t: Nat) -> Nat:
    return sum(Rn(t,k) for k in range(ld(lo(t))))
@table(NT)
def sC(t: Nat) -> Nat:
    return sum(Cn(t,k) for k in range(ld(lo(t))))
def CR0(t: Nat, u: Nat) -> Nat:
    return sum(Cn(t,k)*Rn(u,k) for k in range(ld(lo(t))))+ld(lo(t))*274877906944+8589934592-(1048576*sC(t)+262144*sR(u))
@table(NT, LM)
def CR(t: Nat, k: Nat) -> Nat:
    return CR0(t,lo(t)+k) if k < ld(lo(t)) else 0
assert all(all(0 < CR(t,k) for k in range(ld(lo(t)))) for t in range(NT))
@table(NT)
def sCR(t: Nat) -> Nat:
    return sum(CR(t,k) for k in range(ld(lo(t))))
def CRC(t: Nat, u: Nat) -> Real:
    return real(sum(CR(t,k)*Cn(u,k) for k in range(ld(lo(t)))))+real(ld(lo(t)))*8589934592*262144-262144*real(sCR(t))-8589934592*real(sC(u)) if lo(t) == lo(u) else 0
@table(NT, NT)
def Wz(t: Nat, u: Nat) -> Real:
    return Cb(t,u)/2048-CRC(t,u)/4398046511104
def Wj(t: Nat, u: Nat) -> Real:
    return al(u)*Wz(t,u)+be(sw(u))*Wz(t,sw(u))
@table(25, NT)
def KZ(m: Nat, u: Nat) -> Real:
    return al(u)*KP(m,tp(u),tq(u))+be(u)*KP(m,tp(sw(u)),tq(sw(u)))
@table(25, NT)
def CG(m: Nat, t: Nat) -> Real:
    return sum((real(Cn(t,k))-262144)*KZ(m,lo(t)+k) for k in range(ld(lo(t))))/2048
@table(25, NT)
def Wo(m: Nat, u: Nat) -> Real:
    return GP(m,tp(u),tq(u))-(al(u)*CG(m,u)+be(sw(u))*CG(m,sw(u)))-(Rgg(m,tp(u)*5+tq(u))/2+kpa(m,tp(u)*5+tq(u)) if tp(u) < 5 and tq(u) < 5 else 0)
@table(nA, nA)
def WW(k: Nat, l: Nat) -> Real:
    return wc(ft(k))*exp(-ga(oF+k)*gd(oF+k,oF+l)) if ft(k) == ft(l) else 0
@table(MM, MM, nA)
def WB(r: Nat, u: Nat, k: Nat) -> Real:
    return sum(WW(k,l)*BB(l,r,u) for l in range(nA))
@table(MM, MM, MM, MM)
def ZB(p: Nat, q: Nat, r: Nat, u: Nat) -> Real:
    return sum(BB(k,p,q)*WB(r,u,k) for k in range(nA))

# Positivity conditions on the reduced density matrices
def zn(i0: Nat) -> Nat: ...
def zlo(i0: Nat, i1: Nat) -> Nat: ...
def zof(i0: Nat, i1: Nat) -> Nat: ...
def iG(i0: Nat, i1: Nat) -> Nat: ...
def iQ(i0: Nat, i1: Nat) -> Nat: ...
def iTd(i0: Nat, i1: Nat, i2: Nat) -> Nat: ...
def d_K2() -> Nat: ...
K2 = d_K2()
def zsc(i0: Nat, i1: Nat) -> Real: ...
def X1d(i0: Nat, i1: Nat) -> Real: ...
def X2d(i0: Nat, i1: Nat) -> Real: ...
def d_X3() -> Real: ...
X3 = d_X3()
def Zraw(f: Nat, i: Nat, j: Nat) -> Real:
    return sint(4+f,zof(f,i)+j-zlo(f,i))*(zsc(f,i)*zsc(f,j)) if zlo(f,i) <= j else 0
@table(zn(0), zn(0))
def Z0(i: Nat, j: Nat) -> Real:
    return Zraw(0,max(i,j),min(i,j))
@table(zn(1), zn(1))
def Z1(i: Nat, j: Nat) -> Real:
    return Zraw(1,max(i,j),min(i,j))
@table(zn(2), zn(2))
def Z2(i: Nat, j: Nat) -> Real:
    return Zraw(2,max(i,j),min(i,j))
@table(zn(3), zn(3))
def Z3(i: Nat, j: Nat) -> Real:
    return Zraw(3,max(i,j),min(i,j))
def X1(i: Nat, j: Nat) -> Real:
    return X1d(max(i,j),min(i,j))
def X2(i: Nat, j: Nat) -> Real:
    return X2d(max(i,j),min(i,j))
assert psd(zn(0), lambda i, j: Z0(i,j))
assert psd(zn(1), lambda i, j: Z1(i,j))
assert psd(zn(2), lambda i, j: Z2(i,j))
assert psd(zn(3), lambda i, j: Z3(i,j))
assert psd(MM, lambda i, j: X1(i,j))
assert psd(MM, lambda i, j: X2(i,j))
assert 0 <= X3 and K2 <= MM
def M0(i: Nat, j: Nat) -> Real:
    return Z0(i,j) if i < zn(0) and j < zn(0) else 0
def M1(i: Nat, j: Nat) -> Real:
    return Z1(i,j) if i < zn(1) and j < zn(1) else 0
def M2(i: Nat, j: Nat) -> Real:
    return Z2(i,j) if i < zn(2) and j < zn(2) else 0
def M3(i: Nat, j: Nat) -> Real:
    return Z3(i,j) if i < zn(3) and j < zn(3) else 0
@table(MM, MM, MM)
def iT(p: Nat, q: Nat, r: Nat) -> Nat:
    return iTd(p,q,r) if q < K2 and r < K2 else zn(3)
def lim(p: Nat, q: Nat, n: Nat) -> Nat:
    return n if p < K2 and q < K2 else 0
def sT2(p: Nat, q: Nat, r: Nat, u: Nat) -> Real:
    return 2*M3(iT(r,p,q),u)-2*M3(iT(q,u,r),MM+p)+(sum(M3(iT(k,p,q),iT(k,r,u)) for k in range(lim(p,q,MM)))-sum(M3(iT(p,k,u),iT(r,k,q)) for k in range(lim(u,q,K2)))-sum(M3(iT(p,r,k),iT(u,k,q)) for k in range(lim(r,q,K2)))-sum(M3(iT(p,k,r),iT(u,q,k)) for k in range(lim(r,q,K2))))+2*sum(M3(iT(p,r,k),iT(u,q,k)) for k in range(lim(r,q,K2)))
@table(MM, MM, MM, MM)
def sos2(p: Nat, q: Nat, r: Nat, u: Nat) -> Real:
    return M0(iG(r,p),iG(q,u))+(-M1(iG(r,p),iG(q,u))-2*M1(iG(u,p),iG(q,r)))+M2(iQ(r,u),iQ(p,q))+-X1(p,r)*de(q,u)+X2(r,p)*de(q,u)+X3*de(p,r)*de(q,u)+sT2(p,q,r,u)
@table(MM, MM)
def sos1(p: Nat, q: Nat) -> Real:
    return sum(M0(iG(k,p),iG(k,q)) for k in range(MM))+3*sum(M1(iG(k,p),iG(k,q)) for k in range(MM))+sum(M2(iQ(k,p),iQ(q,k))+M2(iQ(p,k),iQ(k,q))-2*M2(iQ(k,p),iQ(k,q))-2*M2(iQ(p,k),iQ(q,k)) for k in range(MM))+9*X1(p,q)+(-2*sum(X2(k,k) for k in range(MM))*de(p,q)-9*X2(q,p))+-18*X3*de(p,q)+(M3(p,q)-M3(MM+q,MM+p)+sum(4*M3(iT(p,q,k),MM+k)-2*M3(iT(p,k,q),MM+k) for k in range(MM))+sum(2*M3(iT(p,k,l),iT(q,k,l))-M3(iT(p,k,l),iT(q,l,k)) for k in range(MM) for l in range(MM)))
sos0 = 4*sum(M2(iQ(p,q),iQ(p,q)) for p in range(MM) for q in range(MM))-2*sum(M2(iQ(p,q),iQ(q,p)) for p in range(MM) for q in range(MM))+20*sum(X2(k,k) for k in range(MM))+90*X3+2*sum(M3(MM+k,MM+k) for k in range(MM))
def d_eO() -> Real: ...
eO = d_eO()
assert 0 <= eO and eO <= 0.0001 and all(sum(LcL(k,j)*LcL(k,j) for k in range(j))+(LcL(j,j)-1)*(LcL(j,j)-1) <= eO*eO for j in range(MM))
sosE = show(60*eO*(sum(abs(sos1(p,q)) for p in range(MM) for q in range(MM))+sum(abs(sos2(p,q,r,u)) for p in range(MM) for q in range(MM) for r in range(MM) for u in range(MM))))
@table(NT, NT)
def fin2(t: Nat, u: Nat) -> Real:
    return al(t)*Wj(t,u)+be(sw(t))*Wj(sw(t),u)+(Wo(tp(t)*5+tq(t),u) if tp(t) < 5 and tq(t) < 5 else 0)-1/2*ZB(tp(u),tp(t),tq(t),tq(u))-sos2(tp(t),tq(t),tp(u),tq(u))
def ZB1(q: Nat, u: Nat) -> Real:
    return sum(ZB(p,q,r,u)*SSL(r,p) for p in range(MM) for r in range(MM))
assert psd(MM, lambda p, q: hd(p,q)-73*(1+eK)*KS(p,q)-1/2*ZB1(p,q)-sos1(p,q))
assert psd(NT, lambda t, u: fin2(t,u)+fin2(sw(t),sw(u)))
lower = show(enn-10*mu-5*wf(0)-45*c0-sum(WW(k,l)*(rho(k)*rho(l)) for k in range(nR) for l in range(nR))/2-sos0-sosE)
assert -28.17231 <= lower and upper < -27.9701
```

The certificate's arrays, by value or by size: bx: 9977; byy: 9977; bz: 9977; bs: 9977; bk: 9977; chd: 9977; bo: 9977; bn: 9977; lst: 506924; d_nN = 9977; cgd: 1466; d_eps = 0.48516924587695404; d_hmax = 0.23969712243847702; d_mu = 0.38825; d_eta = 0.05; d_dlt = 0.01; d_cap = 4000.0; d_kap = 0.1; fsc: 11 × 164; fis: 11 × 976; ls: 2614; lt: 164; yc: 34; ytd: 34; d_nJ = 34; d_mX = 164; d_nB = 976; gl: 3443; gx: 3443; gy: 3443; gz: 3443; wc = [0.1554, 0.0901]; wl = [-3.611918412977808, -6.119297918617867]; rco: 19; rgd: 19; td: 5 × 5 × 105 × 105; CL: 124 × 124; CU: 110 × 110; ft = [0, 0, 0, 0, 0, 0, 0, 0, 0, 0, 0, 0, 0, 1, 1, 1, 1, 0, 0, 0, 0, 0, 0, 0, 0, 0, 0, 0, 0, 0, 0]; rho: 17; Bd: 31 × 62 × 62; hd: 62 × 62; pd: 984 × 62; Nsc: 984; X1d: 62 × 62; X2d: 62 × 62; Yd: 25 × 124 × 124; cd: 25 × 860; paL: 7750; pbL: 7750; ixL: 124 × 124; miL: 124; paU: 6105; pbU: 6105; ixU: 110 × 110; miU: 110; tp: 3844; tq: 3844; al: 3844; be: 3844; lo: 3844; bof: 3844; cof: 3844; me: 860; sg: 124; sm: 25; tv: 62 × 62; ld: 3844; iG: 62 × 62; iQ: 62 × 62; iTd: 62 × 14 × 14; zn = [3268, 3268, 576, 2932]; zlo: 4 × 3268; zof: 4 × 3268; zsc: 4 × 3268; ofs = [0, 1760704, 2245324, 4108371, 5996327, 11337873, 16679419, 16845595, 21145373, 21574069]; by_0: 21574069; by_1: 21574069; by_2: 21574069; d_nM = 3443; ….

The calls to `show` printed:

```text
[-27.97046015681034017083539 +/- 8.21e-7]
[3.649079016365125167811375e-5 +/- 3.65e-22]
[-28.17230344460844823975543 +/- 1.07e-16]
```

## Proof

Comments that start with `-->` or `/->` are Lean's own output: what is new in the first goal and its hypotheses before the next tactic, apart from very long entries. In them, … is a subterm that hasn't changed since that goal or hypothesis was last shown.

```lean
/-! ## Base -/
set_option autoImplicit false
set_option maxHeartbeats 800000
noncomputable section
namespace BH
open MeasureTheory Finset Real
open scoped RealInnerProductSpace Nat
section
variable {α β γ δ ε ζ R : Type*} [AddCommMonoid R] {s : Finset α} {t : Finset β} {u : Finset γ} {v : Finset δ} {w : Finset ε} {z : Finset ζ}
lemma pull0 {f g : α → R} (h : ∀ a, a ∈ s → f a = g a) : ∑ a ∈ s, f a = ∑ a ∈ s, g a := sum_congr rfl h
lemma pull1 {f : β → α → R} {g : α → R} (h : ∀ a, a ∈ s → ∑ b ∈ t, f b a = g a) : ∑ b ∈ t, ∑ a ∈ s, f b a = ∑ a ∈ s, g a := sum_comm.trans (pull0 h)
lemma pull2 {f : γ → β → α → R} {g : α → R} (h : ∀ a, a ∈ s → ∑ c ∈ u, ∑ b ∈ t, f c b a = g a) : ∑ c ∈ u, ∑ b ∈ t, ∑ a ∈ s, f c b a = ∑ a ∈ s, g a :=
  (pull0 fun _ _ => sum_comm).trans (pull1 h)
lemma pull3 {f : δ → γ → β → α → R} {g : α → R} (h : ∀ a, a ∈ s → ∑ d ∈ v, ∑ c ∈ u, ∑ b ∈ t, f d c b a = g a) : ∑ d ∈ v, ∑ c ∈ u, ∑ b ∈ t, ∑ a ∈ s, f d c b a = ∑ a ∈ s, g a :=
  (pull0 fun _ _ => pull2 fun _ _ => rfl).trans (pull1 h)
lemma pull4 {f : ε → δ → γ → β → α → R} {g : α → R} (h : ∀ a, a ∈ s → ∑ e ∈ w, ∑ d ∈ v, ∑ c ∈ u, ∑ b ∈ t, f e d c b a = g a) : ∑ e ∈ w, ∑ d ∈ v, ∑ c ∈ u, ∑ b ∈ t, ∑ a ∈ s, f e d c b a = ∑ a ∈ s, g a :=
  (pull0 fun _ _ => pull3 fun _ _ => rfl).trans (pull1 h)
lemma pull5 {f : ζ → ε → δ → γ → β → α → R} {g : α → R} (h : ∀ a, a ∈ s → ∑ x ∈ z, ∑ e ∈ w, ∑ d ∈ v, ∑ c ∈ u, ∑ b ∈ t, f x e d c b a = g a) : ∑ x ∈ z, ∑ e ∈ w, ∑ d ∈ v, ∑ c ∈ u, ∑ b ∈ t, ∑ a ∈ s, f x e d c b a = ∑ a ∈ s, g a :=
  (pull0 fun _ _ => pull4 fun _ _ => rfl).trans (pull1 h)
end
syntax "sumby " tacticSeq : tactic
macro_rules | `(tactic| sumby $t) => `(tactic| first
  | ((with_reducible_and_instances refine pull0 ?_); intro _ _; sumby $t)
  | ((with_reducible_and_instances refine pull1 ?_); intro _ _; sumby $t)
  | ((with_reducible_and_instances refine pull2 ?_); intro _ _; sumby $t)
  | ((with_reducible_and_instances refine pull3 ?_); intro _ _; sumby $t)
  | ((with_reducible_and_instances refine pull4 ?_); intro _ _; sumby $t)
  | ((with_reducible_and_instances refine pull5 ?_); intro _ _; sumby $t)
  | (($t); done))
macro "sumring" : tactic => `(tactic| ((try simp only [Finset.mul_sum, Finset.sum_mul, Finset.sum_div, ← Finset.sum_neg_distrib]) <;> sumby ring1))
open Lean in
macro "Σ[" xs:ident+ " < " n:term "] " b:term:67 : term => xs.foldrM (fun x acc => `(∑ $x:ident ∈ Finset.range $n, $acc)) b

def HasInt {α : Type*} [MeasureSpace α] (f : α → ℝ) (v : ℝ) : Prop := Integrable f ∧ ∫ x, f x = v
namespace HasInt
variable {α ι : Type*} [MeasureSpace α] {f g : α → ℝ} {u v : ℝ}
lemma add (h : HasInt f u) (k : HasInt g v) : HasInt (fun x => f x + g x) (u+v) := ⟨h.1.add k.1, by rw [integral_add h.1 k.1, h.2, k.2]⟩
lemma sub (h : HasInt f u) (k : HasInt g v) : HasInt (fun x => f x - g x) (u-v) := ⟨h.1.sub k.1, by rw [integral_sub h.1 k.1, h.2, k.2]⟩
lemma mul (c : ℝ) (h : HasInt f u) : HasInt (fun x => c * f x) (c*u) := ⟨h.1.const_mul c, by rw [integral_const_mul, h.2]⟩
lemma sum (s : Finset ι) {f : ι → α → ℝ} {u : ι → ℝ} (h : ∀ i ∈ s, HasInt (f i) (u i)) : HasInt (fun x => ∑ i ∈ s, f i x) (∑ i ∈ s, u i) := …  -- left out, as it's much like another proof
lemma cv (h : HasInt f u) (e : ∀ x, f x = g x) (e' : u = v) : HasInt g v := by rwa [← funext e, ← e']
lemma le (h : HasInt f u) (k : HasInt g v) (e : ∀ x, f x ≤ g x) : u ≤ v := by rw [← h.2, ← k.2]; exact integral_mono h.1 k.1 e
lemma leae (h : HasInt f u) (k : HasInt g v) (e : ∀ᵐ x, f x ≤ g x) : u ≤ v := by rw [← h.2, ← k.2]; exact integral_mono_ae h.1 k.1 e
lemma nn (h : HasInt f u) (e : ∀ x, 0 ≤ f x) : 0 ≤ u := by rw [← h.2]; exact integral_nonneg e
lemma of (h : Integrable f) : HasInt f (∫ x, f x) := ⟨h, rfl⟩
end HasInt

def PSD {ι : Type*} (s : Finset ι) (Z : ι → ι → ℝ) := ∀ x : ι → ℝ, 0 ≤ ∑ i ∈ s, ∑ j ∈ s, x i * Z i j * x j
lemma PSD.fac {ι : Type*} {s : Finset ι} {Z : ι → ι → ℝ} (h : PSD s Z) (hs : ∀ i j, Z i j = Z j i) :
    ∃ (m : ℕ) (L : Fin m → ι → ℝ), ∀ i ∈ s, ∀ j ∈ s, Z i j = ∑ a, L a i * L a j := …  -- left out, as it's proved elsewhere
section
variable {V : Type*} [SeminormedAddCommGroup V] [InnerProductSpace ℝ V]
macro "insimp" : tactic => `(tactic| simp only [inner_sum, sum_inner, real_inner_smul_left, real_inner_smul_right])
lemma PSD.vec {ι : Type*} {s : Finset ι} {Z : ι → ι → ℝ} (h : PSD s Z) (v : ι → V) : 0 ≤ ∑ i ∈ s, ∑ j ∈ s, Z i j * ⟪v i, v j⟫ := by
  have g : PSD s fun i j => ⟪v i, v j⟫ := fun x => (real_inner_self_nonneg (x := ∑ i ∈ s, x i • v i)).trans_eq (by insimp; /-> x : ι → ℝ  ⊢ ∑ x_1 ∈ s, ∑ x_2 ∈ s, x x_1 * (x x_2 * ⟪v x_2, v x_1⟫) = ∑ x_1 ∈ s, ∑ x_2 ∈ s, x x_1 * ⟪v x_1, v x_2⟫ * x x_2 -/ sumring)
  obtain ⟨m, L, e⟩ := g.fac fun _ _ => real_inner_comm _ _
  --> m : ℕ;  L : Fin m → ι → ℝ;  e : ∀ i ∈ s, ∀ j ∈ s, ⟪v i, v j⟫ = ∑ a, L a i * L a j
  refine (sum_nonneg (s := univ) fun a _ => h (L a)).trans_eq ?_
  --> ⊢ ∑ i, ∑ i_1 ∈ s, ∑ j ∈ s, L i i_1 * Z i_1 j * L i j = ∑ i ∈ s, ∑ j ∈ s, Z i j * ⟪v i, v j⟫
  refine pull1 fun i hi => pull1 fun j hj => ?_
  --> i : ι;  hi : i ∈ s;  j : ι;  hj : j ∈ s  ⊢ ∑ b, L b i * Z i j * L b j = Z i j * ⟪v i, v j⟫
  rw [e i hi j hj]; /-> ⊢ ∑ b, L b i * Z i j * L b j = Z i j * ∑ a, L a i * L a j -/ sumring
end
lemma sum_mul_range {R : Type*} [AddCommMonoid R] (n m : ℕ) (f : ℕ → R) : Σ[t < n*m] f t = Σ[p < n] Σ[q < m] f (p*m+q) := by
  induction n with
  | zero => simp
  | succ n ih => rw [Nat.succ_mul, sum_range_add, ih, sum_range_succ]
lemma dm1 {m p q : ℕ} (h : q < m) : (p*m+q)/m = p := by rw [add_comm, Nat.add_mul_div_right _ _ (by omega), Nat.div_eq_of_lt h, zero_add]
lemma dm2 {m p q : ℕ} (h : q < m) : (p*m+q)%m = q := by simp [Nat.mod_eq_of_lt h]
lemma sum_lt {R : Type*} [AddCommMonoid R] {n m : ℕ} (h : n ≤ m) (f : ℕ → R) : Σ[i < m] (if i < n then f i else 0) = Σ[i < n] f i := by
  rw [← sum_filter]; congr 1; ext; simp; omega
lemma rc {R : Type*} [AddCommMonoid R] {n : ℕ} {f g : ℕ → R} (h : ∀ i < n, f i = g i) : Σ[i < n] f i = Σ[i < n] g i := pull0 fun i hi => h i (mem_range.1 hi)

structure CAR (H V : Type*) [AddCommGroup H] [Module ℝ H] [SeminormedAddCommGroup V] [InnerProductSpace ℝ V] where
  ip : H → H → ℝ
  a : Bool → H →ₗ[ℝ] V →ₗ[ℝ] V
  c : Bool → H → V →ₗ[ℝ] V
  aa : ∀ s f t g u, a s f (a t g u) = - a t g (a s f u)
  cc : ∀ s f t g u, c s f (c t g u) = - c t g (c s f u)
  ac : ∀ s f t g u, a s f (c t g u) = (if s = t then ip f g else 0) • u - c t g (a s f u)
  adj : ∀ s f u v, ⟪c s f u, v⟫ = ⟪u, a s f v⟫
end BH
end

/-! ## Fock -/
set_option autoImplicit false
set_option maxHeartbeats 800000
noncomputable section
namespace BH
open MeasureTheory Finset Real
open scoped RealInnerProductSpace Nat
class Wt (X : Type) [MeasureSpace X] where
  w : X → ℝ
  nn : ∀ x, 0 ≤ w x
  le : ∀ x, w x ≤ 1
  int : Integrable w
section
variable {X : Type} [MeasureSpace X] [SigmaFinite (volume : Measure X)] {n : ℕ}
lemma consMP (n : ℕ) : ∃ e : X × (Fin n → X) ≃ᵐ (Fin (n+1) → X), MeasurePreserving e (volume.prod volume) volume ∧ ∀ p, e p = Fin.cons p.1 p.2 :=
  ⟨_, (volume_preserving_piFinSuccAbove (fun _ : Fin (n+1) => X) 0).symm, fun p => by simp [Fin.consEquiv]⟩
lemma hasInt_cons {F : (Fin (n+1) → X) → ℝ} {v : ℝ} : HasInt F v ↔ HasInt (fun p : X × (Fin n → X) => F (Fin.cons p.1 p.2)) v := by
  obtain ⟨e, h, k⟩ := consMP (X := X) n
  --> e : X × (Fin n → X) ≃ᵐ (Fin (n + 1) → X);  h : MeasurePreserving (⇑e) (volume.prod volume) volume
  --> k : ∀ (p : X × (Fin n → X)), e p = Fin.cons p.1 p.2
  simp only [← k]
  --> ⊢ HasInt F v ↔ HasInt (fun p => F (e p)) v
  exact and_congr (h.integrable_comp_emb e.measurableEmbedding).symm (by rw [← h.integral_comp' F]; /-> ⊢ ∫ (x : X × (Fin n → X)), F (e x) ∂volume.prod volume = v ↔ ∫ (x : X × (Fin n → X)), (fun p => F (e p)) x = v -/ rfl)
@[fun_prop] lemma meas_cons : Measurable fun p : X × (Fin n → X) => (Fin.cons p.1 p.2 : Fin (n+1) → X) := by
  obtain ⟨e, h, k⟩ := consMP (X := X) n
  simp only [← k]; exact e.measurable
variable [Wt X]
def Dom (F : (Fin n → X) → ℝ) := Measurable F ∧ ∃ C, 0 ≤ C ∧ ∀ z, |F z| ≤ C * ∏ i, Wt.w (z i)
def Dom1 (f : X → ℝ) := Measurable f ∧ ∃ C, 0 ≤ C ∧ ∀ z, |f z| ≤ C * Wt.w z
def Bdd {α : Type*} [MeasurableSpace α] (f : α → ℝ) := Measurable f ∧ ∃ C, 0 ≤ C ∧ ∀ z, |f z| ≤ C
lemma Bdd.int {α : Type*} [MeasureSpace α] {f g : α → ℝ} (h : Bdd f) (k : Integrable g) : Integrable fun x => f x * g x := by
  obtain ⟨m, C, _, b⟩ := h
  --> m : Measurable f;  C : ℝ;  left✝ : 0 ≤ C;  b : ∀ (z : α), |f z| ≤ C
  exact k.bdd_mul m.aestronglyMeasurable (ae_of_all _ b)
lemma Dom1.bdd {f : X → ℝ} : Dom1 f → Bdd f | ⟨m, C, c, h⟩ => ⟨m, C, c, fun z => (h z).trans (mul_le_of_le_one_right c (Wt.le z))⟩
lemma Dom1.int {f : X → ℝ} : Dom1 f → Integrable f | ⟨m, C, c, h⟩ => (Wt.int.const_mul C).mono' m.aestronglyMeasurable (ae_of_all _ h)
namespace Dom
variable {F G : (Fin n → X) → ℝ} {f : X → ℝ}
lemma bdd : Dom F → Bdd F | ⟨m, C, c, h⟩ => ⟨m, C, c, fun z => (h z).trans (mul_le_of_le_one_right c (prod_le_one (fun _ _ => Wt.nn _) fun _ _ => Wt.le _))⟩
lemma int : Dom F → Integrable F | ⟨m, C, c, h⟩ => ((Integrable.fintype_prod (fun _ : Fin n => Wt.int (X := X))).const_mul C).mono' m.aestronglyMeasurable (ae_of_all _ h)
lemma zero : Dom (fun _ : Fin n → X => 0) := ⟨measurable_const, 0, le_rfl, by simp⟩
lemma add : Dom F → Dom G → Dom fun z => F z + G z
  | ⟨m, C, c, h⟩, ⟨m', C', c', h'⟩ => ⟨m.add m', C+C', by positivity, fun z => by linarith [abs_add_le (F z) (G z), h z, h' z]⟩
lemma mul : Dom G → Bdd F → Dom fun z => F z * G z
  | ⟨m, C, c, h⟩, ⟨m', C', c', h'⟩ => ⟨m'.mul m, C'*C, by positivity, fun z => by rw [abs_mul, mul_assoc]; /-> ⊢ |F z| * |G z| ≤ C' * (C * ∏ i, Wt.w (z i)) -/ exact mul_le_mul (h' z) (h z) (abs_nonneg _) c'⟩
lemma smul (h : Dom F) (c : ℝ) : Dom fun z => c * F z := h.mul ⟨measurable_const, |c|, abs_nonneg _, fun _ => le_rfl⟩
lemma sum {ι : Type*} (s : Finset ι) {F : ι → (Fin n → X) → ℝ} (h : ∀ i, Dom (F i)) : Dom fun z => ∑ i ∈ s, F i z := by
  classical
  induction s using Finset.induction with
  --> ⊢ Dom fun z => ∑ i ∈ ∅, F i z
  | empty => simpa using zero
  --> i : ι;  hi : i ∉ s;  ih : Dom fun z => ∑ i ∈ s, F i z  ⊢ Dom fun z => ∑ i ∈ insert i s, F i z
  | insert i s hi ih => simpa [hi] using (h i).add ih
lemma tens (i : Fin (n+1)) : Dom F → Dom1 f → Dom fun z : Fin (n+1) → X => f (z i) * F (fun j => z (i.succAbove j))
  | ⟨m, C, c, h⟩, ⟨m', C', c', h'⟩ => ⟨by fun_prop, C'*C, by positivity, fun z => by
    --> ⊢ |(fun z => f (z i) * F fun j => z (i.succAbove j)) z| ≤ C' * C * ∏ i, Wt.w (z i)
    rw [abs_mul, Fin.prod_univ_succAbove _ i]
    --> ⊢ |f (z i)| * |F fun j => z (i.succAbove j)| ≤ C' * C * (Wt.w (z i) * ∏ i_1, Wt.w (z (i.succAbove i_1)))
    exact (mul_le_mul (h' _) (h _) (abs_nonneg _) (mul_nonneg c' (Wt.nn _))).trans_eq (by ring)⟩
variable {H : (Fin (n+1) → X) → ℝ}
lemma tl (y : X) : Dom H → Dom fun z : Fin n → X => H (Fin.cons y z)
  | ⟨m, C, c, h⟩ => ⟨m.comp (meas_cons.comp measurable_prodMk_left), C * Wt.w y, mul_nonneg c (Wt.nn _), fun z => (h _).trans_eq (by simp [Fin.prod_univ_succ, mul_assoc])⟩
lemma hd (z : Fin n → X) : Dom H → Dom1 fun y => H (Fin.cons y z)
  | ⟨m, C, c, h⟩ => ⟨m.comp (meas_cons.comp measurable_prodMk_right), C * ∏ i, Wt.w (z i), mul_nonneg c (prod_nonneg fun _ _ => Wt.nn _), fun z => (h _).trans_eq (by simp [Fin.prod_univ_succ]; /-> ⊢ C * (Wt.w z * ∏ x, Wt.w (z✝ x)) = (C * ∏ x, Wt.w (z✝ x)) * Wt.w z -/ ring)⟩
lemma marg : Dom H → Dom fun z : Fin n → X => ∫ y, H (Fin.cons y z)
  | ⟨m, C, c, h⟩ => ⟨(m.comp meas_cons).stronglyMeasurable.integral_prod_left'.measurable, C * ∫ y : X, Wt.w y, mul_nonneg c (integral_nonneg Wt.nn), fun z => by
    --> ⊢ |(fun z => ∫ (y : X), H (Fin.cons y z)) z| ≤ (C * ∫ (y : X), Wt.w y) * ∏ i, Wt.w (z i)
    refine (norm_integral_le_of_norm_le (f := fun y => H (Fin.cons y z)) (Wt.int.const_mul (C * ∏ i, Wt.w (z i))) (ae_of_all _ fun y => (h _).trans_eq ?_)).trans_eq ?_
    --> y : X  ⊢ C * ∏ i, Wt.w (Fin.cons y z i) = (C * ∏ i, Wt.w (z i)) * Wt.w y
    · simp [Fin.prod_univ_succ]; /-> ⊢ C * (Wt.w y * ∏ x, Wt.w (z x)) = (C * ∏ x, Wt.w (z x)) * Wt.w y -/ ring
    --> ⊢ ∫ (x : X), (C * ∏ i, Wt.w (z i)) * Wt.w x = (C * ∫ (y : X), Wt.w y) * ∏ i, Wt.w (z i)
    · rw [integral_const_mul]; /-> ⊢ (C * ∏ i, Wt.w (z i)) * ∫ (a : X), Wt.w a = (C * ∫ (y : X), Wt.w y) * ∏ i, Wt.w (z i) -/ ring⟩
end Dom
lemma Bdd.comp {α β : Type*} [MeasurableSpace α] [MeasurableSpace β] {f : α → ℝ} {g : β → α} (hg : Measurable g) : Bdd f → Bdd fun x => f (g x)
  | ⟨m, C, c, h⟩ => ⟨m.comp hg, C, c, fun _ => h _⟩
def LD (u : List X → ℝ) := ∀ n, Dom fun z : Fin n → X => u (List.ofFn z)
def AS (u : List X → ℝ) := ∀ k x y l, u (k ++ x :: y :: l) = - u (k ++ y :: x :: l)
def an (f : X → ℝ) (u : List X → ℝ) (l : List X) : ℝ := ∫ y, f y * u (y :: l)
def cr (f : X → ℝ) : (List X → ℝ) → List X → ℝ
  | _, [] => 0
  | u, y :: l => f y * u l - cr f (fun k => u (y :: k)) l
variable {u v : List X → ℝ} {f g : X → ℝ}
lemma cr_add (l : List X) : cr f (fun k => u k + v k) l = cr f u l + cr f v l := by
  induction l generalizing u v <;> simp [cr, *]; /-> head✝ : X;  tail_ih✝ : ∀ {u v : List X → ℝ}, cr f (fun k => u k + v k) tail✝ = cr f u tail✝ + cr f v tail✝  ⊢ f head✝ * (u tail✝ + v tail✝) - (cr f (fun k => u (head✝ :: k)) tail✝ + cr f (fun k => v (head✝ :: k)) tail✝) = f head✝ * u tail✝ - cr f (fun k => u (head✝ :: k)) tail✝ + (f head✝ * v tail✝ - cr f (fun k => v (head✝ :: k)) tail✝) -/ ring
lemma cr_sub (l : List X) : cr f (fun k => u k - v k) l = cr f u l - cr f v l := by
  induction l generalizing u v <;> simp [cr, *]; /-> head✝ : X;  tail_ih✝ : ∀ {u v : List X → ℝ}, cr f (fun k => u k - v k) tail✝ = cr f u tail✝ - cr f v tail✝  ⊢ f head✝ * (u tail✝ - v tail✝) - (cr f (fun k => u (head✝ :: k)) tail✝ - cr f (fun k => v (head✝ :: k)) tail✝) = f head✝ * u tail✝ - cr f (fun k => u (head✝ :: k)) tail✝ - (f head✝ * v tail✝ - cr f (fun k => v (head✝ :: k)) tail✝) -/ ring
lemma cr_mul (c : ℝ) (l : List X) : cr f (fun k => c * u k) l = c * cr f u l := by
  induction l generalizing u <;> simp [cr, *]; /-> head✝ : X;  tail_ih✝ : ∀ {u : List X → ℝ}, cr f (fun k => c * u k) tail✝ = c * cr f u tail✝  ⊢ f head✝ * (c * u tail✝) - c * cr f (fun k => u (head✝ :: k)) tail✝ = c * (f head✝ * u tail✝ - cr f (fun k => u (head✝ :: k)) tail✝) -/ ring
lemma cr_neg (l : List X) : cr f (fun k => - u k) l = - cr f u l := by simpa using cr_mul (f := f) (u := u) (-1) l
lemma cr_ofFn (z : Fin (n+1) → X) : cr f u (List.ofFn z) = ∑ i : Fin (n+1), (-1)^i.val * (f (z i) * u (List.ofFn fun j => z (i.succAbove j))) := by
  induction n generalizing u with
  --> z : Fin (0 + 1) → X
  | zero => simp [cr]
  --> ih : ∀ {u : List X → ℝ} (z : Fin (n + 1) → X), cr f u (List.ofFn z) = ∑ i, (-1) ^ ↑i * (f (z i) * u (List.ofFn fun j => z (i.succAbove j)))
  --> z : Fin (n + 1 + 1) → X
  | succ n ih => rw [List.ofFn_succ, cr, ih, Fin.sum_univ_succ (n := n+1)]; /-> ⊢ f (z 0) * u (List.ofFn fun i => z i.succ) - ∑ i, (-1) ^ ↑i * (f (z i.succ) * u (z 0 :: List.ofFn fun j => z (i.succAbove j).succ)) = (-1) ^ ↑0 * (f (z 0) * u (List.ofFn fun j => z (Fin.succAbove 0 j))) + ∑ i, (-1) ^ ↑i.succ * (f (z i.succ) * u (List.ofFn fun j => z (i.succ.succAbove j))) -/ simp [pow_succ, sub_eq_add_neg]
lemma LD.tl (h : LD u) (y : X) : LD fun l => u (y :: l) := fun n => by simpa using (h (n+1)).tl y
lemma LD.hd (h : LD u) (l : List X) : Dom1 fun y => u (y :: l) := by simpa using (h (l.length+1)).hd l.get
lemma AS.tl (h : AS u) (y : X) : AS fun l => u (y :: l) := fun k => h (y :: k)
lemma LD.An (h : LD u) (hf : Dom1 f) : LD (an f u) := fun n => by
  --> ⊢ Dom fun z => an f u (List.ofFn z)
  simpa [an] using ((h (n+1)).mul (hf.bdd.comp (measurable_pi_apply 0))).marg
lemma LD.Cr (h : LD u) (hf : Dom1 f) : LD (cr f u)
  | 0 => by simpa [cr] using Dom.zero
  | n+1 => by simp only [cr_ofFn]; /-> ⊢ Dom fun z => ∑ i, (-1) ^ ↑i * (f (z i) * u (List.ofFn fun j => z (i.succAbove j))) -/ exact Dom.sum _ fun i => ((h n).tens i hf).smul _
lemma AS.An (h : AS u) : AS (an f u) := fun k x y l => by
  --> ⊢ an f u (k ++ x :: y :: l) = -an f u (k ++ y :: x :: l)
  simp only [an, ← integral_neg]; congr 1; ext t; rw [← mul_neg]; congr 1; /-> t : X  ⊢ u (t :: (k ++ x :: y :: l)) = -u (t :: (k ++ y :: x :: l)) -/ exact h (t :: k) x y l
lemma AS.Cr (h : AS u) : AS (cr f u) := fun k x y l => by
  --> ⊢ cr f u (k ++ x :: y :: l) = -cr f u (k ++ y :: x :: l)
  induction k generalizing u with
  | nil =>
    --> ⊢ cr f u ([] ++ x :: y :: l) = -cr f u ([] ++ y :: x :: l)
    have := h [] x y
    --> this : ∀ (l : List X), u ([] ++ x :: y :: l) = -u ([] ++ y :: x :: l)
    simp only [List.nil_append] at this
    --> this : ∀ (l : List X), u (x :: y :: l) = -u (y :: x :: l)
    simp only [List.nil_append, cr, this, cr_neg]; /-> ⊢ f x * u (y :: l) - (f y * u (x :: l) - -cr f (fun k => u (y :: x :: k)) l) = -(f y * u (x :: l) - (f x * u (y :: l) - cr f (fun k => u (y :: x :: k)) l)) -/ ring
  --> t : X;  ih : ∀ {u : List X → ℝ}, AS u → cr f u (k ++ x :: y :: l) = -cr f u (k ++ y :: x :: l)
  --> ⊢ cr f u (t :: k ++ x :: y :: l) = -cr f u (t :: k ++ y :: x :: l)
  | cons t k ih => simp only [List.cons_append, cr, ih (h.tl t), h k x y l]; /-> ⊢ f t * -u (k ++ y :: x :: l) - -cr f (fun k => u (t :: k)) (k ++ y :: x :: l) = -(f t * u (k ++ y :: x :: l) - cr f (fun k => u (t :: k)) (k ++ y :: x :: l)) -/ ring
lemma cr_cr (l : List X) : cr f (cr g u) l = - cr g (cr f u) l := by
  induction l generalizing u with
  --> ⊢ cr f (cr g u) [] = -cr g (cr f u) []
  | nil => simp [cr]
  --> t : X;  k : List X;  ih : ∀ {u : List X → ℝ}, cr f (cr g u) k = -cr g (cr f u) k
  --> ⊢ cr f (cr g u) (t :: k) = -cr g (cr f u) (t :: k)
  | cons t k ih => simp only [cr, cr_sub, cr_mul]; rw [ih]; /-> ⊢ f t * cr g u k - (g t * cr f u k - -cr g (cr f fun k => u (t :: k)) k) = -(g t * cr f u k - (f t * cr g u k - cr g (cr f fun k => u (t :: k)) k)) -/ ring
lemma cr_int {U : X → List X → ℝ} (h : ∀ l, HasInt (fun y => U y l) (u l)) (l : List X) : HasInt (fun y => cr f (U y) l) (cr f u l) := by
  induction l generalizing u U with
  --> ⊢ HasInt (fun y => cr f (U y) []) (cr f u [])
  | nil => simp [cr, HasInt]
  --> t : X;  k : List X
  --> ih : ∀ {u : List X → ℝ} {U : X → List X → ℝ}, (∀ (l : List X), HasInt (fun y => U y l) (u l)) → HasInt (fun y => cr f (U y) k) (cr f u k)
  --> ⊢ HasInt (fun y => cr f (U y) (t :: k)) (cr f u (t :: k))
  | cons t k ih => exact ((h k).mul _).sub (ih fun l => h (t :: l))
lemma an_cr (h : LD u) (hf : Dom1 f) (hg : Dom1 g) (l : List X) : an f (cr g u) l = (∫ y, f y * g y) * u l - cr g (an f u) l :=
  ((((HasInt.of (hf.bdd.int hg.int)).mul (u l)).sub (cr_int (f := g) (u := an f u) (fun l => HasInt.of (hf.bdd.int (h.hd l).int)) l)).cv (fun y => by simp only [cr, cr_mul]; ring) (by ring)).2
lemma an_an (h : LD u) (a : AS u) (hf : Dom1 f) (hg : Dom1 g) (l : List X) : an f (an g u) l = - an g (an f u) l := by
  simp only [an, ← integral_const_mul, ← integral_neg]
  --> ⊢ ∫ (y : X) (a : X), f y * (g a * u (a :: y :: l)) = ∫ (a : X) (a_1 : X), -(g a * (f a_1 * u (a_1 :: a :: l)))
  rw [integral_integral_swap]
  --> ⊢ ∫ (y : X) (x : X), f x * (g y * u (y :: x :: l)) = ∫ (a : X) (a_1 : X), -(g a * (f a_1 * u (a_1 :: a :: l)))
  · congr 1; ext x; congr 1; ext y
    --> x y : X  ⊢ f y * (g x * u (x :: y :: l)) = -(g x * (f y * u (y :: x :: l)))
    have := a [] x y l
    --> this : u ([] ++ x :: y :: l) = -u ([] ++ y :: x :: l)
    simp only [List.nil_append] at this
    --> this : u (x :: y :: l) = -u (y :: x :: l)
    rw [this]; /-> ⊢ f y * (g x * -u (y :: x :: l)) = -(g x * (f y * u (y :: x :: l))) -/ ring
  --> ⊢ Integrable (Function.uncurry fun y a => f y * (g a * u (a :: y :: l))) (volume.prod volume)
  · have b := (h (l.length+2)).bdd.comp (g := fun p : X × X => Fin.cons p.2 (Fin.cons p.1 l.get))
      (meas_cons.comp (measurable_snd.prodMk (meas_cons.comp (measurable_fst.prodMk measurable_const))))
    --> b : Bdd fun x => u (List.ofFn (Fin.cons x.2 (Fin.cons x.1 l.get)))
    refine (b.int (hf.int.mul_prod hg.int)).congr (ae_of_all _ fun p => ?_)
    --> p : X × X
    --> ⊢ (fun x => u (List.ofFn (Fin.cons x.2 (Fin.cons x.1 l.get))) * (f x.1 * g x.2)) p = Function.uncurry (fun y a => f y * (g a * u (a :: y :: l))) p
    simp [Function.uncurry]; /-> ⊢ u (p.2 :: p.1 :: l) * (f p.1 * g p.2) = f p.1 * (g p.2 * u (p.2 :: p.1 :: l)) -/ ring
def In (n : ℕ) (u v : List X → ℝ) := ∫ z : Fin n → X, u (List.ofFn z) * v (List.ofFn z)
lemma hasIn (n : ℕ) (hu : LD u) (hv : LD v) : HasInt (fun z : Fin n → X => u (List.ofFn z) * v (List.ofFn z)) (In n u v) := .of ((hu n).bdd.int (hv n).int)
lemma In_succ (hu : LD u) (hv : LD v) : HasInt (fun y => In n (fun l => u (y :: l)) fun l => v (y :: l)) (In (n+1) u v) := by
  have := hasInt_cons.1 (hasIn (n+1) hu hv)
  --> this : HasInt (fun p => u (List.ofFn (Fin.cons p.1 p.2)) * v (List.ofFn (Fin.cons p.1 p.2))) (In (n + 1) u v)
  simp only [List.ofFn_cons] at this
  --> this : HasInt (fun p => u (p.1 :: List.ofFn p.2) * v (p.1 :: List.ofFn p.2)) (In (n + 1) u v)
  exact ⟨this.1.integral_prod_left, (integral_prod _ this.1).symm.trans this.2⟩
lemma In_an (hu : LD u) (hv : LD v) (hf : Dom1 f) : HasInt (fun y => f y * In n u fun l => v (y :: l)) (In n u (an f v)) := by
  have := (hasInt_cons.1 (.of (((hu n).tens 0 hf).bdd.int (hv (n+1)).int))).1
  --> this : Integrable (fun p => f (Fin.cons p.1 p.2 0) * u (List.ofFn fun j => Fin.cons p.1 p.2 (Fin.succAbove 0 j)) * v (List.ofFn (Fin.cons p.1 p.2))) volume
  simp only [List.ofFn_cons, Fin.cons_zero, Fin.succAbove_zero, Fin.cons_succ, mul_assoc] at this
  --> this : Integrable (fun p => f p.1 * (u (List.ofFn fun j => p.2 j) * v (p.1 :: List.ofFn p.2))) volume
  simp only [In, an, ← integral_const_mul]
  --> ⊢ HasInt (fun y => ∫ (a : Fin n → X), f y * (u (List.ofFn a) * v (y :: List.ofFn a))) (∫ (z : Fin n → X) (a : X), u (List.ofFn z) * (f a * v (a :: List.ofFn z)))
  refine ⟨this.integral_prod_left, ?_⟩
  --> ⊢ ∫ (x : X), … x = ∫ (z : Fin n → X) (a : X), …
  rw [integral_integral_swap this]; /-> ⊢ ∫ (y : Fin n → X) (x : X), f x * (u (List.ofFn y) * v (x :: List.ofFn y)) = … -/ simp only [mul_left_comm]
lemma In_cr (hu : LD u) (hv : LD v) (a : AS v) (hf : Dom1 f) : In n (cr f u) v = n * In (n-1) u (an f v) := by
  induction n generalizing u v with
  --> ⊢ In 0 (cr f u) v = ↑0 * In (0 - 1) u (an f v)
  | zero => simp [In, cr]
  | succ n ih =>
    --> ih : ∀ {u v : List X → ℝ}, LD u → LD v → AS v → In n (cr f u) v = ↑n * In (n - 1) u (an f v)
    --> ⊢ In (n + 1) (cr f u) v = ↑(n + 1) * In (n + 1 - 1) u (an f v)
    have k : HasInt (fun y => (n:ℝ) * In (n-1) (fun l => u (y :: l)) fun l => an f v (y :: l)) (n * In n u (an f v)) := by
      cases n with
      --> ih : ∀ {u v : List X → ℝ}, LD u → LD v → AS v → In 0 (cr f u) v = ↑0 * In (0 - 1) u (an f v)
      --> ⊢ HasInt (fun y => ↑0 * In (0 - 1) (fun l => u (y :: l)) fun l => an f v (y :: l)) (↑0 * In 0 u (an f v))
      | zero => simp [HasInt]
      --> ih : ∀ {u v : List X → ℝ}, LD u → LD v → AS v → In (n + 1) (cr f u) v = ↑(n + 1) * In (n + 1 - 1) u (an f v)
      --> ⊢ HasInt (fun y => ↑(n + 1) * In (n + 1 - 1) (fun l => u (y :: l)) fun l => an f v (y :: l)) (↑(n + 1) * In (n + 1) u (an f v))
      | succ n => exact (In_succ hu (hv.An hf)).mul _
    rw [← (In_succ (hu.Cr hf) hv).2]
    --> ⊢ ∫ (x : X), (fun y => In n (fun l => cr f u (y :: l)) fun l => v (y :: l)) x = …
    refine (((In_an (n := n) hu hv hf).add k).cv (fun y => ?_) (by simp; ring)).2
    --> y : X
    --> ⊢ ((f y * In n u fun l => v (y :: l)) + ↑n * In (n - 1) (fun l => u (y :: l)) fun l => an f v (y :: l)) = …
    have e : In (n-1) (fun l => u (y :: l)) (an f fun l => v (y :: l)) = - In (n-1) (fun l => u (y :: l)) fun l => an f v (y :: l) := by
      have := a [] y
      --> this : ∀ (y_1 : X) (l : List X), v ([] ++ y :: y_1 :: l) = -v ([] ++ y_1 :: y :: l)
      simp only [List.nil_append] at this
      --> this : ∀ (y_1 : X) (l : List X), v (y :: y_1 :: l) = -v (y_1 :: y :: l)
      simp [In, an, this, integral_neg]
    refine ((((hasIn n hu (hv.tl y)).mul (f y)).sub (hasIn n ((hu.tl y).Cr hf) (hv.tl y))).cv (fun z => ?_) ?_).2.symm
    --> z : Fin n → X
    --> ⊢ f y * (u (List.ofFn z) * v (y :: List.ofFn z)) - cr f (fun l => u (y :: l)) (List.ofFn z) * v (y :: List.ofFn z) = (fun l => cr f u (y :: l)) (List.ofFn z) * (fun l => v (y :: l)) (List.ofFn z)
    · simp only [cr]; /-> ⊢ … = (f y * u (List.ofFn z) - cr f (fun l => u (y :: l)) (List.ofFn z)) * v (y :: List.ofFn z) -/ ring
    --> ⊢ ((f y * In n u fun l => v (y :: l)) - In n (cr f fun l => u (y :: l)) fun l => v (y :: l)) = (f y * In n u fun l => v (y :: l)) + …
    · rw [ih (hu.tl y) (hv.tl y) (a.tl y), e]; /-> ⊢ ((f y * In n u fun l => v (y :: l)) - ↑n * -…) = (f y * In n u fun l => v (y :: l)) + ↑n * In (n - 1) (fun l => u (y :: l)) fun l => an f v (y :: l) -/ ring
variable (X) in
def FS : Submodule ℝ (List X → ℝ) where
  carrier := {u | LD u ∧ AS u ∧ ∃ N, ∀ l : List X, N ≤ l.length → u l = 0}
  zero_mem' := ⟨fun _ => Dom.zero, by simp [AS], 0, by simp⟩
  add_mem' := fun ⟨a, b, N, c⟩ ⟨a', b', N', c'⟩ => ⟨fun n => (a n).add (a' n), fun k x y l => by simp only [Pi.add_apply]; rw [b, b']; ring, N+N', fun l h => by simp [c l (by omega), c' l (by omega)]⟩
  smul_mem' := fun t u ⟨a, b, N, c⟩ => ⟨fun n => (a n).smul t, fun k x y l => by simp [b k x y l], N, fun l h => by simp [c l h]⟩
variable (X) in
def Fk : Type := FS X
instance : AddCommGroup (Fk X) := inferInstanceAs (AddCommGroup (FS X))
instance : Module ℝ (Fk X) := inferInstanceAs (Module ℝ (FS X))
namespace Fk
def fn (u : Fk X) : List X → ℝ := u.1
lemma ld (u : Fk X) : LD u.fn := u.2.1
lemma as (u : Fk X) : AS u.fn := u.2.2.1
lemma fin (u : Fk X) : ∃ N, ∀ l : List X, N ≤ l.length → u.fn l = 0 := u.2.2.2
def mk (u : List X → ℝ) (a : LD u) (b : AS u) (c : ∃ N, ∀ l : List X, N ≤ l.length → u l = 0) : Fk X := ⟨u, a, b, c⟩
@[simp] lemma mk_fn (u : List X → ℝ) (a b c) : (mk u a b c).fn = u := rfl
@[ext] lemma ext {u v : Fk X} (h : ∀ l, u.fn l = v.fn l) : u = v := Subtype.ext (funext h)
@[simp] lemma add_fn (u v : Fk X) (l) : (u+v).fn l = u.fn l + v.fn l := rfl
@[simp] lemma sub_fn (u v : Fk X) (l) : (u-v).fn l = u.fn l - v.fn l := rfl
@[simp] lemma neg_fn (u : Fk X) (l) : (-u).fn l = - u.fn l := rfl
@[simp] lemma zero_fn (l) : (0 : Fk X).fn l = 0 := rfl
@[simp] lemma smul_fn (c : ℝ) (u : Fk X) (l) : (c • u).fn l = c * u.fn l := rfl
@[simp] lemma sum_fn {ι : Type*} (s : Finset ι) (u : ι → Fk X) (l) : (∑ i ∈ s, u i).fn l = ∑ i ∈ s, (u i).fn l := by
  classical induction s using Finset.induction <;> simp [*]
lemma summ (u v : Fk X) : Summable fun n => In n u.fn v.fn / n ! := by
  obtain ⟨N, h⟩ := u.fin
  --> N : ℕ;  h : ∀ (l : List X), N ≤ l.length → u.fn l = 0
  refine summable_of_ne_finset_zero (s := range N) fun n hn => ?_
  --> n : ℕ;  hn : n ∉ range N  ⊢ In n u.fn v.fn / ↑n ! = 0
  simp [In, fun z : Fin n → X => h (List.ofFn z) (by simpa using hn)]
@[reducible] def core : PreInnerProductSpace.Core ℝ (Fk X) where
  inner u v := ∑' n, In n u.fn v.fn / (n !)
  conj_inner_symm u v := by simp [In, mul_comm]
  re_inner_nonneg u := tsum_nonneg fun n => div_nonneg (integral_nonneg fun _ => mul_self_nonneg _) (by positivity)
  add_left u v w := by
    --> ⊢ ∑' (n : ℕ), In n (u + v).fn w.fn / ↑n ! = ∑' (n : ℕ), In n u.fn w.fn / ↑n ! + ∑' (n : ℕ), In n v.fn w.fn / ↑n !
    rw [← (summ u w).tsum_add (summ v w)]; congr 1; ext n; rw [← add_div]; congr 1
    --> ⊢ In n (u + v).fn w.fn = In n u.fn w.fn + In n v.fn w.fn
    exact (((hasIn n u.ld w.ld).add (hasIn n v.ld w.ld)).cv (fun z => by simp [add_mul]) rfl).2
  smul_left u v r := by simp [In, mul_assoc, integral_const_mul, mul_div_assoc, tsum_mul_left]
instance : SeminormedAddCommGroup (Fk X) := InnerProductSpace.Core.toSeminormedAddCommGroup (c := core)
instance : InnerProductSpace ℝ (Fk X) := InnerProductSpace.ofCore core
lemma inner_def (u v : Fk X) : ⟪u, v⟫ = ∑' n, In n u.fn v.fn / n ! := rfl
def A (hf : Dom1 f) : Fk X →ₗ[ℝ] Fk X where
  toFun u := mk (an f u.fn) (u.ld.An hf) u.as.An (by
    --> ⊢ ∃ N, ∀ (l : List X), N ≤ l.length → an f u.fn l = 0
    obtain ⟨N, h⟩ := u.fin
    --> N : ℕ;  h : ∀ (l : List X), N ≤ l.length → u.fn l = 0
    exact ⟨N, fun l hl => by simp [an, fun y => h (y :: l) (by simp; /-> l : List X;  hl : N ≤ l.length;  y : X  ⊢ N ≤ l.length + 1 -/ omega)]⟩)
  map_add' u v := by ext l; simp [an, mul_add]; /-> l : List X  ⊢ ∫ (y : X), f y * u.fn (y :: l) + f y * v.fn (y :: l) = (∫ (y : X), f y * u.fn (y :: l)) + ∫ (y : X), f y * v.fn (y :: l) -/ exact integral_add (hf.bdd.int (u.ld.hd l).int) (hf.bdd.int (v.ld.hd l).int)
  map_smul' c u := by ext l; /-> l : List X  ⊢ (mk (an f (c • u).fn) ⋯ ⋯ ⋯).fn l = ((RingHom.id ℝ) c • mk (an f u.fn) ⋯ ⋯ ⋯).fn l -/ simp [an, ← integral_const_mul, mul_left_comm]
def C (hf : Dom1 f) : Fk X →ₗ[ℝ] Fk X where
  toFun u := mk (cr f u.fn) (u.ld.Cr hf) u.as.Cr (by
    --> ⊢ ∃ N, ∀ (l : List X), N ≤ l.length → cr f u.fn l = 0
    obtain ⟨N, h⟩ := u.fin
    --> N : ℕ;  h : ∀ (l : List X), N ≤ l.length → u.fn l = 0
    refine ⟨N+1, List.forall_iff_forall_tuple.2 fun n z hl => ?_⟩
    --> z : Fin n → X;  hl : N + 1 ≤ (List.ofFn z).length  ⊢ cr f u.fn (List.ofFn z) = 0
    rw [List.length_ofFn] at hl
    --> hl : N + 1 ≤ n
    cases n with
    --> z : Fin 0 → X;  hl : N + 1 ≤ 0
    | zero => omega
    --> z : Fin (n + 1) → X;  hl : N + 1 ≤ n + 1
    | succ n => rw [cr_ofFn]; /-> ⊢ ∑ i, (-1) ^ ↑i * (f (z i) * u.fn (List.ofFn fun j => z (i.succAbove j))) = 0 -/ exact sum_eq_zero fun i _ => by rw [h _ (by simp; omega)]; /-> i : Fin (n + 1);  x✝ : i ∈ univ  ⊢ (-1) ^ ↑i * (f (z i) * 0) = 0 -/ simp)
  map_add' u v := ext fun l => cr_add l
  map_smul' c u := ext fun l => cr_mul c l
lemma A_fn (hf : Dom1 f) (u : Fk X) : (A hf u).fn = an f u.fn := rfl
lemma C_fn (hf : Dom1 f) (u : Fk X) : (C hf u).fn = cr f u.fn := rfl
lemma adj (hf : Dom1 f) (u v : Fk X) : ⟪C hf u, v⟫ = ⟪u, A hf v⟫ := by
  rw [inner_def, inner_def, (summ _ _).tsum_eq_zero_add]
  --> ⊢ In 0 ((C hf) u).fn v.fn / ↑0! + ∑' (b : ℕ), In (b + 1) ((C hf) u).fn v.fn / ↑(b + 1)! = ∑' (n : ℕ), In n u.fn ((A hf) v).fn / ↑n !
  simp only [C_fn, A_fn, In_cr u.ld v.ld v.as hf, Nat.factorial_succ]
  --> ⊢ ↑0 * In (0 - 1) u.fn (an f v.fn) / ↑0! + ∑' (b : ℕ), ↑(b + 1) * In (b + 1 - 1) u.fn (an f v.fn) / ↑((b + 1) * b !) = ∑' (n : ℕ), In n u.fn (an f v.fn) / ↑n !
  simp; congr 1; ext n; /-> n : ℕ  ⊢ (↑n + 1) * In n u.fn (an f v.fn) / ((↑n + 1) * ↑n !) = In n u.fn (an f v.fn) / ↑n ! -/ field_simp
def Mu (hf : Bdd f) (u : Fk X) : Fk X := mk (fun l => (l.map f).sum * u.fn l)
  (fun n => by simpa [List.sum_ofFn, sum_mul] using Dom.sum univ fun i => (u.ld n).mul (hf.comp (measurable_pi_apply i)))
  (fun k x y l => by simp only []; rw [u.as]; simp only [List.map_append, List.map_cons, List.sum_append, List.sum_cons]; /-> ⊢ ((List.map f k).sum + (f x + (f y + (List.map f l).sum))) * -u.fn (k ++ y :: x :: l) = -(((List.map f k).sum + (f y + (f x + (List.map f l).sum))) * u.fn (k ++ y :: x :: l)) -/ ring)
  (u.fin.imp fun N h l hl => by simp [h l hl])
def vac : Fk X := mk (fun l => if l.length = 0 then 1 else 0)
  (fun n => by
    --> ⊢ Dom fun z => (fun l => if l.length = 0 then 1 else 0) (List.ofFn z)
    cases n with
    | zero => exact ⟨by simp, 1, by simp⟩
    | succ n => simpa using Dom.zero)
  (by simp [AS]) ⟨1, fun l h => if_neg (by omega)⟩
def Hom (n : ℕ) (u : Fk X) := ∀ l : List X, l.length ≠ n → u.fn l = 0
lemma Hom.inn {u : Fk X} (h : Hom n u) (v : Fk X) : HasInt (fun z : Fin n → X => u.fn (List.ofFn z) * v.fn (List.ofFn z)) (n ! * ⟪u, v⟫) := by
  refine (hasIn n u.ld v.ld).cv (fun _ => rfl) ?_
  --> ⊢ In n u.fn v.fn = ↑n ! * ⟪u, v⟫
  rw [inner_def, tsum_eq_single n]
  --> ⊢ In n u.fn v.fn = ↑n ! * (In n u.fn v.fn / ↑n !)
  · field_simp
  --> ⊢ ∀ (b' : ℕ), b' ≠ n → In b' u.fn v.fn / ↑b' ! = 0
  · intro m hm; /-> m : ℕ;  hm : m ≠ n  ⊢ In m u.fn v.fn / ↑m ! = 0 -/ simp [In, fun z : Fin m → X => h (List.ofFn z) (by simpa)]
lemma Hom.An {u : Fk X} (h : Hom (n+1) u) (hf : Dom1 f) : Hom n (A hf u) := fun l hl => by
  --> ⊢ ((A hf) u).fn l = 0
  simp [A_fn, an, fun y => h (y :: l) (by simpa)]
lemma vac_hom : Hom 0 (vac : Fk X) := fun l h => if_neg h
lemma vac_inner : ⟪(vac : Fk X), vac⟫ = 1 := by
  simpa [vac, Measure.real, volume_pi] using ((vac_hom (X := X)).inn vac).2.symm
lemma Hom.A0 {u : Fk X} (h : Hom 0 u) (hf : Dom1 f) : A hf u = 0 := by
  ext l; /-> l : List X  ⊢ ((A hf) u).fn l = fn 0 l -/ simp [A_fn, an, fun y => h (y :: l) (by simp)]
end Fk
end
end BH
end

/-! ## Gauss -/
set_option autoImplicit false
set_option maxHeartbeats 800000
noncomputable section
namespace BH
open MeasureTheory Finset Real
open scoped RealInnerProductSpace Nat
open scoped SchwartzMap LineDeriv
abbrev S := 𝓢(Space, ℝ)
def g0 (a : ℝ) (ha : 0 < a) : S where
  toFun x := rexp (-a * ‖x‖^2)
  smooth' := (contDiff_const.mul (contDiff_norm_sq ℝ)).exp
  decay' k n := by
    have t : (fun x : Space => -a * ‖x‖^2).HasTemperateGrowth := by fun_prop
    obtain ⟨m, C, c, h⟩ := t.norm_iteratedFDeriv_le_uniform n
    refine ⟨n ! * (C+1)^n * rexp (((k+m*n : ℕ):ℝ)^2/(4*a)), fun x => ?_⟩
    have x1 : 1 ≤ (1+‖x‖)^m := one_le_pow₀ (by simp)
    have := norm_iteratedFDeriv_comp_le (g := rexp) (n := n) contDiff_exp t.1 (by exact_mod_cast le_top) x (C := rexp (-a * ‖x‖^2)) (D := (C+1)*(1+‖x‖)^m)
      (fun i _ => by rw [norm_iteratedFDeriv_eq_norm_iteratedDeriv, iteratedDeriv_eq_iterate, iter_deriv_exp]; simp)
      (fun i h1 h2 => (h i h2 x).trans (le_trans (by nlinarith) (le_self_pow₀ (by nlinarith) (by omega))))
    have e1 : 1+‖x‖ ≤ rexp ‖x‖ := by linarith [add_one_le_exp ‖x‖]
    calc _ ≤ rexp ‖x‖^k * (n ! * rexp (-a * ‖x‖^2) * ((C+1)*(rexp ‖x‖)^m)^n) := by
          gcongr
          · linarith
          · refine this.trans ?_; gcongr
      _ = n ! * (C+1)^n * rexp ((k+m*n : ℕ) * ‖x‖ + -a * ‖x‖^2) := by rw [exp_add, exp_nat_mul, mul_pow]; ring
      _ ≤ _ := by
          gcongr; rw [le_div_iff₀ (by positivity)]; nlinarith [sq_nonneg (((k+m*n : ℕ):ℝ) - 2*a*‖x‖)]
def gf (a : ℝ) (A x : Space) := rexp (-a * ‖x - A‖^2)
def G (a : ℝ) (A : Space) : S := if h : 0 < a then SchwartzMap.compSubConstCLM ℝ A (g0 a h) else 0
def vol (a : ℝ) := π / a * √(π / a)
def pre (a b d : ℝ) := rexp (-(a*b/(a+b)*d))
def mid (a b : ℝ) (A B : Space) : Space := (a+b)⁻¹ • (a • A + b • B)
lemma nsq (x : Space) : ‖x‖^2 = x 0^2 + x 1^2 + x 2^2 := by simp [EuclideanSpace.norm_sq_eq, Fin.sum_univ_three]
lemma in3 (x y : Space) : ⟪x, y⟫ = x 0*y 0 + x 1*y 1 + x 2*y 2 := by simp [PiLp.inner_apply, Fin.sum_univ_three, mul_comm]
section
variable {a b : ℝ} {A B : Space}
lemma G_ap (h : 0 < a) (x : Space) : G a A x = gf a A x := by simp only [G, h, dite_true]; /-> ⊢ ((SchwartzMap.compSubConstCLM ℝ A) (g0 a ⋯)) x = gf a A x -/ rfl
lemma gf_mul (h : 0 < a+b) (x : Space) : gf a A x * gf b B x = pre a b (‖A-B‖^2) * gf (a+b) (mid a b A B) x := by
  simp only [gf, pre, ← exp_add, nsq, mid]; congr 1; simp; field_simp; ring
lemma gf_pos (x : Space) : 0 < gf a A x := exp_pos _
lemma gf_le (h : 0 ≤ a) (x : Space) : gf a A x ≤ 1 := exp_le_one_iff.2 (by nlinarith [sq_nonneg ‖x-A‖])
lemma gf_symm (x : Space) : gf a A x = gf a x A := by simp [gf, norm_sub_rev]
lemma vol_eq (h : 0 < a) : (π/a)^((3:ℝ)/2) = vol a := by
  rw [vol, sqrt_eq_rpow, show (3:ℝ)/2 = 1+1/2 by norm_num, rpow_add (by positivity), rpow_one]
lemma vol_pos (h : 0 < a) : 0 < vol a := by unfold vol; positivity
lemma gf_int (h : 0 < a) (A : Space) : HasInt (gf a A) (vol a) := by
  refine ⟨(G a A).integrable.congr (ae_of_all _ (G_ap h)), ?_⟩
  unfold gf
  rw [integral_sub_right_eq_self (fun x : Space => rexp (-a*‖x‖^2)), GaussianFourier.integral_rexp_neg_mul_sq_norm h, ← vol_eq h]; simp
lemma gg_int (h : 0 < a+b) (A B : Space) : HasInt (fun x => gf a A x * gf b B x) (pre a b (‖A-B‖^2) * vol (a+b)) := by
  simp only [gf_mul h]; /-> ⊢ HasInt (fun x => pre a b (‖A - B‖ ^ 2) * gf (a + b) (mid a b A B) x) (pre a b (‖A - B‖ ^ 2) * vol (a + b)) -/ exact (gf_int h _).mul _
def Adm (w : Space → ℝ) := ∀ f : S, Integrable fun x => w x * f x
def mulS (f : S) : S →ₗ[ℝ] S := (SchwartzMap.smulLeftCLM ℝ (⇑f)).toLinearMap
@[simp] lemma mulS_ap (f g : S) (x) : mulS f g x = f x * g x := SchwartzMap.smulLeftCLM_apply_apply f.hasTemperateGrowth g x
@[simp] lemma Ssum {ι : Type*} (s : Finset ι) (f : ι → S) (x) : (∑ i ∈ s, f i) x = ∑ i ∈ s, f i x := by
  classical induction s using Finset.induction <;> simp [*]
lemma Adm.two {w} (h : Adm w) (f g : S) : Integrable fun x => w x * (f x * g x) := by simpa using h (mulS f g)
lemma adm_bdd {w : Space → ℝ} (m : Measurable w) (C : ℝ) (h : ∀ x, |w x| ≤ C) : Adm w := fun f => f.integrable.bdd_mul m.aestronglyMeasurable (ae_of_all _ h)
lemma admS (f : S) : Adm f := fun g => (mulS f g).integrable.congr (ae_of_all _ (mulS_ap f g))
abbrev Form := S →ₗ[ℝ] S →ₗ[ℝ] ℝ
def Bw {w} (h : Adm w) : Form := LinearMap.mk₂ ℝ (fun f g => ∫ x, w x * (f x * g x))
  (fun f f' g => by rw [← integral_add (h.two _ _) (h.two _ _)]; congr 1; ext; simp; ring)
  (fun c f g => by rw [← integral_smul]; congr 1; ext; simp; ring)
  (fun f f' g => by rw [← integral_add (h.two _ _) (h.two _ _)]; congr 1; ext; simp; ring)
  (fun c f g => by rw [← integral_smul]; congr 1; ext; simp; ring)
lemma Bw_int {w} (h : Adm w) (f g : S) : HasInt (fun x => w x * (f x * g x)) (Bw h f g) := .of (h.two f g)
lemma Bw_symm {w} (h : Adm w) (f g : S) : Bw h f g = Bw h g f := by simp [Bw, mul_comm]
def ip : Form := Bw (adm_bdd (w := fun _ => 1) measurable_const 1 (by simp))
lemma ip_int (f g : S) : HasInt (fun x => f x * g x) (ip f g) := (Bw_int _ f g).cv (fun _ => one_mul _) rfl
lemma ip_symm (f g : S) : ip f g = ip g f := Bw_symm _ _ _
lemma ip_nn (f : S) : 0 ≤ ip f f := (ip_int f f).nn fun _ => mul_self_nonneg _
def sing : Space → ℝ := (Metric.ball (0:Space) 1).indicator fun x => 1/‖x‖
lemma sing_int : Integrable sing := …  -- left out, as it's much like another proof
lemma sing_nn (x : Space) : 0 ≤ sing x := Set.indicator_nonneg (fun _ _ => by positivity) _
lemma sing_le (x : Space) : 1/‖x‖ ≤ sing x + 1 := by
  by_cases h : ‖x‖ < 1 <;> simp [sing, h]
  exact inv_le_one_of_one_le₀ (not_lt.1 h)
lemma admC (A : Space) : Adm fun x => 1/‖x-A‖ := fun f => by
  refine (((sing_int.comp_sub_right A).mul_const (SchwartzMap.seminorm ℝ 0 0 f)).add f.integrable.norm).mono' ((Measurable.mul (by fun_prop) f.continuous.measurable).aestronglyMeasurable) (ae_of_all _ fun x => ?_)
  rw [norm_mul, norm_of_nonneg (by positivity), Pi.add_apply]
  nlinarith [sing_le (x-A), sing_nn (x-A), f.norm_le_seminorm ℝ x, norm_nonneg (f x)]
def Cou (A : Space) : Form := Bw (admC A)
def ek (k : Fin 3) : Space := EuclideanSpace.single k 1
def Dv (k : Fin 3) : S →ₗ[ℝ] S := (LineDeriv.lineDerivOpCLM ℝ S (ek k)).toLinearMap
lemma Dv_ap (k) (f : S) (x) : Dv k f x = fderiv ℝ f x (ek k) := rfl
def Tk : Form := (1/2:ℝ) • ∑ k, ip.compl₁₂ (Dv k) (Dv k)
lemma Tk_eq (f g : S) : Tk f g = 1/2 * ∑ k, ip (Dv k f) (Dv k g) := by simp [Tk]
lemma Tk_int (f g : S) : HasInt (fun x => 1/2 * ∑ k, Dv k f x * Dv k g x) (Tk f g) := by
  rw [Tk_eq]; /-> ⊢ HasInt (fun x => 1 / 2 * ∑ k, ((Dv k) f) x * ((Dv k) g) x) (1 / 2 * ∑ k, (ip ((Dv k) f)) ((Dv k) g)) -/ exact (HasInt.sum _ fun k _ => ip_int _ _).mul _
lemma Tk_symm (f g : S) : Tk f g = Tk g f := by simp only [Tk_eq, ip_symm (Dv _ f)]
lemma Tk_nn (f : S) : 0 ≤ Tk f f := by rw [Tk_eq]; /-> ⊢ 0 ≤ 1 / 2 * ∑ k, (ip ((Dv k) f)) ((Dv k) f) -/ exact mul_nonneg (by norm_num) (sum_nonneg fun _ _ => ip_nn _)
lemma ibp (k) (f g : S) : ip f (Dv k g) = - ip (Dv k f) g := by
  rw [← (ip_int _ _).2, ← (ip_int _ _).2]; /-> ⊢ ∫ (x : Space), (fun x => f x * ((Dv k) g) x) x = -∫ (x : Space), (fun x => ((Dv k) f) x * g x) x -/ exact SchwartzMap.integral_mul_lineDerivOp_right_eq_neg_left f g _
lemma Dv_line (k) (f : S) (x) : HasDerivAt (fun t : ℝ => f (x + t • ek k)) (Dv k f x) 0 := f.differentiableAt.hasFDerivAt.hasLineDerivAt _
lemma nsq_line (k) (x A : Space) : HasDerivAt (fun t : ℝ => ‖x + t • ek k - A‖^2) (2*(x k - A k)) 0 := …  -- left out, as it's much like another proof
lemma co_line (k) (x A : Space) : HasDerivAt (fun t : ℝ => (x + t • ek k) k - A k) 1 0 := by
  exact (((hasDerivAt_id' (0:ℝ)).const_add (x k)).sub_const (A k)).congr_of_eventuallyEq (.of_forall fun t => by simp [ek])
lemma DG (h : 0 < a) (k x) : Dv k (G a A) x = -2*a*((x k - A k) * G a A x) := by
  have := Dv_line k (G a A) x
  --> this : HasDerivAt (fun t => (G a A) (x + t • ek k)) (((Dv k) (G a A)) x) 0
  simp only [G_ap h, gf] at this ⊢
  --> this : HasDerivAt (fun t => rexp (-a * ‖x + t • ek k - A‖ ^ 2)) (((Dv k) (G a A)) x) 0
  --> ⊢ ((Dv k) (G a A)) x = -2 * a * ((x.ofLp k - A.ofLp k) * rexp (-a * ‖x - A‖ ^ 2))
  rw [this.unique ((nsq_line k x A).const_mul (-a)).exp]; simp; /-> ⊢ rexp (-(a * ‖x - A‖ ^ 2)) * (a * (2 * (x.ofLp k - A.ofLp k))) = 2 * a * ((x.ofLp k - A.ofLp k) * rexp (-(a * ‖x - A‖ ^ 2))) -/ ring
lemma DDG (h : 0 < a) (k x) : Dv k (Dv k (G a A)) x = (4*a^2*(x k - A k)^2 - 2*a) * G a A x := by
  have := Dv_line k (Dv k (G a A)) x
  --> this : HasDerivAt (fun t => ((Dv k) (G a A)) (x + t • ek k)) (((Dv k) ((Dv k) (G a A))) x) 0
  simp only [DG h] at this
  --> this : HasDerivAt (fun t => -2 * a * (((x + t • ek k).ofLp k - A.ofLp k) * (G a A) (x + t • ek k))) (((Dv k) ((Dv k) (G a A))) x) 0
  rw [this.unique (((co_line k x A).mul (Dv_line k (G a A) x)).const_mul (-2*a)), DG h]; simp; /-> ⊢ -(2 * a * ((G a A) x + -((x.ofLp k - A.ofLp k) * (2 * a * ((x.ofLp k - A.ofLp k) * (G a A) x))))) = … -/ ring
lemma ip_G (ha : 0 < a) (hb : 0 < b) : ip (G a A) (G b B) = pre a b (‖A-B‖^2) * vol (a+b) := by
  rw [← (ip_int _ _).2]; simp only [G_ap ha, G_ap hb]; /-> ⊢ ∫ (x : Space), gf a A x * gf b B x = pre a b (‖A - B‖ ^ 2) * vol (a + b) -/ exact (gg_int (by positivity) _ _).2
lemma Tk_G (ha : 0 < a) (hb : 0 < b) : Tk (G a A) (G b B) = a*b/(a+b) * (3 - 2*(a*b/(a+b))*‖A-B‖^2) * ip (G a A) (G b B) := by
  have this (k) : ip (Dv k (G a A)) (Dv k (G b B)) = (2*a*b*(a+b) - 4*a^2*b^2*(A k - B k)^2) * ip (G a A) (G b B) / (a+b)^2 := by
    have h1 := (((ip_int (Dv k (G a A)) (Dv k (G b B))).mul (2*a*b)).sub ((ip_int (G a A) (Dv k (Dv k (G b B)))).mul (a^2))).sub ((ip_int (G b B) (Dv k (Dv k (G a A)))).mul (b^2))
    --> h1 : HasInt (fun x => 2 * a * b * (((Dv k) (G a A)) x * ((Dv k) (G b B)) x) - a ^ 2 * ((G a A) x * ((Dv k) ((Dv k) (G b B))) x) - b ^ 2 * ((G b B) x * ((Dv k) ((Dv k) (G a A))) x)) (2 * a * b * (ip ((Dv k) (G a A))) ((Dv k) (G b B)) - a ^ 2 * (ip (G a A)) ((Dv k) ((Dv k) (G b B))) - b ^ 2 * (ip (G b B)) ((Dv k) ((Dv k) (G a A))))
    have h2 := (ip_int (G a A) (G b B)).mul (2*a*b*(a+b) - 4*a^2*b^2*(A k - B k)^2)
    --> h2 : HasInt (fun x => (2 * a * b * (a + b) - 4 * a ^ 2 * b ^ 2 * (A.ofLp k - B.ofLp k) ^ 2) * ((G a A) x * (G b B) x)) ((2 * a * b * (a + b) - 4 * a ^ 2 * b ^ 2 * (A.ofLp k - B.ofLp k) ^ 2) * (ip (G a A)) (G b B))
    rw [← h2.2, (h1.cv (fun x => ?_) rfl).2]
    --> ⊢ … = (2 * a * b * (ip ((Dv k) (G a A))) ((Dv k) (G b B)) - a ^ 2 * (ip (G a A)) ((Dv k) ((Dv k) (G b B))) - b ^ 2 * (ip (G b B)) ((Dv k) ((Dv k) (G a A)))) / (a + b) ^ 2
    · rw [ibp k (G a A), ibp k (G b B), ip_symm (Dv k (G b B))]; field_simp; /-> ⊢ … * (a + b) ^ 2 = … * (a * (2 * b - -a) - -b ^ 2) -/ ring
    --> x : Space
    --> ⊢ 2 * a * b * (((Dv k) (G a A)) x * ((Dv k) (G b B)) x) - a ^ 2 * ((G a A) x * ((Dv k) ((Dv k) (G b B))) x) - b ^ 2 * ((G b B) x * ((Dv k) ((Dv k) (G a A))) x) = … * ((G a A) x * (G b B) x)
    · simp only [DDG ha, DDG hb, DG ha, DG hb]; /-> ⊢ 2 * a * b * (-2 * a * ((x.ofLp k - A.ofLp k) * (G a A) x) * (-2 * b * ((x.ofLp k - B.ofLp k) * (G b B) x))) - a ^ 2 * ((G a A) x * ((4 * b ^ 2 * (x.ofLp k - B.ofLp k) ^ 2 - 2 * b) * (G b B) x)) - b ^ 2 * ((G b B) x * ((4 * a ^ 2 * (x.ofLp k - A.ofLp k) ^ 2 - 2 * a) * (G a A) x)) = … -/ ring
  simp only [Tk_eq, this, Fin.sum_univ_three, nsq, PiLp.sub_apply]; field_simp; /-> ⊢ (ip (G a A)) (G b B) * (2 * (a + b) - a * b * 4 * (A.ofLp 0 - B.ofLp 0) ^ 2 + (2 * (a + b) - a * b * 4 * (A.ofLp 1 - B.ofLp 1) ^ 2) + (2 * (a + b) - a * b * 4 * (A.ofLp 2 - B.ofLp 2) ^ 2)) = 2 * (ip (G a A)) (G b B) * ((a + b) * 3 - 2 * a * b * ((A.ofLp 0 - B.ofLp 0) ^ 2 + (A.ofLp 1 - B.ofLp 1) ^ 2 + (A.ofLp 2 - B.ofLp 2) ^ 2)) -/ ring
lemma inv_rep (r : ℝ) (h : 0 ≤ r) : ∫ t in Set.Ioi (0:ℝ), rexp (-t^2*r^2) = √π/2 * (1/r) := by
  have := integral_gaussian_Ioi (r^2)
  rw [sqrt_div pi_pos.le, sqrt_sq h] at this
  simp only [show ∀ t : ℝ, -t^2*r^2 = -r^2*t^2 from fun t => by ring, this]; ring
lemma cou_int (ha : 0 < a) (A B : Space) : HasInt (fun x => 1/‖x-B‖ * gf a A x) (2*π/a * Numerics.boys 0 (a*‖A-B‖^2)) := …  -- left out, as it's proved elsewhere
def cg (a b : ℝ) (A B C : Space) := pre a b (‖A-B‖^2) * (2*π/(a+b) * Numerics.boys 0 ((a+b)*‖mid a b A B - C‖^2))
lemma cg_int (h : 0 < a+b) (A B C : Space) : HasInt (fun x => 1/‖x-C‖ * (gf a A x * gf b B x)) (cg a b A B C) :=
  ((cou_int h (mid a b A B) C).mul _).cv (fun x => by rw [gf_mul h]; ring) rfl
lemma conv_int (ha : 0 < a) (hb : 0 < b) {k : Space → ℝ} (m : Measurable k) {v : ℝ} (h : HasInt (fun r => k r * gf (a*b/(a+b)) (A-B) r) v) :
    HasInt (fun p : Space × Space => k (p.1-p.2) * (gf a A p.1 * gf b B p.2)) (vol (a+b) * v) := by
  have e (r : Space) : HasInt (fun y => gf a A (r+y) * gf b B y) (vol (a+b) * gf (a*b/(a+b)) (A-B) r) := by
    refine (gg_int (add_pos ha hb) (A-r) B).cv (fun y => ?_) ?_
    --> y : Space  ⊢ gf a (A - r) y * gf b B y = gf a A (r + y) * gf b B y
    · simp only [gf, show y-(A-r) = r+y-A by abel]
    --> ⊢ pre a b (‖A - r - B‖ ^ 2) * vol (a + b) = vol (a + b) * gf (a * b / (a + b)) (A - B) r
    · rw [show A-r-B = -(r-(A-B)) by abel, norm_neg, gf, pre, neg_mul, mul_comm]
  have I : Integrable (fun p : Space × Space => k p.1 * (gf a A (p.1+p.2) * gf b B p.2)) (volume.prod volume) := by
    refine (integrable_prod_iff (Measurable.aestronglyMeasurable (by unfold gf; fun_prop))).2 ⟨ae_of_all _ fun r => (e r).1.const_mul (k r), ?_⟩
    --> ⊢ Integrable (fun x => ∫ (y : Space), ‖k (x, y).1 * (gf a A ((x, y).1 + (x, y).2) * gf b B (x, y).2)‖) volume
    refine (h.1.norm.const_mul (vol (a+b))).congr (ae_of_all _ fun r => ?_)
    --> r : Space  ⊢ (fun x => vol (a + b) * ‖k x * gf (a * b / (a + b)) (A - B) x‖) r = … r
    simp only [norm_mul, norm_of_nonneg (gf_pos _).le, integral_const_mul, (e r).2]; /-> ⊢ vol (a + b) * (‖k r‖ * gf (a * b / (a + b)) (A - B) r) = ‖k r‖ * (vol (a + b) * gf (a * b / (a + b)) (A - B) r) -/ ring
  have mp := measurePreserving_sub_prod (volume : Measure Space) (volume : Measure Space)
  --> mp : MeasurePreserving (fun z => (z.1 - z.2, z.2)) (volume.prod volume) (volume.prod volume)
  have J := integral_map (μ := volume.prod volume) mp.measurable.aemeasurable (mp.map_eq.symm ▸ I.1)
  --> J : ∫ (y : Space × Space), k y.1 * (gf a A (y.1 + y.2) * gf b B y.2) ∂Measure.map (fun z => (z.1 - z.2, z.2)) (volume.prod volume) = ∫ (x : Space × Space), k (x.1 - x.2, x.2).1 * (gf a A ((x.1 - x.2, x.2).1 + (x.1 - x.2, x.2).2) * gf b B (x.1 - x.2, x.2).2) ∂volume.prod volume
  rw [mp.map_eq, integral_prod _ I] at J
  --> J : ∫ (x : Space) (y : Space), k (x, y).1 * (gf a A ((x, y).1 + (x, y).2) * gf b B (x, y).2) = …
  simp only [sub_add_cancel, integral_const_mul, (e _).2] at J
  --> J : ∫ (x : Space), k x * (vol (a + b) * gf (a * b / (a + b)) (A - B) x) = ∫ (x : Space × Space), k (x.1 - x.2) * (gf a A x.1 * gf b B x.2) ∂volume.prod volume
  refine ⟨(mp.integrable_comp_of_integrable I).congr (ae_of_all _ fun p => by simp), J.symm.trans ((h.mul _).cv (fun r => by ring) rfl).2⟩
def gk (s d g : ℝ) := 1/(1+g*s) * √(1/(1+g*s)) * rexp (-(g*(1/(1+g*s))*d))
lemma gk_int (ha : 0 < a) (hb : 0 < b) {g : ℝ} (hg : 0 ≤ g) (A B : Space) :
    HasInt (fun p : Space × Space => gf g p.2 p.1 * (gf a A p.1 * gf b B p.2)) (vol a * vol b * gk (1/a+1/b) (‖A-B‖^2) g) := by
  refine (conv_int ha hb (k := gf g 0) (by unfold gf; fun_prop) (gg_int (by positivity) 0 (A-B))).cv (fun p => by simp [gf]) ?_
  --> ⊢ vol (a + b) * (pre g (a * b / (a + b)) (‖0 - (A - B)‖ ^ 2) * vol (g + a * b / (a + b))) = vol a * vol b * gk (1 / a + 1 / b) (‖A - B‖ ^ 2) g
  have e : π/(a+b) * (π/(g+a*b/(a+b))) = π/a*(π/b)*(1/(1+g*(1/a+1/b))) := by field_simp; /-> ⊢ a * b + g * (b + a) = (a + b) * g + a * b -/ ring
  have e2 := congrArg (fun x => x * √x) e
  --> e2 : π / (a + b) * (π / (g + a * b / (a + b))) * √(π / (a + b) * (π / (g + a * b / (a + b)))) = π / a * (π / b) * (1 / (1 + g * (1 / a + 1 / b))) * √(π / a * (π / b) * (1 / (1 + g * (1 / a + 1 / b))))
  simp (disch := positivity) only [sqrt_mul] at e2
  --> e2 : … * (√(π / (a + b)) * √(π / (g + a * b / (a + b)))) = … * (√(π / a) * √(π / b) * √(1 / (1 + g * (1 / a + 1 / b))))
  have e3 : g*(a*b/(a+b))/(g+a*b/(a+b)) = g*(1/(1+g*(1/a+1/b))) := by field_simp; /-> ⊢ g * (a * b + g * (b + a)) = g * (g * (a + b) + a * b) -/ ring
  simp only [vol, gk, pre, zero_sub, norm_neg, e3]
  --> ⊢ π / (a + b) * √(π / (a + b)) * (rexp (-(g * (1 / (1 + g * (1 / a + 1 / b))) * ‖A - B‖ ^ 2)) * (π / (g + a * b / (a + b)) * √(π / (g + a * b / (a + b))))) = π / a * √(π / a) * (π / b * √(π / b)) * (1 / (1 + g * (1 / a + 1 / b)) * √(1 / (1 + g * (1 / a + 1 / b))) * rexp (-(g * (1 / (1 + g * (1 / a + 1 / b))) * ‖A - B‖ ^ 2)))
  linear_combination rexp (-(g*(1/(1+g*(1/a+1/b)))*‖A-B‖^2)) * e2
def ck (s d : ℝ) := 2/√(π*s) * Numerics.boys 0 (d/s)
lemma ck_int (ha : 0 < a) (hb : 0 < b) (A B : Space) :
    HasInt (fun p : Space × Space => 1/‖p.1-p.2‖ * (gf a A p.1 * gf b B p.2)) (vol a * vol b * ck (1/a+1/b) (‖A-B‖^2)) := by
  refine (conv_int ha hb (k := fun r => 1/‖r-0‖) (by fun_prop) (cou_int (by positivity) (A-B) 0)).cv (fun p => by simp) ?_
  --> ⊢ vol (a + b) * (2 * π / (a * b / (a + b)) * Numerics.boys 0 (a * b / (a + b) * ‖A - B - 0‖ ^ 2)) = vol a * vol b * ck (1 / a + 1 / b) (‖A - B‖ ^ 2)
  rw [ck, show 1/a+1/b = (a+b)/(a*b) by field_simp; ring, sub_zero, show ‖A-B‖^2/((a+b)/(a*b)) = a*b/(a+b)*‖A-B‖^2 by field_simp]
  --> ⊢ vol (a + b) * (2 * π / (a * b / (a + b)) * Numerics.boys 0 (a * b / (a + b) * ‖A - B‖ ^ 2)) = vol a * vol b * (2 / √(π * ((a + b) / (a * b))) * Numerics.boys 0 (a * b / (a + b) * ‖A - B‖ ^ 2))
  generalize Numerics.boys _ _ = y
  --> y : ℝ
  --> ⊢ vol (a + b) * (2 * π / (a * b / (a + b)) * y) = vol a * vol b * (2 / √(π * ((a + b) / (a * b))) * y)
  simp (disch := positivity) only [vol, sqrt_mul, sqrt_div]; /-> ⊢ π / (a + b) * (√π / √(a + b)) * (2 * π / (a * b / (a + b)) * y) = π / a * (√π / √a) * (π / b * (√π / √b)) * (2 / (√π * (√(a + b) / (√a * √b))) * y) -/ field_simp
end
end BH
end

/-! ## Ineq -/
set_option autoImplicit false
set_option maxHeartbeats 800000
noncomputable section
namespace BH
open MeasureTheory Finset Real
open scoped RealInnerProductSpace Nat
open scoped SchwartzMap LineDeriv FourierTransform
section
variable {α β : Type*} [MeasurableSpace α] [MeasurableSpace β] {f g : α → ℝ}
lemma Bdd.mul : Bdd f → Bdd g → Bdd fun x => f x * g x
  | ⟨m, C, c, h⟩, ⟨m', C', c', h'⟩ => ⟨m.mul m', C*C', by positivity, fun z => by rw [abs_mul]; exact mul_le_mul (h z) (h' z) (abs_nonneg _) c⟩
lemma Bdd.add : Bdd f → Bdd g → Bdd fun x => f x + g x
  | ⟨m, C, c, h⟩, ⟨m', C', c', h'⟩ => ⟨m.add m', C+C', by positivity, fun z => by linarith [abs_add_le (f z) (g z), h z, h' z]⟩
lemma Bdd.const (c : ℝ) : Bdd fun _ : α => c := ⟨measurable_const, |c|, abs_nonneg _, fun _ => le_rfl⟩
lemma Bdd.subc (h : Bdd f) (c : ℝ) : Bdd fun x => f x - c := h.add (.const (-c))
lemma Bdd.i {μ : Measure α} [IsFiniteMeasure μ] : Bdd f → Integrable f μ | ⟨m, C, c, h⟩ => (integrable_const C).mono' m.aestronglyMeasurable (ae_of_all _ h)
variable {μ : Measure α} {ν : Measure β} [IsProbabilityMeasure μ] [IsProbabilityMeasure ν]
lemma Bdd.marg (ν : Measure β) [IsProbabilityMeasure ν] {F : α × β → ℝ} : Bdd F → Bdd fun x => ∫ y, F (x,y) ∂ν
  | ⟨m, C, c, h⟩ => ⟨m.stronglyMeasurable.integral_prod_right'.measurable, C, c, fun x => by
    --> ⊢ |(fun x => ∫ (y : β), F (x, y) ∂ν) x| ≤ C
    simpa using norm_integral_le_of_norm_le_const (μ := ν) (f := fun y => F (x,y)) (ae_of_all _ fun y => h _)⟩
lemma Bdd.sq (hf : Bdd f) (hg : Bdd g) : 2 * ∫ x, f x * g x ∂μ ≤ ∫ x, f x * f x ∂μ + ∫ x, g x * g x ∂μ := by
  rw [← integral_const_mul, ← integral_add (hf.mul hf).i (hg.mul hg).i]
  --> ⊢ ∫ (a : α), 2 * (f a * g a) ∂μ ≤ ∫ (a : α), f a * f a + g a * g a ∂μ
  exact integral_mono ((hf.mul hg).i.const_mul _) ((hf.mul hf).add (hg.mul hg)).i fun x => by nlinarith [sq_nonneg (f x - g x)]
lemma Bdd.var (hf : Bdd f) (c : ℝ) : ∫ x, (f x + c) * (f x + c) ∂μ = ∫ x, f x * f x ∂μ + 2*c*∫ x, f x ∂μ + c*c := by
  simp only [show ∀ x, (f x + c) * (f x + c) = f x * f x + 2*c*f x + c*c from fun x => by ring]
  --> ⊢ ∫ (x : α), f x * f x + 2 * c * f x + c * c ∂μ = ∫ (x : α), f x * f x ∂μ + 2 * c * ∫ (x : α), f x ∂μ + c * c
  rw [integral_add ((hf.mul hf).add ((Bdd.const _).mul hf)).i (integrable_const _), integral_add (hf.mul hf).i (hf.i.const_mul _), integral_const_mul]; /-> ⊢ ∫ (a : α), f a * f a ∂μ + 2 * c * ∫ (a : α), f a ∂μ + ∫ (a : α), c * c ∂μ = … -/ simp
def Poi (μ : Measure α) (f h : α → ℝ) := ∫ x, f x * f x ∂μ ≤ (∫ x, f x ∂μ) * (∫ x, f x ∂μ) + ∫ x, h x ∂μ
lemma Poi.prod {F H K : α × β → ℝ} (hF : Bdd F) (hH : Bdd H) (hK : Bdd K) (h1 : ∀ y, Poi μ (fun x => F (x,y)) fun x => H (x,y))
    (h2 : ∀ x, Poi ν (fun y => F (x,y)) fun y => K (x,y)) : Poi (μ.prod ν) F fun p => H p + K p := by
  have ha : Bdd fun y => ∫ x, F (x,y) ∂μ := (hF.comp measurable_swap).marg μ
  have hb := hF.marg ν
  --> hb : Bdd fun x => ∫ (y : β), F (x, y) ∂ν
  have i1 := integral_mono (μ := ν) (hF.mul hF).i.integral_prod_right ((ha.mul ha).i.add hH.i.integral_prod_right) h1
  --> i1 : ∫ (x : β), ∫ (x_1 : α), F (x_1, x) * F (x_1, x) ∂μ ∂ν ≤ ∫ (x : β), ((fun x => (∫ (x_1 : α), F (x_1, x) ∂μ) * ∫ (x_1 : α), F (x_1, x) ∂μ) + fun y => ∫ (x : α), H (x, y) ∂μ) x ∂ν
  have i2 := integral_mono (μ := μ) (hF.mul hF).i.integral_prod_left ((hb.mul hb).i.add hK.i.integral_prod_left) h2
  --> i2 : ∫ (x : α), ∫ (y : β), F (x, y) * F (x, y) ∂ν ∂μ ≤ ∫ (x : α), ((fun x => (∫ (y : β), F (x, y) ∂ν) * ∫ (y : β), F (x, y) ∂ν) + fun x => ∫ (y : β), K (x, y) ∂ν) x ∂μ
  rw [integral_add' (ha.mul ha).i hH.i.integral_prod_right, ← integral_prod_symm _ hH.i, ← integral_prod_symm _ (hF.mul hF).i] at i1
  --> i1 : ∫ (z : α × β), F z * F z ∂μ.prod ν ≤ ∫ (a : β), (∫ (x : α), F (x, a) ∂μ) * ∫ (x : α), F (x, a) ∂μ ∂ν + ∫ (z : α × β), H z ∂μ.prod ν
  rw [integral_add' (hb.mul hb).i hK.i.integral_prod_left, ← integral_prod _ hK.i, ← integral_prod _ (hF.mul hF).i] at i2
  --> i2 : ∫ (z : α × β), F z * F z ∂μ.prod ν ≤ ∫ (a : α), (∫ (y : β), F (a, y) ∂ν) * ∫ (y : β), F (a, y) ∂ν ∂μ + ∫ (z : α × β), K z ∂μ.prod ν
  rw [Poi, integral_add hH.i hK.i]
  --> ⊢ ∫ (x : α × β), F x * F x ∂μ.prod ν ≤ (∫ (x : α × β), F x ∂μ.prod ν) * ∫ (x : α × β), F x ∂μ.prod ν + (∫ (a : α × β), H a ∂μ.prod ν + ∫ (a : α × β), K a ∂μ.prod ν)
  have m1 := integral_prod (μ := μ) (ν := ν) _ hF.i
  --> m1 : ∫ (z : α × β), F z ∂μ.prod ν = ∫ (x : α), ∫ (y : β), F (x, y) ∂ν ∂μ
  have m2 := integral_prod_symm (μ := μ) (ν := ν) _ hF.i
  --> m2 : ∫ (z : α × β), F z ∂μ.prod ν = ∫ (y : β), ∫ (x : α), F (x, y) ∂μ ∂ν
  generalize ∫ p, F p ∂μ.prod ν = m at *
  --> m : ℝ;  m1 : m = ∫ (x : α), ∫ (y : β), F (x, y) ∂ν ∂μ;  m2 : m = ∫ (y : β), ∫ (x : α), F (x, y) ∂μ ∂ν
  --> ⊢ ∫ (x : α × β), F x * F x ∂μ.prod ν ≤ m * m + (∫ (a : α × β), H a ∂μ.prod ν + ∫ (a : α × β), K a ∂μ.prod ν)
  have hc := ha.add (.const (-m))
  --> hc : Bdd fun x => ∫ (x_1 : α), F (x_1, x) ∂μ + -m
  have c0 : ∫ y, (∫ x, F (x,y) ∂μ + -m) ∂ν = 0 := by rw [integral_add ha.i (by simp)]; /-> ⊢ ∫ (a : β), ∫ (x : α), F (x, a) ∂μ ∂ν + ∫ (a : β), -m ∂ν = 0 -/ simp [m2]
  have hc' := hc.comp (measurable_snd (α := α))
  --> hc' : Bdd fun x => ∫ (x_1 : α), F (x_1, x.2) ∂μ + -m
  have hb' := hb.comp (measurable_fst (β := β))
  --> hb' : Bdd fun x => ∫ (y : β), F (x.1, y) ∂ν
  have i3 := hF.sq (μ := μ.prod ν) (hc'.add hb')
  --> i3 : 2 * ∫ (x : α × β), F x * (∫ (x_1 : α), F (x_1, x.2) ∂μ + -m + ∫ (y : β), F (x.1, y) ∂ν) ∂μ.prod ν ≤ ∫ (x : α × β), F x * F x ∂μ.prod ν + ∫ (x : α × β), (∫ (x_1 : α), F (x_1, x.2) ∂μ + -m + ∫ (y : β), F (x.1, y) ∂ν) * (∫ (x_1 : α), F (x_1, x.2) ∂μ + -m + ∫ (y : β), F (x.1, y) ∂ν) ∂μ.prod ν
  rw [integral_prod _ ((hc'.add hb').mul (hc'.add hb')).i] at i3
  --> i3 : … ≤ ∫ (x : α × β), F x * F x ∂μ.prod ν + ∫ (x : α), ∫ (y : β), (∫ (x_1 : α), F (x_1, (x, y).2) ∂μ + -m + ∫ (y_1 : β), F ((x, y).1, y_1) ∂ν) * (∫ (x_1 : α), F (x_1, (x, y).2) ∂μ + -m + ∫ (y_1 : β), F ((x, y).1, y_1) ∂ν) ∂ν ∂μ
  simp only [hc.var, c0, ha.var, ← m2, mul_zero, add_zero] at i3
  --> i3 : … ≤ ∫ (x : α × β), F x * F x ∂μ.prod ν + ∫ (x : α), ∫ (x : β), (∫ (x_1 : α), F (x_1, x) ∂μ) * ∫ (x_1 : α), F (x_1, x) ∂μ ∂ν + 2 * -m * m + -m * -m + (∫ (y : β), F (x, y) ∂ν) * ∫ (y : β), F (x, y) ∂ν ∂μ
  rw [integral_add (by simp) (hb.mul hb).i] at i3
  --> i3 : … ≤ ∫ (x : α × β), F x * F x ∂μ.prod ν + (∫ (a : α), … ∂μ + ∫ (a : α), (∫ (y : β), F (a, y) ∂ν) * ∫ (y : β), F (a, y) ∂ν ∂μ)
  simp only [mul_add (F _) (_ + _)] at i3
  --> i3 : 2 * ∫ (x : α × β), F x * (∫ (x_1 : α), F (x_1, x.2) ∂μ + -m) + F x * ∫ (y : β), F (x.1, y) ∂ν ∂μ.prod ν ≤ …
  rw [integral_add (hF.mul hc').i (hF.mul hb').i, integral_prod _ (hF.mul hb').i, integral_prod_symm _ (hF.mul hc').i] at i3
  --> i3 : 2 * (∫ (y : β), ∫ (x : α), F (x, y) * (∫ (x_1 : α), F (x_1, (x, y).2) ∂μ + -m) ∂μ ∂ν + ∫ (x : α), ∫ (y : β), F (x, y) * ∫ (y_1 : β), F ((x, y).1, y_1) ∂ν ∂ν ∂μ) ≤ …
  simp only [integral_mul_const] at i3
  --> i3 : 2 * (∫ (y : β), (∫ (x : α), F (x, y) ∂μ) * (∫ (x : α), F (x, y) ∂μ + -m) ∂ν + ∫ (x : α), (∫ (y : β), F (x, y) ∂ν) * ∫ (y : β), F (x, y) ∂ν ∂μ) ≤ …
  simp only [mul_add] at i3
  --> i3 : 2 * ∫ (y : β), (∫ (x : α), F (x, y) ∂μ) * ∫ (x : α), F (x, y) ∂μ + (∫ (x : α), F (x, y) ∂μ) * -m ∂ν + 2 * … ≤ …
  rw [integral_add (ha.mul ha).i (ha.i.mul_const _), integral_mul_const, ← m2] at i3
  --> i3 : 2 * (∫ (a : β), (∫ (x : α), F (x, a) ∂μ) * ∫ (x : α), F (x, a) ∂μ ∂ν + m * -m) + … ≤ …
  simp at i3; /-> i3 : 2 * (… + -(m * m)) + … ≤ ∫ (x : α × β), F x * F x ∂μ.prod ν + (∫ (a : β), (∫ (x : α), F (x, a) ∂μ) * ∫ (x : α), F (x, a) ∂μ ∂ν + -(2 * m * m) + m * m + …) -/ linarith
end
def gam (a : ℝ) : Measure ℝ := volume.withDensity fun x => ENNReal.ofReal ((√(π/a))⁻¹ * rexp (-a*x^2))
lemma wd_int {α : Type*} [MeasurableSpace α] {μ : Measure α} {w : α → ℝ} (m : Measurable w) (h : ∀ x, 0 ≤ w x) (f : α → ℝ) :
    ∫ x, f x ∂(μ.withDensity fun x => ENNReal.ofReal (w x)) = ∫ x, w x * f x ∂μ := by
  rw [integral_withDensity_eq_integral_toReal_smul m.ennreal_ofReal (by simp)]; simp [h]
lemma gam_int (a : ℝ) (f : ℝ → ℝ) : ∫ x, f x ∂gam a = (√(π/a))⁻¹ * ∫ x, f x * rexp (-a*x^2) := by
  rw [gam, wd_int (by fun_prop) (fun _ => by positivity), ← integral_const_mul]; congr 1; ext; /-> ⊢ (√(π / a))⁻¹ * rexp (-a * x✝ ^ 2) * f x✝ = (√(π / a))⁻¹ * (f x✝ * rexp (-a * x✝ ^ 2)) -/ ring
lemma gam_prob {a : ℝ} (h : 0 < a) : IsProbabilityMeasure (gam a) := by
  have := gam_int a fun _ => 1
  --> this : ∫ (x : ℝ), 1 ∂gam a = (√(π / a))⁻¹ * ∫ (x : ℝ), 1 * rexp (-a * x ^ 2)
  simp only [one_mul, integral_gaussian] at this
  --> this : ∫ (x : ℝ), 1 ∂gam a = (√(π / a))⁻¹ * √(π / a)
  rw [inv_mul_cancel₀ (by positivity)] at this
  --> this : ∫ (x : ℝ), 1 ∂gam a = 1
  exact ⟨by simpa [Measure.real, ENNReal.toReal_eq_one_iff] using this⟩
lemma poi1 {a : ℝ} (h : 0 < a) {f d : ℝ → ℝ} (hf : Bdd f) (hd : Bdd d) (c : Continuous d) (D : ∀ x, HasDerivAt f (d x) x) :
    Poi (gam a) f fun x => 1/(2*a) * (d x * d x) := by
  have := gam_prob h
  --> this : IsProbabilityMeasure (gam a)
  obtain ⟨F, hF⟩ : ∃ F : ℝ → ℝ, F = fun x => ∫ t in 0..x, d t * d t := ⟨_, rfl⟩
  have DF (x) : HasDerivAt F (d x * d x) x := hF ▸ ((c.mul c).integral_hasStrictDerivAt 0 x).hasDerivAt
  have F0 : F 0 = 0 := by simp [hF]
  have key (x) : (f x + -f 0) * (f x + -f 0) ≤ F x * x := by
    by_cases hx : x = 0
    --> hx : x = 0
    · simp [hx]
    --> hx : ¬x = 0
    obtain ⟨k, hk⟩ : ∃ k, f x = f 0 + k*x := ⟨(f x - f 0)/x, by field_simp; /-> ⊢ f x = f 0 + (f x - f 0) -/ ring⟩
    have mo : Monotone fun x => F x - 2*k*f x + k^2*x := monotone_of_hasDerivAt_nonneg (fun x => ((DF x).sub ((D x).const_mul _)).add ((hasDerivAt_id' x).const_mul _))
      fun x => by simp only [Pi.zero_apply]; /-> hx : ¬x✝ = 0;  hk : f x✝ = f 0 + k * x✝  ⊢ 0 ≤ d x * d x - 2 * k * d x + k ^ 2 * 1 -/ nlinarith [sq_nonneg (d x - k)]
    rcases le_total 0 x with l | l <;> have := mo l <;> simp only [hk, F0] at this ⊢ <;> nlinarith
  have ig := integrable_exp_neg_mul_sq h
  --> ig : Integrable (fun x => rexp (-a * x ^ 2)) volume
  have I : Integrable fun x => F x * x * rexp (-a*x^2) := by
    obtain ⟨_, C, _, b⟩ := hd.mul hd
    --> left✝¹ : Measurable fun x => d x * d x;  C : ℝ;  left✝ : 0 ≤ C
    --> b : ∀ (z : ℝ), |(fun x => d x * d x) z| ≤ C
    have cF : Continuous F := continuous_iff_continuousAt.2 fun x => (DF x).continuousAt
    refine ((integrable_rpow_mul_exp_neg_mul_sq h (s := 2) (by norm_num)).const_mul C).mono' (by fun_prop) (ae_of_all _ fun x => ?_)
    --> x : ℝ  ⊢ ‖F x * x * rexp (-a * x ^ 2)‖ ≤ C * (x ^ 2 * rexp (-a * x ^ 2))
    have : ‖F x‖ ≤ C * |x-0| := hF ▸ intervalIntegral.norm_integral_le_of_norm_le_const fun t _ => b t
    rw [norm_mul, norm_mul]; grw [this]; /-> ⊢ C * |x - 0| * ‖x‖ * ‖rexp (-a * x ^ 2)‖ ≤ C * (x ^ 2 * rexp (-a * x ^ 2)) -/ simp [mul_assoc, ← abs_mul_abs_self x, pow_two, -abs_mul_abs_self]
  have P := integral_mul_deriv_eq_deriv_mul_of_integrable (u := F) (v := fun x => rexp (-a*x^2)) (v' := fun x => -2*a*(x*rexp (-a*x^2))) (fun x _ => DF x)
    (fun x _ => (((hasDerivAt_pow 2 x).const_mul (-a)).exp).congr_deriv (by simp; /-> x : ℝ;  x✝ : x ∈ tsupport F  ⊢ rexp (-(a * x ^ 2)) * (a * (2 * x)) = 2 * a * (x * rexp (-(a * x ^ 2))) -/ ring))
    ((I.const_mul (-2*a)).congr (ae_of_all _ fun x => by simp; ring)) ((hd.mul hd).int ig) (by
      --> ⊢ Integrable (F * fun x => rexp (-a * x ^ 2)) volume
      obtain ⟨_, C, _, b⟩ := hd.mul hd
      --> left✝¹ : Measurable fun x => d x * d x;  C : ℝ;  left✝ : 0 ≤ C
      --> b : ∀ (z : ℝ), |(fun x => d x * d x) z| ≤ C
      have cF : Continuous F := continuous_iff_continuousAt.2 fun x => (DF x).continuousAt
      refine ((integrable_mul_exp_neg_mul_sq h).norm.const_mul C).mono' (by fun_prop) (ae_of_all _ fun x => ?_)
      --> x : ℝ  ⊢ ‖(F * fun x => rexp (-a * x ^ 2)) x‖ ≤ C * ‖x * rexp (-a * x ^ 2)‖
      have : ‖F x‖ ≤ C * |x-0| := hF ▸ intervalIntegral.norm_integral_le_of_norm_le_const fun t _ => b t
      rw [Pi.mul_apply, norm_mul, norm_mul]; grw [this]; /-> ⊢ C * |x - 0| * ‖rexp (-a * x ^ 2)‖ ≤ C * (‖x‖ * ‖rexp (-a * x ^ 2)‖) -/ simp [mul_assoc])
  --> P : ∫ (x : ℝ), F x * (-2 * a * (x * rexp (-a * x ^ 2))) = -∫ (x : ℝ), d x * d x * rexp (-a * x ^ 2)
  simp only [show ∀ x, F x * (-2*a*(x*rexp (-a*x^2))) = -2*a*(F x * x * rexp (-a*x^2)) from fun x => by ring, integral_const_mul] at P
  --> P : -2 * a * ∫ (a_1 : ℝ), F a_1 * a_1 * rexp (-a * a_1 ^ 2) = -∫ (x : ℝ), d x * d x * rexp (-a * x ^ 2)
  have hu := hf.add (.const (-f 0))
  --> hu : Bdd fun x => f x + -f 0
  have : ∫ x, (f x + -f 0) * (f x + -f 0) ∂gam a ≤ 1/(2*a) * ∫ x, d x * d x ∂gam a := by
    rw [gam_int, gam_int, mul_left_comm]
    --> ⊢ (√(π / a))⁻¹ * ∫ (x : ℝ), (f x + -f 0) * (f x + -f 0) * rexp (-a * x ^ 2) ≤ (√(π / a))⁻¹ * (1 / (2 * a) * ∫ (x : ℝ), d x * d x * rexp (-a * x ^ 2))
    refine mul_le_mul_of_nonneg_left ((integral_mono ((hu.mul hu).int ig) I fun x => mul_le_mul_of_nonneg_right (key x) (exp_pos _).le).trans_eq ?_) (by positivity)
    --> ⊢ ∫ (x : ℝ), F x * x * rexp (-a * x ^ 2) = 1 / (2 * a) * ∫ (x : ℝ), d x * d x * rexp (-a * x ^ 2)
    rw [one_div, eq_inv_mul_iff_mul_eq₀ (by positivity)]; /-> ⊢ 2 * a * ∫ (x : ℝ), F x * x * rexp (-a * x ^ 2) = ∫ (x : ℝ), d x * d x * rexp (-a * x ^ 2) -/ linarith
  rw [hf.var] at this
  --> this : ∫ (x : ℝ), f x * f x ∂gam a + 2 * -f 0 * ∫ (x : ℝ), f x ∂gam a + -f 0 * -f 0 ≤ …
  rw [Poi, integral_const_mul]; /-> ⊢ ∫ (x : ℝ), f x * f x ∂gam a ≤ (∫ (x : ℝ), f x ∂gam a) * ∫ (x : ℝ), f x ∂gam a + 1 / (2 * a) * ∫ (a : ℝ), d a * d a ∂gam a -/ nlinarith [sq_nonneg (∫ x, f x ∂gam a - f 0)]
lemma bddS (f : S) : Bdd f := ⟨f.continuous.measurable, _, apply_nonneg _ _, f.norm_le_seminorm ℝ⟩
lemma poinc {a : ℝ} (h : 0 < a) (A : Space) (f : S) :
    ∫ x, gf a A x * (f x * f x) ≤ ip (G a A) f ^ 2 / vol a + ∫ x, gf a A x * (1/(2*a) * ∑ k, Dv k f x * Dv k f x) := by
  have := gam_prob h
  --> this : IsProbabilityMeasure (gam a)
  let e (p : ℝ × ℝ × ℝ) : Space := A + p.1 • ek 0 + p.2.1 • ek 1 + p.2.2 • ek 2
  have me : Measurable e := by fun_prop
  have b (f : S) := (bddS f).comp me
  --> b : ∀ (f : S), Bdd fun x => f (e x)
  have b2 (k) := (Bdd.const (1/(2*a))).mul ((b (Dv k f)).mul (b (Dv k f)))
  --> b2 : ∀ (k : Fin 3), Bdd fun x => 1 / (2 * a) * (((Dv k) f) (e x) * ((Dv k) f) (e x))
  have l (k) (c : ℝ → Space) (hc : ∀ t, HasDerivAt c (ek k) t) : Poi (gam a) (fun t => f (c t)) fun t => 1/(2*a) * (Dv k f (c t) * Dv k f (c t)) :=
    have cc : Continuous c := continuous_iff_continuousAt.2 fun x => (hc x).continuousAt
    poi1 h ((bddS _).comp cc.measurable) ((bddS _).comp cc.measurable) ((Dv k f).continuous.comp cc) fun t => f.differentiableAt.hasFDerivAt.comp_hasDerivAt t (hc t)
  have s (k) (t : ℝ) : HasDerivAt (fun t : ℝ => t • ek k) (ek k) t := by simpa using (hasDerivAt_id t).smul_const (ek k)
  have P := Poi.prod (μ := gam a) (ν := (gam a).prod (gam a)) (b f) (b2 0) ((b2 1).add (b2 2))
    (fun y => l 0 (fun t => e (t,y)) fun t => (((s 0 t).const_add A).add_const (y.1 • ek 1)).add_const (y.2 • ek 2))
    fun x => Poi.prod ((b f).comp (measurable_prodMk_left (x := x)) :) ((b2 1).comp (measurable_prodMk_left (x := x)) :) ((b2 2).comp (measurable_prodMk_left (x := x)) :)
      (fun y => l 1 (fun t => e (x,t,y)) fun t => ((s 1 t).const_add (A + x • ek 0)).add_const (y • ek 2)) (fun y => l 2 (fun t => e (x,y,t)) fun t => (s 2 t).const_add (A + x • ek 0 + y • ek 1))
  --> P : Poi ((gam a).prod ((gam a).prod (gam a))) (fun x => f (e x)) fun p => 1 / (2 * a) * (((Dv 0) f) (e p) * ((Dv 0) f) (e p)) + (1 / (2 * a) * (((Dv 1) f) (e p) * ((Dv 1) f) (e p)) + 1 / (2 * a) * (((Dv 2) f) (e p) * ((Dv 2) f) (e p)))
  have tr (F : Space → ℝ) : ∫ p, F (e p) ∂(gam a).prod ((gam a).prod (gam a)) = (vol a)⁻¹ * ∫ x, gf a A x * F x := by
    have T (F : Space → ℝ) : ∫ p, F (e p) = ∫ x, F x := by
      rw [← integral_add_left_eq_self F A, ← (EuclideanSpace.volume_preserving_symm_measurableEquiv_toLp (Fin 3)).symm.integral_comp',
        ← (volume_preserving_piFinSuccAbove (fun _ : Fin 3 => ℝ) 0).symm.integral_comp',
        ← MeasurePreserving.integral_comp' (f := (MeasurableEquiv.refl ℝ).prodCongr (MeasurableEquiv.finTwoArrow (α := ℝ)).symm) (μ := volume) (ν := volume) (by exact (MeasurePreserving.id (volume : Measure ℝ)).prod (volume_preserving_finTwoArrow ℝ).symm)]
      --> ⊢ ∫ (p : ℝ × ℝ × ℝ), F (e p) = ∫ (x : ℝ × ℝ × ℝ), F (A + (MeasurableEquiv.toLp 2 (Fin 3 → ℝ)).symm.symm ((MeasurableEquiv.piFinSuccAbove (fun x => ℝ) 0).symm (((MeasurableEquiv.refl ℝ).prodCongr MeasurableEquiv.finTwoArrow.symm) x)))
      congr 1; ext p; congr 1; ext i; /-> p : ℝ × ℝ × ℝ;  i : Fin 3  ⊢ (e p).ofLp i = (A + … (… (… p))).ofLp i -/ fin_cases i <;> simp [e, ek] <;> rfl
    rw [← T, ← integral_const_mul, gam, prod_withDensity (by fun_prop) (by fun_prop), prod_withDensity (by fun_prop) (by fun_prop)]
    --> ⊢ (∫ (p : ℝ × ℝ × ℝ), F (e p) ∂(volume.prod (volume.prod volume)).withDensity fun z => ENNReal.ofReal ((√(π / a))⁻¹ * rexp (-a * z.1 ^ 2)) * (ENNReal.ofReal ((√(π / a))⁻¹ * rexp (-a * z.2.1 ^ 2)) * ENNReal.ofReal ((√(π / a))⁻¹ * rexp (-a * z.2.2 ^ 2)))) = ∫ (a_1 : ℝ × ℝ × ℝ), (vol a)⁻¹ * (gf a A (e a_1) * F (e a_1))
    simp (disch := positivity) only [← ENNReal.ofReal_mul]
    --> ⊢ (∫ (p : ℝ × ℝ × ℝ), F (e p) ∂… fun z => ENNReal.ofReal ((√(π / a))⁻¹ * rexp (-a * z.1 ^ 2) * ((√(π / a))⁻¹ * rexp (-a * z.2.1 ^ 2) * …))) = …
    rw [wd_int (by fun_prop) (fun _ => by positivity)]; congr 1; ext p
    --> p : ℝ × ℝ × ℝ
    --> ⊢ (√(π / a))⁻¹ * rexp (-a * p.1 ^ 2) * ((√(π / a))⁻¹ * rexp (-a * p.2.1 ^ 2) * ((√(π / a))⁻¹ * rexp (-a * p.2.2 ^ 2))) * F (e p) = (vol a)⁻¹ * (gf a A (e p) * F (e p))
    have : gf a A (e p) = rexp (-a*p.1^2) * rexp (-a*p.2.1^2) * rexp (-a*p.2.2^2) := by
      simp only [gf, ← exp_add, nsq]; congr 1; simp [e, ek]; /-> ⊢ -(a * (p.1 ^ 2 + p.2.1 ^ 2 + p.2.2 ^ 2)) = -(a * p.1 ^ 2) + -(a * p.2.1 ^ 2) + -(a * p.2.2 ^ 2) -/ ring
    rw [this, show vol a = √(π/a)^3 by rw [pow_succ, sq_sqrt (by positivity), vol]]; /-> ⊢ … = (√(π / a) ^ 3)⁻¹ * (rexp (-a * p.1 ^ 2) * rexp (-a * p.2.1 ^ 2) * rexp (-a * p.2.2 ^ 2) * F (e p)) -/ ring
  have t3 := tr fun x => 1/(2*a) * ∑ k, Dv k f x * Dv k f x
  --> t3 : ∫ (p : ℝ × ℝ × ℝ), 1 / (2 * a) * ∑ k, ((Dv k) f) (e p) * ((Dv k) f) (e p) ∂(gam a).prod ((gam a).prod (gam a)) = (vol a)⁻¹ * ∫ (x : Space), gf a A x * (1 / (2 * a) * ∑ k, ((Dv k) f) x * ((Dv k) f) x)
  conv_lhs at t3 => simp only [Fin.sum_univ_three, mul_add, add_assoc]
  --> t3 : ∫ (p : ℝ × ℝ × ℝ), 1 / (2 * a) * (((Dv 0) f) (e p) * ((Dv 0) f) (e p)) + (1 / (2 * a) * (((Dv 1) f) (e p) * ((Dv 1) f) (e p)) + 1 / (2 * a) * (((Dv 2) f) (e p) * ((Dv 2) f) (e p))) ∂(gam a).prod ((gam a).prod (gam a)) = …
  rw [Poi, tr f, tr fun x => f x * f x, t3] at P
  --> P : (vol a)⁻¹ * ∫ (x : Space), gf a A x * (f x * f x) ≤ ((vol a)⁻¹ * ∫ (x : Space), gf a A x * f x) * ((vol a)⁻¹ * ∫ (x : Space), gf a A x * f x) + (vol a)⁻¹ * ∫ (x : Space), gf a A x * (1 / (2 * a) * ∑ k, ((Dv k) f) x * ((Dv k) f) x)
  rw [← (ip_int _ _).2]; simp only [G_ap h]
  --> ⊢ … ≤ (∫ (x : Space), gf a A x * f x) ^ 2 / vol a + …
  exact le_of_mul_le_mul_left (P.trans_eq (by ring)) (inv_pos.2 (vol_pos h))

lemma hardy0 (A : Space) (f : S) {e : ℝ} (he : 0 < e) : Integrable (fun x => (‖x-A‖^2+e^2)⁻¹ * (f x * f x)) ∧ ∫ x, (‖x-A‖^2+e^2)⁻¹ * (f x * f x) ≤ 8 * Tk f f := by
  have p (x : Space) : 0 < ‖x-A‖^2+e^2 := by positivity
  have t : (fun x : Space => (‖x-A‖^2+e^2)⁻¹).HasTemperateGrowth := by
    have := (Function.HasTemperateGrowth.const (e⁻¹^2)).mul ((Function.hasTemperateGrowth_one_add_norm_sq_rpow Space (-1)).comp (f := fun x : Space => e⁻¹ • (x-A)) (by fun_prop))
    --> this : Function.HasTemperateGrowth ((fun x => e⁻¹ ^ 2) * (fun x => (1 + ‖x‖ ^ 2) ^ (-1)) ∘ fun x => e⁻¹ • (x - A))
    refine (congrArg Function.HasTemperateGrowth ?_).mpr this; ext x; simp [rpow_neg_one, norm_smul, mul_pow]; field_simp; /-> x : Space  ⊢ e ^ 2 + ‖x - A‖ ^ 2 = ‖x - A‖ ^ 2 + e ^ 2 -/ ring
  have I : Integrable fun x => (‖x-A‖^2+e^2)⁻¹ * (f x * f x) := (SchwartzMap.smulLeftCLM ℝ (fun x : Space => (‖x-A‖^2+e^2)⁻¹) (mulS f f)).integrable.congr (ae_of_all _ fun x => by simp [SchwartzMap.smulLeftCLM_apply_apply t])
  refine ⟨I, ?_⟩
  --> ⊢ ∫ (x : Space), (‖x - A‖ ^ 2 + e ^ 2)⁻¹ * (f x * f x) ≤ 8 * (Tk f) f
  have this (k : Fin 3) : ∃ g : S, ∀ x, g x = (x k - A k) * (‖x-A‖^2+e^2)⁻¹ * (f x * f x) := by
    have t2 : (fun x : Space => (x k - A k) * (‖x-A‖^2+e^2)⁻¹).HasTemperateGrowth := ((EuclideanSpace.proj k : Space →L[ℝ] ℝ).hasTemperateGrowth.sub (.const _)).mul t
    exact ⟨_, fun x => (SchwartzMap.smulLeftCLM_apply_apply t2 (mulS f f) x).trans (by simp)⟩
  choose g hg using this
  --> g : Fin 3 → S
  --> hg : ∀ (k : Fin 3) (x : Space), (g k) x = (x.ofLp k - A.ofLp k) * (‖x - A‖ ^ 2 + e ^ 2)⁻¹ * (f x * f x)
  have z (k) : HasInt (Dv k (g k)) 0 := ⟨(Dv k (g k)).integrable, by
    --> k : Fin 3  ⊢ ∫ (x : Space), ((Dv k) (g k)) x = 0
    simpa [Dv_ap] using integral_mul_fderiv_eq_neg_fderiv_mul_of_integrable (μ := volume) (f := fun _ : Space => (1:ℝ)) (g := g k) (v := ek k) (by simp) (by simp only [one_mul]; exact (Dv k (g k)).integrable) (by simpa using (g k).integrable) (by simp) fun _ _ => (g k).differentiableAt⟩
  refine ((HasInt.of I).le (((Tk_int f f).mul 8).add ((HasInt.sum univ fun k _ => z k).mul 2)) fun x => ?_).trans_eq (by simp)
  --> x : Space  ⊢ … ≤ 8 * (1 / 2 * ∑ k, ((Dv k) f) x * ((Dv k) f) x) + 2 * ∑ i, ((Dv i) (g i)) x
  have D (k) : Dv k (g k) x = ((‖x-A‖^2+e^2)⁻¹ - 2*(x k - A k)^2*(‖x-A‖^2+e^2)⁻¹^2) * f x^2 + 2*(x k - A k)*(‖x-A‖^2+e^2)⁻¹*f x*Dv k f x := by
    have := Dv_line k (g k) x
    --> this : HasDerivAt (fun t => (g k) (x + t • ek k)) (((Dv k) (g k)) x) 0
    simp only [hg] at this
    --> this : HasDerivAt (fun t => ((x + t • ek k).ofLp k - A.ofLp k) * (‖x + t • ek k - A‖ ^ 2 + e ^ 2)⁻¹ * (f (x + t • ek k) * f (x + t • ek k))) (((Dv k) (g k)) x) 0
    rw [this.unique (((co_line k x A).mul (((nsq_line k x A).add_const (e^2)).inv (p _).ne')).mul ((Dv_line k f x).mul (Dv_line k f x)))]; simp; field_simp; /-> ⊢ f x * ((‖x - A‖ ^ 2 + e ^ 2 + -((x.ofLp k - A.ofLp k) ^ 2 * 2)) * f x + (‖x - A‖ ^ 2 + e ^ 2) * (x.ofLp k - A.ofLp k) * ((Dv k) f) x * (1 + 1)) = f x * (f x * (‖x - A‖ ^ 2 + e ^ 2 - (x.ofLp k - A.ofLp k) ^ 2 * 2) + (‖x - A‖ ^ 2 + e ^ 2) * (x.ofLp k - A.ofLp k) * 2 * ((Dv k) f) x) -/ ring
  simp only [D, Fin.sum_univ_three]
  have q := mul_inv_cancel₀ (p x).ne'
  --> q : (‖x - A‖ ^ 2 + e ^ 2) * (‖x - A‖ ^ 2 + e ^ 2)⁻¹ = 1  ⊢ (long)
  generalize (‖x-A‖^2+e^2)⁻¹ = u at *
  --> u : ℝ
  --> D : ∀ (k : Fin 3), ((Dv k) (g k)) x = (u - 2 * (x.ofLp k - A.ofLp k) ^ 2 * u ^ 2) * f x ^ 2 + 2 * (x.ofLp k - A.ofLp k) * u * f x * ((Dv k) f) x
  --> q : (‖x - A‖ ^ 2 + e ^ 2) * u = 1  ⊢ (long)
  simp only [nsq, PiLp.sub_apply] at q
  --> q : ((x.ofLp 0 - A.ofLp 0) ^ 2 + (x.ofLp 1 - A.ofLp 1) ^ 2 + (x.ofLp 2 - A.ofLp 2) ^ 2 + e ^ 2) * u = 1
  --> ⊢ (long)
  have s (k) := sq_nonneg (2*Dv k f x + (x k - A k)*u*f x)
  --> s : ∀ (k : Fin 3), 0 ≤ (2 * ((Dv k) f) x + (x.ofLp k - A.ofLp k) * u * f x) ^ 2  ⊢ (long)
  linear_combination s 0 + s 1 + s 2 + 5*sq_nonneg (e*u*f x) + 5*u*f x^2*q
lemma admCap (A : Space) {c : ℝ} (hc : 0 < c) : Adm fun x => min (1/‖x-A‖) c :=
  adm_bdd (by fun_prop) c fun x => by rw [abs_of_nonneg (by positivity)]; /-> ⊢ min (1 / ‖x - A‖) c ≤ c -/ exact min_le_right _ _
lemma hardy (A : Space) (f : S) {c : ℝ} (hc : 0 < c) : Cou A f f ≤ Bw (admCap A hc) f f + 2/c * Tk f f := by
  have m (e : ℝ) : AEStronglyMeasurable fun x => (√(‖x-A‖^2+e^2))⁻¹ * (f x * f x) := Measurable.aestronglyMeasurable (by have := f.continuous.measurable; /-> e : ℝ;  this : Measurable ⇑f  ⊢ Measurable fun x => (√(‖x - A‖ ^ 2 + e ^ 2))⁻¹ * (f x * f x) -/ fun_prop)
  have ne : ∀ᵐ x : Space, 0 < ‖x-A‖ := (Measure.ae_ne volume A).mono fun x hx => norm_pos_iff.2 (sub_ne_zero.2 hx)
  have le (e : ℝ) (x) (h : 0 < ‖x-A‖) : (√(‖x-A‖^2+e^2))⁻¹ ≤ 1/‖x-A‖ := by rw [one_div]; /-> ⊢ (√(‖x - A‖ ^ 2 + e ^ 2))⁻¹ ≤ ‖x - A‖⁻¹ -/ exact inv_anti₀ h (le_sqrt_of_sq_le (by nlinarith))
  refine le_of_tendsto (x := nhdsWithin (0:ℝ) (Set.Ioi 0)) (tendsto_integral_filter_of_dominated_convergence (f := fun x => 1/‖x-A‖ * (f x * f x)) _ (.of_forall m) (.of_forall fun e => ne.mono fun x h => ?_) ((admC A).two f f) (ne.mono fun x h => ?_)) (eventually_nhdsWithin_of_forall fun e (he : 0 < e) => ?_)
  --> e : ℝ;  x : Space;  h : 0 < ‖x - A‖
  --> ⊢ ‖(√(‖x - A‖ ^ 2 + e ^ 2))⁻¹ * (f x * f x)‖ ≤ 1 / ‖x - A‖ * (f x * f x)
  · rw [norm_of_nonneg (mul_nonneg (by positivity) (mul_self_nonneg _))]; /-> ⊢ (√(‖x - A‖ ^ 2 + e ^ 2))⁻¹ * (f x * f x) ≤ 1 / ‖x - A‖ * (f x * f x) -/ exact mul_le_mul_of_nonneg_right (le e x h) (mul_self_nonneg _)
  --> x : Space;  h : 0 < ‖x - A‖
  --> ⊢ Filter.Tendsto (fun n => (√(‖x - A‖ ^ 2 + n ^ 2))⁻¹ * (f x * f x)) (nhdsWithin 0 (Set.Ioi 0)) (nhds (1 / ‖x - A‖ * (f x * f x)))
  · have : ContinuousAt (fun e : ℝ => (√(‖x-A‖^2+e^2))⁻¹ * (f x * f x)) 0 := by fun_prop (disch := positivity)
    simpa using this.tendsto.mono_left nhdsWithin_le_nhds
  --> e : ℝ;  he : 0 < e
  --> ⊢ ∫ (a : Space), (√(‖a - A‖ ^ 2 + e ^ 2))⁻¹ * (f a * f a) ≤ ((Bw ⋯) f) f + 2 / c * (Tk f) f
  · obtain ⟨I, b⟩ := hardy0 A f he
    --> I : Integrable (fun x => (‖x - A‖ ^ 2 + e ^ 2)⁻¹ * (f x * f x)) volume
    --> b : ∫ (x : Space), (‖x - A‖ ^ 2 + e ^ 2)⁻¹ * (f x * f x) ≤ 8 * (Tk f) f
    have J := (Bw_int (admCap A hc) f f).add ((HasInt.of I).mul (1/(4*c)))
    --> J : HasInt (fun x => min (1 / ‖x - A‖) c * (f x * f x) + 1 / (4 * c) * ((‖x - A‖ ^ 2 + e ^ 2)⁻¹ * (f x * f x))) (((Bw ⋯) f) f + 1 / (4 * c) * ∫ (x : Space), (‖x - A‖ ^ 2 + e ^ 2)⁻¹ * (f x * f x))
    refine (integral_mono_of_nonneg (ae_of_all _ fun x => mul_nonneg (by positivity) (mul_self_nonneg _)) J.1 (ne.mono fun x h => ?_)).trans ?_
    --> x : Space;  h : 0 < ‖x - A‖
    --> ⊢ (√(‖x - A‖ ^ 2 + e ^ 2))⁻¹ * (f x * f x) ≤ (fun x => min (1 / ‖x - A‖) c * (f x * f x) + 1 / (4 * c) * ((‖x - A‖ ^ 2 + e ^ 2)⁻¹ * (f x * f x))) x
    · have l := le e x h
      --> l : (√(‖x - A‖ ^ 2 + e ^ 2))⁻¹ ≤ 1 / ‖x - A‖
      have q : (‖x-A‖^2+e^2)⁻¹ = (√(‖x-A‖^2+e^2))⁻¹^2 := by rw [inv_pow, sq_sqrt (by positivity)]
      dsimp only; rw [q]
      --> ⊢ … ≤ min (1 / ‖x - A‖) c * (f x * f x) + 1 / (4 * c) * ((√(‖x - A‖ ^ 2 + e ^ 2))⁻¹ ^ 2 * (f x * f x))
      generalize (√(‖x-A‖^2+e^2))⁻¹ = u at *
      --> u : ℝ;  l : u ≤ 1 / ‖x - A‖;  q : (‖x - A‖ ^ 2 + e ^ 2)⁻¹ = u ^ 2
      --> ⊢ u * (f x * f x) ≤ min (1 / ‖x - A‖) c * (f x * f x) + 1 / (4 * c) * (u ^ 2 * (f x * f x))
      have : u - 1/(4*c)*u^2 ≤ min (1/‖x-A‖) c := le_min (by linarith [show 0 ≤ 1/(4*c)*u^2 by positivity]) (by field_simp; /-> ⊢ u * (4 * c - u) ≤ 4 * c ^ 2 -/ nlinarith [sq_nonneg (u-2*c)])
      nlinarith [mul_self_nonneg (f x)]
    --> ⊢ ∫ (a : Space), min (1 / ‖a - A‖) c * (f a * f a) + 1 / (4 * c) * ((‖a - A‖ ^ 2 + e ^ 2)⁻¹ * (f a * f a)) ≤ ((Bw ⋯) f) f + 2 / c * (Tk f) f
    · rw [J.2]; grw [b]; apply le_of_eq; /-> ⊢ ((Bw ⋯) f) f + 1 / (4 * c) * (8 * (Tk f) f) = ((Bw ⋯) f) f + 2 / c * (Tk f) f -/ ring

def FT (f : S) : 𝓢(Space, ℂ) := 𝓕 (SchwartzMap.postcompCLM Complex.ofRealCLM f)
lemma FT_int (f g : S) : HasInt (fun k => (starRingEnd ℂ (FT f k) * FT g k).re) (ip f g) := by
  have I : Integrable fun k => starRingEnd ℂ (FT f k) * FT g k := (FT g).integrable.bdd_mul (Complex.continuous_conj.comp (FT f).continuous).aestronglyMeasurable (ae_of_all _ fun k => by simpa using (FT f).norm_le_seminorm ℝ k)
  refine ⟨I.re, (integral_re I).trans ?_⟩
  --> ⊢ RCLike.re (∫ (x : Space), (starRingEnd ℂ) ((FT f) x) * (FT g) x) = (ip f) g
  have := SchwartzMap.integral_inner_fourier_fourier (SchwartzMap.postcompCLM Complex.ofRealCLM f) (SchwartzMap.postcompCLM Complex.ofRealCLM g)
  --> this : ∫ (ξ : Space), inner ℂ ((𝓕 ((SchwartzMap.postcompCLM Complex.ofRealCLM) f)) ξ) ((𝓕 ((SchwartzMap.postcompCLM Complex.ofRealCLM) g)) ξ) = ∫ (x : Space), inner ℂ (((SchwartzMap.postcompCLM Complex.ofRealCLM) f) x) (((SchwartzMap.postcompCLM Complex.ofRealCLM) g) x)
  simp only [RCLike.inner_apply'] at this
  --> this : ∫ (ξ : Space), (starRingEnd ℂ) … * … ξ = ∫ (x : Space), (starRingEnd ℂ) … * … x
  rw [FT, FT, this, ← (ip_int f g).2]; /-> ⊢ RCLike.re (∫ (x : Space), (starRingEnd ℂ) (((SchwartzMap.postcompCLM Complex.ofRealCLM) f) x) * ((SchwartzMap.postcompCLM Complex.ofRealCLM) g) x) = ∫ (x : Space), (fun x => f x * g x) x -/ simp [← Complex.ofReal_mul, integral_complex_ofReal]
lemma FT_D (j) (f : S) (k) : FT (Dv j f) k = 2*π*Complex.I * (k j * FT f k) := by
  have : SchwartzMap.postcompCLM Complex.ofRealCLM (Dv j f) = ∂_{ek j} (SchwartzMap.postcompCLM Complex.ofRealCLM f) := by
    ext x; /-> x : Space  ⊢ (… ((Dv j) f)) x = (∂_{ek j} …) x -/ exact (congrArg (· (ek j)) (Complex.ofRealCLM.hasFDerivAt.comp x f.differentiableAt.hasFDerivAt).fderiv).symm
  --> this : (SchwartzMap.postcompCLM Complex.ofRealCLM) ((Dv j) f) = ∂_{ek j} ((SchwartzMap.postcompCLM Complex.ofRealCLM) f)
  rw [FT, this, SchwartzMap.fourier_lineDerivOp_eq]
  --> ⊢ ((2 * ↑π * Complex.I) • (SchwartzMap.smulLeftCLM ℂ fun x => ⟪x, ek j⟫) (𝓕 ((SchwartzMap.postcompCLM Complex.ofRealCLM) f))) k = …
  simp [SchwartzMap.smulLeftCLM_apply_apply (Function.hasTemperateGrowth_inner_left (ek j)), FT]
  --> ⊢ ⟪k, ek j⟫ = k.ofLp j ∨ (𝓕 ((SchwartzMap.postcompCLM Complex.ofRealCLM) f)) k = 0
  simp [ek, EuclideanSpace.inner_single_right]
lemma cvol {a : ℝ} (h : 0 < a) : ((π:ℂ)/a)^((Module.finrank ℝ Space : ℂ)/2) = vol a := by
  rw [← vol_eq h, Complex.ofReal_cpow (by positivity)]; /-> ⊢ (↑π / ↑a) ^ (↑(Module.finrank ℝ Space) / 2) = ↑(π / a) ^ ↑(3 / 2) -/ simp
lemma FT_G {a : ℝ} (h : 0 < a) (A k : Space) : FT (G a A) k = vol a * Complex.exp (-(π^2/a)*‖k‖^2 - 2*π*Complex.I*⟪A,k⟫) := by
  rw [FT, SchwartzMap.fourier_coe, Real.fourier_eq', ← integral_add_right_eq_self _ A]
  --> ⊢ ∫ (x : Space), Complex.exp (↑(-2 * π * ⟪x + A, k⟫) * Complex.I) • ((SchwartzMap.postcompCLM Complex.ofRealCLM) (G a A)) (x + A) ∂volume = …
  have := GaussianFourier.integral_cexp_neg_mul_sq_norm_add (b := a) h (-2*π*Complex.I) k
  --> this : ∫ (v : Space), Complex.exp (-↑a * ↑‖v‖ ^ 2 + -2 * ↑π * Complex.I * ↑⟪k, v⟫) = (↑π / ↑a) ^ (↑(Module.finrank ℝ Space) / 2) * Complex.exp ((-2 * ↑π * Complex.I) ^ 2 * ↑‖k‖ ^ 2 / (4 * ↑a))
  rw [cvol h] at this
  --> this : … = ↑(vol a) * …
  trans (∫ v : Space, Complex.exp (-a*‖v‖^2 + -2*π*Complex.I*⟪k,v⟫)) * Complex.exp (- 2*π*Complex.I*⟪A,k⟫)
  --> ⊢ … = (∫ (v : Space), Complex.exp (-↑a * ↑‖v‖ ^ 2 + -2 * ↑π * Complex.I * ↑⟪k, v⟫)) * Complex.exp (-2 * ↑π * Complex.I * ↑⟪A, k⟫)
  · rw [← integral_mul_const]; congr 1; ext v; simp [G_ap h, gf, ← Complex.exp_add, inner_add_left, real_inner_comm k v]; congr 1; /-> v : Space  ⊢ -(2 * ↑π * (↑⟪k, v⟫ + ↑⟪A, k⟫) * Complex.I) + -(↑a * ↑‖v‖ ^ 2) = -(↑a * ↑‖v‖ ^ 2) + -(2 * ↑π * Complex.I * ↑⟪k, v⟫) + -(2 * ↑π * Complex.I * ↑⟪A, k⟫) -/ ring
  --> ⊢ (∫ (v : Space), Complex.exp (-↑a * ↑‖v‖ ^ 2 + -2 * ↑π * Complex.I * ↑⟪k, v⟫)) * Complex.exp (-2 * ↑π * Complex.I * ↑⟪A, k⟫) = …
  · rw [this, mul_assoc, ← Complex.exp_add]; congr 2; simp only [mul_pow, Complex.I_sq]; /-> ⊢ (-2) ^ 2 * ↑π ^ 2 * -1 * ↑‖k‖ ^ 2 / (4 * ↑a) + -2 * ↑π * Complex.I * ↑⟪A, k⟫ = -(↑π ^ 2 / ↑a) * ↑‖k‖ ^ 2 - 2 * ↑π * Complex.I * ↑⟪A, k⟫ -/ ring
def hk (s d : ℝ) := rexp (-(d/s)) / (π*s*√(π*s))
lemma heat_int {a b t : ℝ} (ha : 0 < a) (hb : 0 < b) (ht : 0 ≤ t) (A B : Space) :
    HasInt (fun k => rexp (-t*(π^2*‖k‖^2)) * (starRingEnd ℂ (FT (G a A) k) * FT (G b B) k).re) (vol a * vol b * hk (1/a+1/b+t) (‖A-B‖^2)) := by
  have hs : 0 < 1/a+1/b+t := by positivity
  have e (k : Space) : rexp (-t*(π^2*‖k‖^2)) * (starRingEnd ℂ (FT (G a A) k) * FT (G b B) k).re = vol a * vol b * (Complex.exp (-((π^2*(1/a+1/b+t) : ℝ):ℂ)*‖k‖^2 + 2*π*Complex.I*⟪A-B,k⟫)).re := by
    rw [← Complex.re_ofReal_mul, ← Complex.re_ofReal_mul]; congr 1
    --> ⊢ ↑(rexp (-t * (π ^ 2 * ‖k‖ ^ 2))) * … = ↑(vol a * vol b) * Complex.exp …
    rw [FT_G ha, FT_G hb, map_mul, ← Complex.exp_conj, Complex.conj_ofReal, mul_mul_mul_comm, mul_left_comm, Complex.ofReal_exp, ← Complex.exp_add, ← Complex.exp_add, Complex.ofReal_mul (vol a)]
    --> ⊢ ↑(vol a) * ↑(vol b) * Complex.exp (↑(-t * (π ^ 2 * ‖k‖ ^ 2)) + ((starRingEnd ℂ) (-(↑π ^ 2 / ↑a) * ↑‖k‖ ^ 2 - 2 * ↑π * Complex.I * ↑⟪A, k⟫) + (-(↑π ^ 2 / ↑b) * ↑‖k‖ ^ 2 - 2 * ↑π * Complex.I * ↑⟪B, k⟫))) = ↑(vol a) * ↑(vol b) * …
    congr 2; simp [inner_sub_left, map_ofNat]; /-> ⊢ -(↑t * (↑π ^ 2 * ↑‖k‖ ^ 2)) + (-(↑π ^ 2 / ↑a * ↑‖k‖ ^ 2) + 2 * ↑π * Complex.I * ↑⟪A, k⟫ + (-(↑π ^ 2 / ↑b * ↑‖k‖ ^ 2) - 2 * ↑π * Complex.I * ↑⟪B, k⟫)) = -(↑π ^ 2 * ((↑a)⁻¹ + (↑b)⁻¹ + ↑t) * ↑‖k‖ ^ 2) + 2 * ↑π * Complex.I * (↑⟪A, k⟫ - ↑⟪B, k⟫) -/ ring
  simp only [e]
  --> ⊢ HasInt (fun k => vol a * vol b * (Complex.exp (-↑(π ^ 2 * (1 / a + 1 / b + t)) * ↑‖k‖ ^ 2 + 2 * ↑π * Complex.I * ↑⟪A - B, k⟫)).re) …
  generalize 1/a+1/b+t = s at *
  --> s : ℝ;  hs : 0 < s
  --> e : ∀ (k : Space), … = vol a * vol b * (Complex.exp (-↑(π ^ 2 * s) * ↑‖k‖ ^ 2 + 2 * ↑π * Complex.I * ↑⟪A - B, k⟫)).re
  --> ⊢ HasInt (fun k => vol a * vol b * (Complex.exp (-↑(π ^ 2 * s) * ↑‖k‖ ^ 2 + 2 * ↑π * Complex.I * ↑⟪A - B, k⟫)).re) (vol a * vol b * hk s (‖A - B‖ ^ 2))
  have p : 0 < π^2*s := by positivity
  have I := GaussianFourier.integrable_cexp_neg_mul_sq_norm_add (b := (π^2*s:ℝ)) p (2*π*Complex.I) (A-B)
  --> I : Integrable (fun v => Complex.exp (-↑(π ^ 2 * s) * ↑‖v‖ ^ 2 + 2 * ↑π * Complex.I * ↑⟪A - B, v⟫)) volume
  refine HasInt.mul _ ⟨I.re, (integral_re I).trans ?_⟩
  --> ⊢ RCLike.re (∫ (x : Space), Complex.exp (-↑(π ^ 2 * s) * ↑‖x‖ ^ 2 + 2 * ↑π * Complex.I * ↑⟪A - B, x⟫)) = hk s (‖A - B‖ ^ 2)
  rw [GaussianFourier.integral_cexp_neg_mul_sq_norm_add (b := (π^2*s:ℝ)) p, cvol p,
    show (2*π*Complex.I)^2*‖A-B‖^2/(4*((π^2*s:ℝ):ℂ)) = ((-(‖A-B‖^2/s) : ℝ):ℂ) by simp only [mul_pow, Complex.I_sq]; push_cast; field_simp; /-> ⊢ -(2 ^ 2 * ↑‖A - B‖ ^ 2 / ↑s) = -(↑‖A - B‖ ^ 2 * 4 / ↑s) -/ ring,
    ← Complex.ofReal_exp, ← Complex.ofReal_mul, RCLike.re_to_complex, Complex.ofReal_re, vol, hk, show π/(π^2*s) = (π*s)⁻¹ by field_simp, sqrt_inv]
  --> ⊢ (π * s)⁻¹ * (√(π * s))⁻¹ * rexp (-(‖A - B‖ ^ 2 / s)) = rexp (-(‖A - B‖ ^ 2 / s)) / (π * s * √(π * s))
  ring
lemma dual (n : ℕ) (c t : ℕ → ℝ) {κ : ℝ} (hκ : 0 < κ) (ht : ∀ j, 0 ≤ t j) (h : ∀ p, 0 ≤ p → 1 ≤ (Σ[j < n] c j * rexp (-t j*p)) * (2*p+κ)) :
    ∃ Γ : Form, (∀ f g, Γ f g = Γ g f) ∧ (∀ f g, 2 * ip f g ≤ Γ f f + Tk g g + κ * ip g g) ∧
      ∀ a b A B, 0 < a → 0 < b → Γ (G a A) (G b B) = vol a * vol b * Σ[j < n] c j * hk (1/a+1/b+t j) (‖A-B‖^2) := by
  obtain ⟨m, hm⟩ : ∃ m : Space → ℝ, ∀ k, m k = Σ[j < n] c j * rexp (-t j*(π^2*‖k‖^2)) := ⟨_, fun _ => rfl⟩
  have I (f g : S) : Integrable fun k => m k * (starRingEnd ℂ (FT f k) * FT g k).re := by
    simp only [hm, sum_mul]
    --> ⊢ Integrable (fun k => ∑ i ∈ range n, c i * rexp (-t i * (π ^ 2 * ‖k‖ ^ 2)) * …) volume
    refine integrable_finset_sum _ fun j _ => Bdd.int ((Bdd.const _).mul ⟨by fun_prop, 1, by simp, fun k => ?_⟩) (FT_int f g).1
    --> j : ℕ;  x✝ : j ∈ range n;  k : Space  ⊢ |(fun k => rexp (-t j * (π ^ 2 * ‖k‖ ^ 2))) k| ≤ 1
    have := ht j; simp; /-> this : 0 ≤ t j  ⊢ 0 ≤ t j * (π ^ 2 * ‖k‖ ^ 2) -/ positivity
  have ad (f g : S) (k) : FT (f+g) k = FT f k + FT g k := by simp [FT]
  have sm (r : ℝ) (f : S) (k) : FT (r • f) k = r * FT f k := by simp [FT]
  refine ⟨LinearMap.mk₂ ℝ (fun f g => ∫ k, m k * (starRingEnd ℂ (FT f k) * FT g k).re)
    (fun f f' g => by rw [← integral_add (I _ _) (I _ _)]; congr 1; ext; simp [ad]; /-> f f' g : S;  x✝ : Space  ⊢ m x✝ * ((((FT f) x✝).re + ((FT f') x✝).re) * ((FT g) x✝).re - (-((FT f) x✝).im + -((FT f') x✝).im) * ((FT g) x✝).im) = m x✝ * (((FT f) x✝).re * ((FT g) x✝).re + ((FT f) x✝).im * ((FT g) x✝).im) + m x✝ * (((FT f') x✝).re * ((FT g) x✝).re + ((FT f') x✝).im * ((FT g) x✝).im) -/ ring)
    (fun c f g => by rw [← integral_smul]; congr 1; ext; simp [sm]; /-> h : ∀ (p : ℝ), 0 ≤ p → 1 ≤ (∑ j ∈ range n, c✝ j * rexp (-t j * p)) * (2 * p + κ);  hm : ∀ (k : Space), m k = ∑ j ∈ range n, c✝ j * rexp (-t j * (π ^ 2 * ‖k‖ ^ 2));  c : ℝ;  f g : S;  x✝ : Space  ⊢ m x✝ * (c * ((FT f) x✝).re * ((FT g) x✝).re + c * ((FT f) x✝).im * ((FT g) x✝).im) = c * (m x✝ * (((FT f) x✝).re * ((FT g) x✝).re + ((FT f) x✝).im * ((FT g) x✝).im)) -/ ring)
    (fun f f' g => by rw [← integral_add (I _ _) (I _ _)]; congr 1; ext; simp [ad]; /-> f f' g : S;  x✝ : Space  ⊢ m x✝ * (((FT f) x✝).re * (((FT f') x✝).re + ((FT g) x✝).re) + ((FT f) x✝).im * (((FT f') x✝).im + ((FT g) x✝).im)) = m x✝ * (((FT f) x✝).re * ((FT f') x✝).re + ((FT f) x✝).im * ((FT f') x✝).im) + m x✝ * (((FT f) x✝).re * ((FT g) x✝).re + ((FT f) x✝).im * ((FT g) x✝).im) -/ ring)
    (fun c f g => by rw [← integral_smul]; congr 1; ext; simp [sm]; ring), fun f g => by simp [mul_comm], fun f g => ?_, fun a b A B ha hb => ?_⟩
  --> f g : S
  --> ⊢ 2 * (ip f) g ≤ ((LinearMap.mk₂ ℝ (fun f g => ∫ (k : Space), m k * ((starRingEnd ℂ) ((FT f) k) * (FT g) k).re) ⋯ ⋯ ⋯ ⋯) f) f + (Tk g) g + κ * (ip g) g
  · rw [Tk_eq]
    --> ⊢ 2 * (ip f) g ≤ … + 1 / 2 * ∑ k, (ip ((Dv k) g)) ((Dv k) g) + κ * (ip g) g
    refine ((FT_int f g).mul 2).le (((HasInt.of (I f f)).add ((HasInt.sum _ fun j _ => FT_int _ _).mul _)).add ((FT_int g g).mul κ)) fun k => ?_
    --> k : Space
    --> ⊢ 2 * … ≤ m k * ((starRingEnd ℂ) ((FT f) k) * (FT f) k).re + 1 / 2 * ∑ i, ((starRingEnd ℂ) ((FT ((Dv i) g)) k) * (FT ((Dv i) g)) k).re + κ * ((starRingEnd ℂ) ((FT g) k) * (FT g) k).re
    have h1 := h (π^2*‖k‖^2) (by positivity)
    --> h1 : 1 ≤ (∑ j ∈ range n, c j * rexp (-t j * (π ^ 2 * ‖k‖ ^ 2))) * (2 * (π ^ 2 * ‖k‖ ^ 2) + κ)
    rw [← hm] at h1
    --> h1 : 1 ≤ m k * (2 * (π ^ 2 * ‖k‖ ^ 2) + κ)
    have p : 0 < 2*(π^2*‖k‖^2)+κ := by positivity
    have q (x y : ℝ) : 2*x*y ≤ m k*x^2 + (2*(π^2*‖k‖^2)+κ)*y^2 := by
      generalize 2*(π^2*‖k‖^2)+κ = u at *
      --> u : ℝ;  h1 : 1 ≤ m k * u;  p : 0 < u  ⊢ 2 * x * y ≤ m k * x ^ 2 + u * y ^ 2
      refine le_of_mul_le_mul_left ?_ p; /-> ⊢ u * (2 * x * y) ≤ u * (m k * x ^ 2 + u * y ^ 2) -/ nlinarith [sq_nonneg (x-u*y), sq_nonneg x]
    rw [nsq] at q
    --> q : ∀ (x y : ℝ), 2 * x * y ≤ m k * x ^ 2 + (2 * (π ^ 2 * (k.ofLp 0 ^ 2 + k.ofLp 1 ^ 2 + k.ofLp 2 ^ 2)) + κ) * y ^ 2
    simp [FT_D, Fin.sum_univ_three]
    linear_combination q (FT f k).re (FT g k).re + q (FT f k).im (FT g k).im
  --> a b : ℝ;  A B : Space;  ha : 0 < a;  hb : 0 < b
  --> ⊢ ((LinearMap.mk₂ ℝ (fun f g => ∫ (k : Space), m k * ((starRingEnd ℂ) ((FT f) k) * (FT g) k).re) ⋯ ⋯ ⋯ ⋯) (G a A)) (G b B) = …
  · exact ((HasInt.sum (range n) fun j _ => (heat_int ha hb (ht j) A B).mul (c j)).cv (fun k => by rw [hm]; sumring) (by sumring)).2
end BH
end

/-! ## Alg -/
set_option autoImplicit false
set_option maxHeartbeats 800000
noncomputable section
namespace BH
open MeasureTheory Finset Real
open scoped RealInnerProductSpace Nat
section
variable {V : Type*} [SeminormedAddCommGroup V] [InnerProductSpace ℝ V]
def dl (p q : ℕ) : ℝ := if p = q then 1 else 0
lemma dl_symm (p q) : dl p q = dl q p := by simp [dl, eq_comm]
structure Orb (V : Type*) [SeminormedAddCommGroup V] [InnerProductSpace ℝ V] (M : ℕ) where
  a : Bool → ℕ → V →ₗ[ℝ] V
  c : Bool → ℕ → V →ₗ[ℝ] V
  aa : ∀ p q s t u, a s p (a t q u) = - a t q (a s p u)
  cc : ∀ p q s t u, c s p (c t q u) = - c t q (c s p u)
  ac : ∀ p q, p < M → q < M → ∀ s t u, a s p (c t q u) = (if s = t then dl p q else 0) • u - c t q (a s p u)
  adj : ∀ s p u v, ⟪c s p u, v⟫ = ⟪u, a s p v⟫
def CAR.orb {H : Type*} [AddCommGroup H] [Module ℝ H] (C : CAR H V) {M : ℕ} (ph : ℕ → H) (h : ∀ p < M, ∀ q < M, C.ip (ph p) (ph q) = dl p q) : Orb V M where
  a s p := C.a s (ph p)
  c s p := C.c s (ph p)
  aa _ _ _ _ _ := C.aa ..
  cc _ _ _ _ _ := C.cc ..
  ac p q hp hq s t u := by rw [C.ac, h p hp q hq]
  adj _ _ _ _ := C.adj ..
def msk (n : ℕ) (Z : ℕ → ℕ → ℝ) (i j : ℕ) : ℝ := if i < n ∧ j < n then Z i j else 0
lemma psd_pull {n : ℕ} {Z : ℕ → ℕ → ℝ} (h : Numerics.psd n Z) {ι : Type*} (s : Finset ι) (f : ι → ℕ) (v : ι → V) :
    0 ≤ ∑ i ∈ s, ∑ j ∈ s, msk n Z (f i) (f j) * ⟪v i, v j⟫ := by
  refine PSD.vec (fun x => (h fun k => ∑ i ∈ s, if f i = k then x i else 0).trans_eq ?_) v
  --> x : ι → ℝ
  --> ⊢ (∑ i ∈ range n, ∑ j ∈ range n, (∑ i_1 ∈ s, if f i_1 = i then x i_1 else 0) * Z i j * ∑ i ∈ s, if f i = j then x i else 0) = ∑ i ∈ s, ∑ j ∈ s, x i * msk n Z (f i) (f j) * x j
  simp only [sum_mul]; simp only [mul_sum]
  --> ⊢ (∑ x_1 ∈ range n, ∑ x_2 ∈ range n, ∑ x_3 ∈ s, ∑ i ∈ s, (if f x_3 = x_1 then x x_3 else 0) * Z x_1 x_2 * if f i = x_2 then x i else 0) = …
  refine pull2 fun i _ => pull2 fun j _ => ?_
  --> i : ι;  x✝¹ : i ∈ s;  j : ι;  x✝ : j ∈ s
  --> ⊢ (∑ c ∈ range n, ∑ b ∈ range n, (if f i = c then x i else 0) * Z c b * if f j = b then x j else 0) = x i * msk n Z (f i) (f j) * x j
  by_cases a : f i < n <;> by_cases b : f j < n <;> simp [msk, a, b]
macro "ordsimp" : tactic => `(tactic| skip)
namespace Orb
variable {M : ℕ} (O : Orb V M) (Ψ : V)
lemma adj' (s p u v) : ⟪v, O.c s p u⟫ = ⟪O.a s p v, u⟫ := by rw [real_inner_comm, O.adj, real_inner_comm]
def Nu : V →ₗ[ℝ] V := Σ[p < M] ∑ s, O.c s p ∘ₗ O.a s p
lemma Nu_ap (u : V) : O.Nu u = Σ[p < M] ∑ s, O.c s p (O.a s p u) := by simp [Nu]
lemma Nu_in (u v : V) : ⟪O.Nu u, v⟫ = Σ[p < M] ∑ s, ⟪O.a s p u, O.a s p v⟫ := by simp only [Nu_ap, sum_inner, O.adj]
lemma Nu_sa (u v : V) : ⟪u, O.Nu v⟫ = ⟪O.Nu u, v⟫ := by rw [Nu_in]; /-> ⊢ ⟪u, O.Nu v⟫ = ∑ p ∈ range M, ∑ s, ⟪(O.a s p) u, (O.a s p) v⟫ -/ simp only [Nu_ap, inner_sum, O.adj']
lemma a_Nu {p} (h : p < M) (s) (u : V) : O.a s p (O.Nu u) = O.a s p u + O.Nu (O.a s p u) := by
  simp only [Nu_ap, map_sum]
  --> ⊢ ∑ x ∈ range M, ∑ x_1, (O.a s p) ((O.c x_1 x) ((O.a x_1 x) u)) = (O.a s p) u + ∑ p_1 ∈ range M, ∑ s_1, (O.c s_1 p_1) ((O.a s_1 p_1) ((O.a s p) u))
  rw [rc fun q hq => pull0 fun t _ => O.ac p q h hq s t _]
  --> ⊢ ∑ i ∈ range M, ∑ a, ((if s = a then dl p i else 0) • (O.a a i) u - (O.c a i) ((O.a s p) ((O.a a i) u))) = …
  simp only [O.aa p, map_neg, sub_neg_eq_add, sum_add_distrib]; congr 1
  --> ⊢ ∑ x ∈ range M, ∑ x_1, (if s = x_1 then dl p x else 0) • (O.a x_1 x) u = (O.a s p) u
  cases s <;> simp [dl, h]
def Deg : ℕ → V → Prop
  | 0, u => u = 0
  | n+1, u => ∀ p < M, ∀ s, Deg n (O.a s p u)
def Ex (n : ℕ) (u : V) : V := (n:ℝ) • u - O.Nu u
lemma a_Ex {p} (h : p < M) (s n) (u : V) : O.a s p (O.Ex (n+1) u) = O.Ex n (O.a s p u) := by simp [Ex, O.a_Nu h]; /-> ⊢ (↑n + 1) • (O.a s p) u - ((O.a s p) u + O.Nu ((O.a s p) u)) = ↑n • (O.a s p) u - O.Nu ((O.a s p) u) -/ module
variable {O}
lemma Deg.nu {u : V} (h : O.Deg 1 u) : O.Nu u = 0 := by
  rw [Nu_ap]; /-> ⊢ ∑ p ∈ range M, ∑ s, (O.c s p) ((O.a s p) u) = 0 -/ exact sum_eq_zero fun p hp => sum_eq_zero fun s _ => by rw [show O.a s p u = 0 from h p (mem_range.1 hp) s]; /-> p : ℕ;  hp : p ∈ range M;  s : Bool;  x✝ : s ∈ univ  ⊢ (O.c s p) 0 = 0 -/ simp
lemma Deg.ex {n} {u : V} (h : O.Deg (n+1) u) : O.Deg n (O.Ex n u) := by
  induction n generalizing u with
  --> h : O.Deg (0 + 1) u  ⊢ O.Deg 0 (O.Ex 0 u)
  | zero => simp [Ex, h.nu, Deg]
  --> ih : ∀ {u : V}, O.Deg (n + 1) u → O.Deg n (O.Ex n u);  h : O.Deg (n + 1 + 1) u
  --> ⊢ O.Deg (n + 1) (O.Ex (n + 1) u)
  | succ n ih => intro p hp s; rw [O.a_Ex hp]; /-> p : ℕ;  hp : p < M;  s : Bool  ⊢ O.Deg n (O.Ex n ((O.a s p) u)) -/ exact ih (h p hp s)
lemma Deg.nn {n} {u : V} (h : O.Deg (n+1) u) : 0 ≤ ⟪O.Ex n u, u⟫ := by
  induction n generalizing u with
  --> h : O.Deg (0 + 1) u  ⊢ 0 ≤ ⟪O.Ex 0 u, u⟫
  | zero => simp [Ex, h.nu]
  | succ n ih =>
    --> ih : ∀ {u : V}, O.Deg (n + 1) u → 0 ≤ ⟪O.Ex n u, u⟫;  h : O.Deg (n + 1 + 1) u
    --> ⊢ 0 ≤ ⟪O.Ex (n + 1) u, u⟫
    have a : 0 ≤ ⟪O.Ex (n+1) u, O.Nu u⟫ := by
      rw [Nu_sa, Nu_in]; /-> ⊢ 0 ≤ ∑ p ∈ range M, ∑ s, ⟪(O.a s p) (O.Ex (n + 1) u), (O.a s p) u⟫ -/ exact sum_nonneg fun p hp => sum_nonneg fun s _ => by rw [O.a_Ex (mem_range.1 hp)]; /-> p : ℕ;  hp : p ∈ range M;  s : Bool;  x✝ : s ∈ univ  ⊢ 0 ≤ ⟪O.Ex n ((O.a s p) u), (O.a s p) u⟫ -/ exact ih (h p (mem_range.1 hp) s)
    have b : 0 ≤ ⟪O.Ex (n+1) u, ((n+1:ℕ):ℝ) • u - O.Nu u⟫ := real_inner_self_nonneg
    rw [inner_sub_right, real_inner_smul_right] at b
    --> b : 0 ≤ ↑(n + 1) * ⟪O.Ex (n + 1) u, u⟫ - ⟪O.Ex (n + 1) u, O.Nu u⟫
    exact nonneg_of_mul_nonneg_right (a := ((n+1:ℕ):ℝ)) (by linarith) (by positivity)
lemma Deg.nn2 {n} {u : V} (h : O.Deg (n+2) u) : 0 ≤ ⟪O.Ex (n+1) u, O.Ex n u⟫ := by
  induction n generalizing u with
  --> h : O.Deg (0 + 2) u  ⊢ 0 ≤ ⟪O.Ex (0 + 1) u, O.Ex 0 u⟫
  | zero => rw [Ex.eq_1 O 0]; /-> ⊢ 0 ≤ ⟪O.Ex (0 + 1) u, ↑0 • u - O.Nu u⟫ -/ simp [Nu_sa, h.ex.nu]
  | succ n ih =>
    --> ih : ∀ {u : V}, O.Deg (n + 2) u → 0 ≤ ⟪O.Ex (n + 1) u, O.Ex n u⟫;  h : O.Deg (n + 1 + 2) u
    --> ⊢ 0 ≤ ⟪O.Ex (n + 1 + 1) u, O.Ex (n + 1) u⟫
    have a : 0 ≤ ⟪O.Nu (O.Ex (n+1+1) u), O.Ex (n+1) u⟫ := by
      rw [Nu_in]; /-> ⊢ 0 ≤ ∑ p ∈ range M, ∑ s, ⟪(O.a s p) (O.Ex (n + 1 + 1) u), (O.a s p) (O.Ex (n + 1) u)⟫ -/ exact sum_nonneg fun p hp => sum_nonneg fun s _ => by simp only [O.a_Ex (mem_range.1 hp)]; /-> p : ℕ;  hp : p ∈ range M;  s : Bool;  x✝ : s ∈ univ  ⊢ 0 ≤ ⟪O.Ex (n + 1) ((O.a s p) u), O.Ex n ((O.a s p) u)⟫ -/ exact ih (h p (mem_range.1 hp) s)
    have b := h.ex.nn
    --> b : 0 ≤ ⟪O.Ex (n + 1) (O.Ex (n + 2) u), O.Ex (n + 2) u⟫
    refine nonneg_of_mul_nonneg_right (a := (n:ℝ)+2) ?_ (by positivity)
    --> ⊢ 0 ≤ (↑n + 2) * ⟪O.Ex (n + 1 + 1) u, O.Ex (n + 1) u⟫
    simp only [Ex, map_sub, map_smul, inner_sub_left, inner_sub_right, real_inner_smul_left, real_inner_smul_right, Nu_sa] at a b ⊢
    --> a : 0 ≤ ↑(n + 1) * (↑(n + 1 + 1) * ⟪O.Nu u, u⟫) - ↑(n + 1) * ⟪O.Nu (O.Nu u), u⟫ - (↑(n + 1 + 1) * ⟪O.Nu (O.Nu u), u⟫ - ⟪O.Nu (O.Nu (O.Nu u)), u⟫)
    --> b : 0 ≤ ↑(n + 2) * (↑(n + 1) * (↑(n + 2) * ⟪u, u⟫ - ⟪O.Nu u, u⟫)) - (↑(n + 2) * (↑(n + 2) * ⟪O.Nu u, u⟫) - ↑(n + 2) * ⟪O.Nu (O.Nu u), u⟫) - (↑(n + 1) * (↑(n + 2) * ⟪O.Nu u, u⟫ - ⟪O.Nu (O.Nu u), u⟫) - (↑(n + 2) * ⟪O.Nu (O.Nu u), u⟫ - ⟪O.Nu (O.Nu (O.Nu u)), u⟫))
    --> ⊢ 0 ≤ (↑n + 2) * (↑(n + 1) * (↑(n + 1 + 1) * ⟪u, u⟫) - ↑(n + 1) * ⟪O.Nu u, u⟫ - (↑(n + 1 + 1) * ⟪O.Nu u, u⟫ - ⟪O.Nu (O.Nu u), u⟫))
    push_cast at a b ⊢; linarith
lemma Deg.zero (n) : O.Deg n 0 := by induction n <;> simp [Deg, *]
lemma Deg.lin {n} {u v : V} (h : O.Deg n u) (k : O.Deg n v) (r t : ℝ) : O.Deg n (r • u + t • v) := by
  induction n generalizing u v with
  --> h : O.Deg 0 u;  k : O.Deg 0 v  ⊢ O.Deg 0 (r • u + t • v)
  | zero => simp_all [Deg]
  --> ih : ∀ {u v : V}, O.Deg n u → O.Deg n v → O.Deg n (r • u + t • v);  h : O.Deg (n + 1) u
  --> k : O.Deg (n + 1) v  ⊢ O.Deg (n + 1) (r • u + t • v)
  | succ n ih => intro p hp s; /-> p : ℕ;  hp : p < M;  s : Bool  ⊢ O.Deg n ((O.a s p) (r • u + t • v)) -/ simpa using ih (h p hp s) (k p hp s)
lemma Deg.cr {n} {u : V} (h : O.Deg n u) {q} (hq : q < M) (t) : O.Deg (n+1) (O.c t q u) := by
  induction n generalizing u with
  --> h : O.Deg 0 u  ⊢ O.Deg (0 + 1) ((O.c t q) u)
  | zero => rw [show u = 0 from h, map_zero]; /-> ⊢ O.Deg (0 + 1) 0 -/ exact Deg.zero _
  --> ih : ∀ {u : V}, O.Deg n u → O.Deg (n + 1) ((O.c t q) u);  h : O.Deg (n + 1) u
  --> ⊢ O.Deg (n + 1 + 1) ((O.c t q) u)
  | succ n ih => intro p hp s; rw [O.ac p q hp hq, sub_eq_add_neg, ← neg_one_smul ℝ]; /-> p : ℕ;  hp : p < M;  s : Bool  ⊢ O.Deg (n + 1) ((if s = t then dl p q else 0) • u + -1 • (O.c t q) ((O.a s p) u)) -/ exact h.lin (ih (h p hp s)) _ _
lemma Deg.sum {n} {ι : Type*} (s : Finset ι) {u : ι → V} (h : ∀ i ∈ s, O.Deg n (u i)) (x : ι → ℝ) : O.Deg n (∑ i ∈ s, x i • u i) :=
  sum_induction _ _ (fun a b h k => by simpa using Deg.lin h k 1 1) (Deg.zero n) fun i hi => by simpa using (h i hi).lin (h i hi) (x i) 0
lemma Deg.mat {n} {u : ℕ → V} (h : ∀ p < M, O.Deg (n+1) (u p)) {Z} (hZ : Numerics.psd M Z) (hs : ∀ i j, Z i j = Z j i) :
    0 ≤ Σ[p q < M] Z p q * ⟪O.Ex n (u p), u q⟫ := by
  obtain ⟨m, L, e⟩ := PSD.fac hZ hs
  --> m : ℕ;  L : Fin m → ℕ → ℝ;  e : ∀ i ∈ range M, ∀ j ∈ range M, Z i j = ∑ a, L a i * L a j
  refine (sum_nonneg (s := univ) fun a _ => (Deg.sum (range M) (fun p hp => h p (mem_range.1 hp)) (L a)).nn).trans_eq ?_
  --> ⊢ ∑ i, ⟪O.Ex n (∑ i_1 ∈ range M, L i i_1 • u i_1), ∑ i_1 ∈ range M, L i i_1 • u i_1⟫ = …
  have this (x : ℕ → ℝ) : O.Ex n (Σ[p < M] x p • u p) = Σ[p < M] x p • O.Ex n (u p) := by simp [Ex, smul_sub, smul_sum, smul_comm (n:ℝ)]
  simp only [this]; insimp
  --> ⊢ ∑ x, ∑ x_1 ∈ range M, ∑ x_2 ∈ range M, L x x_1 * (L x x_2 * ⟪O.Ex n (u x_2), u x_1⟫) = …
  refine pull2 fun p hp => pull1 fun q hq => ?_
  --> p : ℕ;  hp : p ∈ range M;  q : ℕ;  hq : q ∈ range M
  --> ⊢ ∑ b, L b q * (L b p * ⟪O.Ex n (u p), u q⟫) = Z p q * ⟪O.Ex n (u p), u q⟫
  rw [e p hp q hq]; /-> ⊢ ∑ b, L b q * (L b p * ⟪O.Ex n (u p), u q⟫) = (∑ a, L a p * L a q) * ⟪O.Ex n (u p), u q⟫ -/ sumring
lemma Deg.le {n} {u : V} (h : O.Deg (n+1) u) : Σ[p < M] ∑ s, ⟪O.a s p u, O.a s p u⟫ ≤ n * ⟪u, u⟫ := by
  have := h.nn; rw [Ex, inner_sub_left, real_inner_smul_left, Nu_in] at this; /-> this : 0 ≤ ↑n * ⟪u, u⟫ - ∑ p ∈ range M, ∑ s, ⟪(O.a s p) u, (O.a s p) u⟫ -/ linarith
variable (O)
def g (p q : ℕ) : ℝ := ∑ s, ⟪O.a s p Ψ, O.a s q Ψ⟫
def D (p q r u : ℕ) : ℝ := ∑ s, ∑ t, ⟪O.a t q (O.a s p Ψ), O.a t u (O.a s r Ψ)⟫
lemma le72 (h : O.Deg 10 Ψ) : Σ[p q < M] O.D Ψ p q p q ≤ 72 * ⟪Ψ, Ψ⟫ := by
  have := sum_le_sum fun p (hp : p ∈ range M) => sum_le_sum fun s (_ : s ∈ univ) => (h p (mem_range.1 hp) s).le
  --> this : ∑ i ∈ range M, ∑ i_1, ∑ p ∈ range M, ∑ s, ⟪(O.a s p) ((O.a i_1 i) Ψ), (O.a s p) ((O.a i_1 i) Ψ)⟫ ≤ ∑ i ∈ range M, ∑ i_1, ↑8 * ⟪(O.a i_1 i) Ψ, (O.a i_1 i) Ψ⟫
  simp only [← mul_sum] at this
  --> this : … ≤ ↑8 * ∑ i ∈ range M, ∑ i_1, ⟪(O.a i_1 i) Ψ, (O.a i_1 i) Ψ⟫
  have k := h.le
  --> k : ∑ p ∈ range M, ∑ s, ⟪(O.a s p) Ψ, (O.a s p) Ψ⟫ ≤ ↑9 * ⟪Ψ, Ψ⟫
  refine le_trans (le_of_eq ?_) (this.trans (by push_cast at *; /-> this : ∑ i ∈ range M, ∑ i_1, ∑ p ∈ range M, ∑ s, ⟪(O.a s p) ((O.a i_1 i) Ψ), (O.a s p) ((O.a i_1 i) Ψ)⟫ ≤ 8 * ∑ i ∈ range M, ∑ i_1, ⟪(O.a i_1 i) Ψ, (O.a i_1 i) Ψ⟫;  k : ∑ p ∈ range M, ∑ s, ⟪(O.a s p) Ψ, (O.a s p) Ψ⟫ ≤ 9 * ⟪Ψ, Ψ⟫  ⊢ 8 * ∑ i ∈ range M, ∑ i_1, ⟪(O.a i_1 i) Ψ, (O.a i_1 i) Ψ⟫ ≤ 72 * ⟪Ψ, Ψ⟫ -/ linarith))
  --> ⊢ … = ∑ i ∈ range M, ∑ i_1, ∑ p ∈ range M, ∑ s, ⟪(O.a s p) ((O.a i_1 i) Ψ), (O.a s p) ((O.a i_1 i) Ψ)⟫
  unfold D; /-> ⊢ ∑ p ∈ range M, ∑ q ∈ range M, ∑ s, ∑ t, ⟪(O.a t q) ((O.a s p) Ψ), (O.a t q) ((O.a s p) Ψ)⟫ = … -/ sumby rfl
lemma D_sw (p q r u) : O.D Ψ q p u r = O.D Ψ p q r u := by simp [D, O.aa p q, O.aa r u]; ring
def Lin (k0 : ℝ) (k1 : ℕ → ℕ → ℝ) (k2 : ℕ → ℕ → ℕ → ℕ → ℝ) := k0 * ⟪Ψ, Ψ⟫ + Σ[p q < M] k1 p q * O.g Ψ p q + Σ[p q r u < M] k2 p q r u * O.D Ψ p q r u
lemma Lin_add {a b c a' b' c'} (h : 0 ≤ O.Lin Ψ a b c) (k : 0 ≤ O.Lin Ψ a' b' c') : 0 ≤ O.Lin Ψ (a+a') (fun p q => b p q + b' p q) fun p q r u => c p q r u + c' p q r u := by
  simp only [Lin, add_mul, sum_add_distrib] at *; linarith
macro "wick" "[" l:Lean.Parser.Tactic.simpLemma,* "]" : tactic => `(tactic| simp only [Fintype.sum_bool, Orb.adj, Orb.adj', Orb.ac, map_add, map_sub, map_neg, map_smul, map_zero, inner_add_left, inner_add_right, inner_sub_left, inner_sub_right, inner_neg_left, inner_neg_right, real_inner_smul_left, real_inner_smul_right, if_true, if_false, Bool.false_eq_true, Bool.true_eq_false, zero_smul, inner_zero_left, inner_zero_right, $l,*])
macro "dlsimp" : tactic => `(tactic| (simp only [Lin, mul_add, mul_sub, add_mul, sub_mul, sum_add_distrib, sum_sub_distrib]; simp +contextual only [dl, mul_ite, ite_mul, mul_one, one_mul, mul_zero, zero_mul, sum_ite_irrel, sum_const_zero, sum_ite_eq, sum_ite_eq', if_true, zero_add, add_zero]))
syntax "sumsplit" : tactic
macro_rules | `(tactic| sumsplit) => `(tactic| first | ((with_reducible refine congrArg₂ HAdd.hAdd ?_ ?_) <;> sumsplit) | sumring)
macro "sumall" : tactic => `(tactic| ((try simp only [sub_eq_add_neg, ← add_assoc]) <;> sumsplit))
variable {n : ℕ} {Z : ℕ → ℕ → ℝ}
lemma pull_pair (h : Numerics.psd n Z) (f : ℕ → ℕ → ℕ) {ι : Type} [Fintype ι] (v : ι → ℕ → ℕ → V) (E : ℕ → ℕ → ℕ → ℕ → ℝ)
    (e : ∀ p < M, ∀ q < M, ∀ r < M, ∀ u < M, ∑ i, ⟪v i p q, v i r u⟫ = E p q r u) : 0 ≤ Σ[p q r u < M] msk n Z (f p q) (f r u) * E p q r u := by
  refine (sum_nonneg (s := univ) fun i _ => psd_pull h (range M ×ˢ range M) (fun x => f x.1 x.2) fun x => v i x.1 x.2).trans_eq ?_
  --> ⊢ ∑ i, ∑ i_1 ∈ range M ×ˢ range M, ∑ j ∈ range M ×ˢ range M, msk n Z (f i_1.1 i_1.2) (f j.1 j.2) * ⟪v i i_1.1 i_1.2, v i j.1 j.2⟫ = …
  simp only [sum_product, ← mem_range] at e ⊢
  --> e : ∀ p ∈ range M, ∀ q ∈ range M, ∀ r ∈ range M, ∀ u ∈ range M, ∑ i, ⟪v i p q, v i r u⟫ = E p q r u
  --> ⊢ ∑ x, ∑ x_1 ∈ range M, ∑ x_2 ∈ range M, ∑ x_3 ∈ range M, ∑ x_4 ∈ range M, msk n Z (f x_1 x_2) (f x_3 x_4) * ⟪v x x_1 x_2, v x x_3 x_4⟫ = …
  exact pull1 fun p hp => pull1 fun q hq => pull1 fun r hr => pull1 fun u hu => by rw [← mul_sum, e p hp q hq r hr u hu]
lemma cG0 (h : Numerics.psd n Z) (f : ℕ → ℕ → ℕ) :
    0 ≤ O.Lin Ψ 0 (fun p q => Σ[k < M] msk n Z (f k p) (f k q)) fun p q r u => msk n Z (f r p) (f q u) := by
  refine (pull_pair (M := M) h f (fun (_ : Unit) p q => ∑ s, O.c s p (O.a s q Ψ)) (fun p q r u => dl p r * O.g Ψ q u + O.D Ψ q r p u) fun p hp q hq r hr u hu => ?_).trans_eq ?_
  --> p : ℕ;  hp : p < M;  q : ℕ;  hq : q < M;  r : ℕ;  hr : r < M;  u : ℕ;  hu : u < M
  --> ⊢ ∑ i, ⟪∑ s, (O.c s p) ((O.a s q) Ψ), ∑ s, (O.c s r) ((O.a s u) Ψ)⟫ = dl p r * O.g Ψ q u + O.D Ψ q r p u
  · wick [Fintype.sum_unique, g, D, hp, hr, O.aa p u, dl_symm r p]; ring
  --> ⊢ ∑ p ∈ range M, ∑ q ∈ range M, ∑ r ∈ range M, ∑ u ∈ range M, msk n Z (f p q) (f r u) * (dl p r * O.g Ψ q u + O.D Ψ q r p u) = …
  · dlsimp; sumall
lemma cG1 (h : Numerics.psd n Z) (f : ℕ → ℕ → ℕ) :
    0 ≤ O.Lin Ψ 0 (fun p q => 3 * Σ[k < M] msk n Z (f k p) (f k q)) fun p q r u => -msk n Z (f r p) (f q u) - 2 * msk n Z (f u p) (f q r) := by
  refine (pull_pair (M := M) h f (fun (i : Option (Bool × Bool)) p q => i.elim (O.c true p (O.a true q Ψ) - O.c false p (O.a false q Ψ)) fun s => O.c s.1 p (O.a (not s.1) q Ψ))
    (fun p q r u => 3 * dl p r * O.g Ψ q u - O.D Ψ q r p u - 2 * O.D Ψ q r u p) fun p hp q hq r hr u hu => ?_).trans_eq ?_
  --> p : ℕ;  hp : p < M;  q : ℕ;  hq : q < M;  r : ℕ;  hr : r < M;  u : ℕ;  hu : u < M
  --> ⊢ ∑ i, ⟪i.elim ((O.c true p) ((O.a true q) Ψ) - (O.c false p) ((O.a false q) Ψ)) fun s => (O.c s.1 p) ((O.a (!s.1) q) Ψ), i.elim ((O.c true r) ((O.a true u) Ψ) - (O.c false r) ((O.a false u) Ψ)) fun s => (O.c s.1 r) ((O.a (!s.1) u) Ψ)⟫ = 3 * dl p r * O.g Ψ q u - O.D Ψ q r p u - 2 * O.D Ψ q r u p
  · wick [Fintype.sum_option, Fintype.sum_prod_type, Option.elim, Bool.not_true, Bool.not_false, g, D, hp, hr, O.aa p u, dl_symm r p]; ring
  --> ⊢ ∑ p ∈ range M, ∑ q ∈ range M, ∑ r ∈ range M, ∑ u ∈ range M, msk n Z (f p q) (f r u) * (3 * dl p r * O.g Ψ q u - O.D Ψ q r p u - 2 * O.D Ψ q r u p) = …
  · dlsimp; sumall
lemma cQ (h : Numerics.psd n Z) (f : ℕ → ℕ → ℕ) :
    0 ≤ O.Lin Ψ (4 * Σ[p q < M] msk n Z (f p q) (f p q) - 2 * Σ[p q < M] msk n Z (f p q) (f q p))
      (fun p q => Σ[k < M] (msk n Z (f k p) (f q k) + msk n Z (f p k) (f k q) - 2 * msk n Z (f k p) (f k q) - 2 * msk n Z (f p k) (f q k))) fun p q r u => msk n Z (f r u) (f p q) := by
  refine (pull_pair (M := M) h f (fun (i : Bool × Bool) p q => O.c i.1 p (O.c i.2 q Ψ))
    (fun p q r u => 4 * dl p r * dl q u * ⟪Ψ, Ψ⟫ - 2 * dl p u * dl q r * ⟪Ψ, Ψ⟫ + dl p u * O.g Ψ q r + dl q r * O.g Ψ p u - 2 * dl p r * O.g Ψ q u - 2 * dl q u * O.g Ψ p r + O.D Ψ r u p q) fun p hp q hq r hr u hu => ?_).trans_eq ?_
  --> p : ℕ;  hp : p < M;  q : ℕ;  hq : q < M;  r : ℕ;  hr : r < M;  u : ℕ;  hu : u < M
  --> ⊢ ∑ i, ⟪(O.c i.1 p) ((O.c i.2 q) Ψ), (O.c i.1 r) ((O.c i.2 u) Ψ)⟫ = 4 * dl p r * dl q u * ⟪Ψ, Ψ⟫ - 2 * dl p u * dl q r * ⟪Ψ, Ψ⟫ + dl p u * O.g Ψ q r + dl q r * O.g Ψ p u - 2 * dl p r * O.g Ψ q u - 2 * dl q u * O.g Ψ p r + O.D Ψ r u p q
  · wick [Fintype.sum_prod_type, g, D, hp, hr, hq, hu]; simp only [real_inner_comm, dl_symm]; ring
  --> ⊢ ∑ p ∈ range M, ∑ q ∈ range M, ∑ r ∈ range M, ∑ u ∈ range M, msk n Z (f p q) (f r u) * (4 * dl p r * dl q u * ⟪Ψ, Ψ⟫ - 2 * dl p u * dl q r * ⟪Ψ, Ψ⟫ + dl p u * O.g Ψ q r + dl q r * O.g Ψ p u - 2 * dl p r * O.g Ψ q u - 2 * dl q u * O.g Ψ p r + O.D Ψ r u p q) = …
  · dlsimp; sumall
lemma cX1 (d : O.Deg 11 Ψ) (h : Numerics.psd M Z) (hs : ∀ i j, Z i j = Z j i) : 0 ≤ O.Lin Ψ 0 (fun p q => 9 * Z p q) fun p q r u => -Z p r * dl q u := by
  refine (sum_nonneg (s := univ) fun s _ => Deg.mat (fun p hp => d p hp s) h hs).trans_eq ?_
  --> ⊢ ∑ i, ∑ p ∈ range M, ∑ q ∈ range M, Z p q * ⟪O.Ex 9 ((O.a i p) Ψ), (O.a i q) Ψ⟫ = …
  simp only [Ex, inner_sub_left, real_inner_smul_left, Nu_in, Nat.cast_ofNat]; dlsimp; unfold g D; sumall
lemma cX2 (d : O.Deg 11 Ψ) (h : Numerics.psd M Z) (hs : ∀ i j, Z i j = Z j i) :
    0 ≤ O.Lin Ψ (20 * Σ[k < M] Z k k) (fun p q => -2 * (Σ[k < M] Z k k) * dl p q - 9 * Z q p) fun p q r u => Z r p * dl q u := by
  refine (sum_nonneg (s := univ) fun s _ => Deg.mat (fun p hp => d.cr hp s) h hs).trans_eq ?_
  --> ⊢ ∑ i, ∑ p ∈ range M, ∑ q ∈ range M, Z p q * ⟪O.Ex 11 ((O.c i p) Ψ), (O.c i q) Ψ⟫ = …
  trans Σ[p q < M] Z p q * (20 * dl p q * ⟪Ψ, Ψ⟫ - 2 * dl p q * ⟪O.Nu Ψ, Ψ⟫ - 9 * O.g Ψ q p + ∑ s, ⟪O.Nu (O.a s q Ψ), O.a s p Ψ⟫)
  --> ⊢ … = ∑ p ∈ range M, ∑ q ∈ range M, Z p q * (20 * dl p q * ⟪Ψ, Ψ⟫ - 2 * dl p q * ⟪O.Nu Ψ, Ψ⟫ - 9 * O.g Ψ q p + ∑ s, ⟪O.Nu ((O.a s q) Ψ), (O.a s p) Ψ⟫)
  · refine pull1 fun p hp => pull1 fun q hq => ?_
    --> p : ℕ;  hp : p ∈ range M;  q : ℕ;  hq : q ∈ range M
    --> ⊢ ∑ b, Z p q * ⟪O.Ex 11 ((O.c b p) Ψ), (O.c b q) Ψ⟫ = …
    rw [mem_range] at hp hq
    --> hp : p < M;  hq : q < M
    wick [Ex, O.a_Nu, hp, hq, g, ← O.Nu_sa]; simp only [O.adj', O.a_Nu hq, inner_add_left, Nu_sa, real_inner_comm (O.a _ p Ψ) (O.a _ q Ψ), dl_symm]
    have e (s) : ⟪O.Nu (O.a s p Ψ), O.a s q Ψ⟫ = ⟪O.Nu (O.a s q Ψ), O.a s p Ψ⟫ := by rw [← Nu_sa, real_inner_comm]
    push_cast; (try simp only [e]); ring
  --> ⊢ ∑ p ∈ range M, ∑ q ∈ range M, Z p q * (20 * dl p q * ⟪Ψ, Ψ⟫ - 2 * dl p q * ⟪O.Nu Ψ, Ψ⟫ - 9 * O.g Ψ q p + ∑ s, ⟪O.Nu ((O.a s q) Ψ), (O.a s p) Ψ⟫) = …
  · simp only [Nu_in]; dlsimp; unfold g D; sumall
lemma cX3 (d : O.Deg 11 Ψ) {z : ℝ} (h : 0 ≤ z) : 0 ≤ O.Lin Ψ (90*z) (fun p q => -18*z*dl p q) fun p q r u => z * dl p r * dl q u := by
  refine (mul_nonneg h d.nn2).trans_eq ?_
  --> ⊢ z * ⟪O.Ex (9 + 1) Ψ, O.Ex 9 Ψ⟫ = …
  have : ⟪O.Nu (O.Nu Ψ), Ψ⟫ = ⟪O.Nu Ψ, Ψ⟫ + Σ[p < M] ∑ s, ⟪O.Nu (O.a s p Ψ), O.a s p Ψ⟫ := by
    rw [Nu_in, Nu_in]; simp only [← sum_add_distrib]; /-> ⊢ ∑ p ∈ range M, ∑ s, ⟪(O.a s p) (O.Nu Ψ), (O.a s p) Ψ⟫ = ∑ x ∈ range M, ∑ x_1, (⟪(O.a x_1 x) Ψ, (O.a x_1 x) Ψ⟫ + ⟪O.Nu ((O.a x_1 x) Ψ), (O.a x_1 x) Ψ⟫) -/ exact rc fun p hp => by simp only [O.a_Nu hp, inner_add_left]
  trans 90*z*⟪Ψ, Ψ⟫ - 18*z*⟪O.Nu Ψ, Ψ⟫ + z * Σ[p < M] ∑ s, ⟪O.Nu (O.a s p Ψ), O.a s p Ψ⟫
  --> ⊢ z * ⟪O.Ex (9 + 1) Ψ, O.Ex 9 Ψ⟫ = 90 * z * ⟪Ψ, Ψ⟫ - 18 * z * ⟪O.Nu Ψ, Ψ⟫ + z * ∑ p ∈ range M, ∑ s, ⟪O.Nu ((O.a s p) Ψ), (O.a s p) Ψ⟫
  · wick [Ex, Nu_sa, this]; push_cast; /-> ⊢ z * (9 * (10 * ⟪Ψ, Ψ⟫) - 9 * ⟪O.Nu Ψ, Ψ⟫ - (10 * ⟪O.Nu Ψ, Ψ⟫ - (⟪O.Nu Ψ, Ψ⟫ + ∑ x ∈ range M, (⟪O.Nu ((O.a true x) Ψ), (O.a true x) Ψ⟫ + ⟪O.Nu ((O.a false x) Ψ), (O.a false x) Ψ⟫)))) = … + z * ∑ x ∈ range M, (⟪O.Nu ((O.a true x) Ψ), (O.a true x) Ψ⟫ + ⟪O.Nu ((O.a false x) Ψ), (O.a false x) Ψ⟫) -/ ring
  --> ⊢ 90 * z * ⟪Ψ, Ψ⟫ - 18 * z * ⟪O.Nu Ψ, Ψ⟫ + z * ∑ p ∈ range M, ∑ s, ⟪O.Nu ((O.a s p) Ψ), (O.a s p) Ψ⟫ = …
  · simp only [Nu_in]; dlsimp; unfold g D; /-> ⊢ 90 * z * ⟪Ψ, Ψ⟫ - 18 * z * ∑ p ∈ range M, ∑ s, ⟪(O.a s p) Ψ, (O.a s p) Ψ⟫ + z * ∑ x ∈ range M, ∑ x_1, ∑ p ∈ range M, ∑ s, ⟪(O.a s p) ((O.a x_1 x) Ψ), (O.a s p) ((O.a x_1 x) Ψ)⟫ = 90 * z * ⟪Ψ, Ψ⟫ + ∑ x ∈ range M, -18 * z * ∑ s, ⟪(O.a s x) Ψ, (O.a s x) Ψ⟫ + ∑ x ∈ range M, ∑ x_1 ∈ range M, z * ∑ s, ∑ t, ⟪(O.a t x_1) ((O.a s x) Ψ), (O.a t x_1) ((O.a s x) Ψ)⟫ -/ sumall
lemma cT (h : Numerics.psd n Z) (hs : ∀ i j, Z i j = Z j i) (f : ℕ → ℕ → ℕ → ℕ) :
    0 ≤ O.Lin Ψ (2 * Σ[k < M] msk n Z (M+k) (M+k))
      (fun p q => msk n Z p q - msk n Z (M+q) (M+p) + Σ[k < M] (4 * msk n Z (f p q k) (M+k) - 2 * msk n Z (f p k q) (M+k)) + Σ[k l < M] (2 * msk n Z (f p k l) (f q k l) - msk n Z (f p k l) (f q l k)))
      fun p q r u => 2 * msk n Z (f r p q) u - 2 * msk n Z (f q u r) (M+p) + Σ[k < M] (msk n Z (f k p q) (f k r u) - msk n Z (f p k u) (f r k q) - msk n Z (f p r k) (f u k q) - msk n Z (f p k r) (f u q k)) + 2 * Σ[k < M] msk n Z (f p r k) (f u q k) := by
  have P (x y : ℕ → V) (v : ℕ → ℕ → ℕ → V) := psd_pull h ((range M ×ˢ range M ×ˢ range M).disjSum ((range M).disjSum (range M))) (Sum.elim (fun t => f t.1 t.2.1 t.2.2) (Sum.elim id (M+·))) (Sum.elim (fun t => v t.1 t.2.1 t.2.2) (Sum.elim x y))
  have ms (i j) : msk n Z i j = msk n Z j i := by simp [msk, and_comm, hs i]
  generalize msk n Z = Y at *
  --> Y : ℕ → ℕ → ℝ;  ms : ∀ (i j : ℕ), Y i j = Y j i  ⊢ (long)
  have cr (x : ℕ → V) (v : ℕ → ℕ → ℕ → V) (e : ℕ → ℕ) : Σ[t p q r < M] Y (e t) (f p q r) * ⟪x t, v p q r⟫ = Σ[p q r t < M] Y (f p q r) (e t) * ⟪v p q r, x t⟫ :=
    pull1 fun _ _ => pull1 fun _ _ => pull1 fun _ _ => pull0 fun _ _ => by rw [ms, real_inner_comm]
  simp only [sum_disjSum, sum_product, Sum.elim_inl, Sum.elim_inr, sum_add_distrib, cr _ _ (fun t => t), cr _ _ (fun t => M+t), id] at P
  obtain ⟨v, hv⟩ : ∃ v : Bool → ℕ → ℕ → ℕ → V, ∀ s p q r, v s p q r = ∑ t, O.c t p (O.a t q (O.a s r Ψ)) := ⟨_, fun _ _ _ _ => rfl⟩
  obtain ⟨w, hw⟩ : ∃ v : Bool → ℕ → ℕ → ℕ → V, ∀ s p q r, v s p q r = ∑ t, O.c s r (O.c t q (O.a t p Ψ)) := ⟨_, fun _ _ _ _ => rfl⟩
  have P1 (s) := P (O.a s · Ψ) (fun _ => 0) (v s)
  have P2 (s) := P (fun _ => 0) (O.c s · Ψ) (w s)
  have K : 0 ≤ Σ[p q < M] Y (M+p) (M+q) * ∑ s, ⟪O.c s p Ψ, O.c s q Ψ⟫ + Σ[p q < M] Y p q * O.g Ψ p q + 2 * Σ[p q r t < M] Y (f p q r) t * ∑ s, ⟪v s p q r, O.a s t Ψ⟫
      + 2 * Σ[p q r t < M] Y (f p q r) (M+t) * ∑ s, ⟪w s p q r, O.c s t Ψ⟫ + Σ[p q r a b c < M] Y (f p q r) (f a b c) * ∑ s, (⟪v s p q r, v s a b c⟫ + ⟪w s p q r, w s a b c⟫) := by
    simp only [inner_zero_left, inner_zero_right, mul_zero, sum_const_zero] at P1 P2
    simp only [g, Fintype.sum_bool, mul_add, sum_add_distrib]; linarith [P1 true, P1 false, P2 true, P2 false]
  clear P P1 P2 cr
  have e1 : Σ[p q < M] Y (M+p) (M+q) * ∑ s, ⟪O.c s p Ψ, O.c s q Ψ⟫ = (2 * Σ[k < M] Y (M+k) (M+k)) * ⟪Ψ, Ψ⟫ - Σ[p q < M] Y (M+q) (M+p) * O.g Ψ p q := by
    trans Σ[p q < M] Y (M+p) (M+q) * (2 * dl p q * ⟪Ψ, Ψ⟫ - O.g Ψ q p)
    --> ⊢ … = ∑ p ∈ range M, ∑ q ∈ range M, Y (M + p) (M + q) * (2 * dl p q * ⟪Ψ, Ψ⟫ - O.g Ψ q p)
    · refine rc fun p hp => rc fun q hq => ?_
      --> p : ℕ;  hp : p < M;  q : ℕ;  hq : q < M
      --> ⊢ Y (M + p) (M + q) * ∑ s, ⟪(O.c s p) Ψ, (O.c s q) Ψ⟫ = Y (M + p) (M + q) * (2 * dl p q * ⟪Ψ, Ψ⟫ - O.g Ψ q p)
      wick [hp, hq, g, dl_symm q p]; /-> ⊢ Y (M + p) (M + q) * (dl p q * ⟪Ψ, Ψ⟫ - ⟪(O.a true q) Ψ, (O.a true p) Ψ⟫ + (dl p q * ⟪Ψ, Ψ⟫ - ⟪(O.a false q) Ψ, (O.a false p) Ψ⟫)) = Y (M + p) (M + q) * (2 * dl p q * ⟪Ψ, Ψ⟫ - (⟪(O.a true q) Ψ, (O.a true p) Ψ⟫ + ⟪(O.a false q) Ψ, (O.a false p) Ψ⟫)) -/ ring
    --> ⊢ ∑ p ∈ range M, ∑ q ∈ range M, Y (M + p) (M + q) * (2 * dl p q * ⟪Ψ, Ψ⟫ - O.g Ψ q p) = …
    · dlsimp; /-> ⊢ ∑ x ∈ range M, Y (M + x) (M + x) * (2 * ⟪Ψ, Ψ⟫) - ∑ x ∈ range M, ∑ x_1 ∈ range M, Y (M + x) (M + x_1) * O.g Ψ x_1 x = … -/ sumall
  have e2 : 2 * Σ[p q r t < M] Y (f p q r) t * ∑ s, ⟪v s p q r, O.a s t Ψ⟫ = Σ[p q r u < M] 2 * Y (f r p q) u * O.D Ψ p q r u := by
    have this (p q r t) : ∑ s, ⟪v s p q r, O.a s t Ψ⟫ = O.D Ψ q r p t := by rw [D_sw]; /-> ⊢ ∑ s, ⟪v s p q r, (O.a s t) Ψ⟫ = O.D Ψ r q t p -/ wick [hv, D]
    simp only [this]; /-> ⊢ 2 * ∑ x ∈ range M, ∑ x_1 ∈ range M, ∑ x_2 ∈ range M, ∑ x_3 ∈ range M, Y (f x x_1 x_2) x_3 * O.D Ψ x_1 x_2 x x_3 = … -/ sumring
  have e3 : 2 * Σ[p q r t < M] Y (f p q r) (M+t) * ∑ s, ⟪w s p q r, O.c s t Ψ⟫ = Σ[p q < M] (Σ[k < M] (4 * Y (f p q k) (M+k) - 2 * Y (f p k q) (M+k))) * O.g Ψ p q - Σ[p q r u < M] 2 * Y (f q u r) (M+p) * O.D Ψ p q r u := by
    trans 2 * Σ[p q r t < M] Y (f p q r) (M+t) * (2 * dl r t * O.g Ψ p q - dl q t * O.g Ψ p r - O.D Ψ t p r q)
    --> ⊢ … = 2 * ∑ p ∈ range M, ∑ q ∈ range M, ∑ r ∈ range M, ∑ t ∈ range M, Y (f p q r) (M + t) * (2 * dl r t * O.g Ψ p q - dl q t * O.g Ψ p r - O.D Ψ t p r q)
    · congr 1; refine rc fun p hp => rc fun q hq => rc fun r hr => rc fun t ht => ?_
      --> p : ℕ;  hp : p < M;  q : ℕ;  hq : q < M;  r : ℕ;  hr : r < M;  t : ℕ;  ht : t < M
      --> ⊢ Y (f p q r) (M + t) * ∑ s, ⟪w s p q r, (O.c s t) Ψ⟫ = Y (f p q r) (M + t) * (2 * dl r t * O.g Ψ p q - dl q t * O.g Ψ p r - O.D Ψ t p r q)
      wick [hw, hp, hq, hr, ht, g, D, O.aa t p, O.aa q r, dl_symm t]; ring
    --> ⊢ 2 * ∑ p ∈ range M, ∑ q ∈ range M, ∑ r ∈ range M, ∑ t ∈ range M, Y (f p q r) (M + t) * (2 * dl r t * O.g Ψ p q - dl q t * O.g Ψ p r - O.D Ψ t p r q) = …
    · dlsimp; sumall
  have e4 : Σ[p q r a b c < M] Y (f p q r) (f a b c) * ∑ s, (⟪v s p q r, v s a b c⟫ + ⟪w s p q r, w s a b c⟫) = Σ[p q < M] (Σ[k l < M] (2 * Y (f p k l) (f q k l) - Y (f p k l) (f q l k))) * O.g Ψ p q
      + Σ[p q r u < M] (Σ[k < M] (Y (f k p q) (f k r u) - Y (f p k u) (f r k q) - Y (f p r k) (f u k q) - Y (f p k r) (f u q k)) + 2 * Σ[k < M] Y (f p r k) (f u q k)) * O.D Ψ p q r u := by
    trans Σ[p q r a b c < M] Y (f p q r) (f a b c) * (2 * dl r c * dl q b * O.g Ψ p a - dl r b * dl q c * O.g Ψ p a + dl p a * O.D Ψ q r b c - dl q b * O.D Ψ p c a r - dl r b * O.D Ψ p c q a - dl q c * O.D Ψ p b r a + 2 * dl r c * O.D Ψ p b q a)
    --> ⊢ … = ∑ p ∈ range M, ∑ q ∈ range M, ∑ r ∈ range M, ∑ a ∈ range M, ∑ b ∈ range M, ∑ c ∈ range M, Y (f p q r) (f a b c) * (2 * dl r c * dl q b * O.g Ψ p a - dl r b * dl q c * O.g Ψ p a + dl p a * O.D Ψ q r b c - dl q b * O.D Ψ p c a r - dl r b * O.D Ψ p c q a - dl q c * O.D Ψ p b r a + 2 * dl r c * O.D Ψ p b q a)
    · refine rc fun p hp => rc fun q hq => rc fun r hr => rc fun a ha => rc fun b hb => rc fun c hc => ?_
      --> p : ℕ;  hp : p < M;  q : ℕ;  hq : q < M;  r : ℕ;  hr : r < M;  a : ℕ;  ha : a < M;  b : ℕ;  hb : b < M
      --> c : ℕ;  hc : c < M
      --> ⊢ Y (f p q r) (f a b c) * ∑ s, (⟪v s p q r, v s a b c⟫ + ⟪w s p q r, w s a b c⟫) = Y (f p q r) (f a b c) * (2 * dl r c * dl q b * O.g Ψ p a - dl r b * dl q c * O.g Ψ p a + dl p a * O.D Ψ q r b c - dl q b * O.D Ψ p c a r - dl r b * O.D Ψ p c q a - dl q c * O.D Ψ p b r a + 2 * dl r c * O.D Ψ p b q a)
      wick [hw, hv, hp, hq, hr, ha, hb, hc, g, D, O.aa a q, O.aa a r, O.aa r q, O.aa p b, O.aa p c, O.aa c b]; simp only [real_inner_comm, dl_symm]; ring
    --> ⊢ ∑ p ∈ range M, ∑ q ∈ range M, ∑ r ∈ range M, ∑ a ∈ range M, ∑ b ∈ range M, ∑ c ∈ range M, Y (f p q r) (f a b c) * (2 * dl r c * dl q b * O.g Ψ p a - dl r b * dl q c * O.g Ψ p a + dl p a * O.D Ψ q r b c - dl q b * O.D Ψ p c a r - dl r b * O.D Ψ p c q a - dl q c * O.D Ψ p b r a + 2 * dl r c * O.D Ψ p b q a) = …
    · dlsimp; sumall
  rw [e1, e2, e3, e4] at K
  simp only [Lin, add_mul, sub_mul, sum_add_distrib, sum_sub_distrib] at K ⊢; linarith only [K]
end Orb
end
end BH
end

/-! ## CI -/
set_option autoImplicit false
set_option maxHeartbeats 800000
noncomputable section
namespace BH
open MeasureTheory Finset Real
open scoped RealInnerProductSpace Nat
def uu (t : ℕ → ℕ → ℕ → ℕ → ℝ) (i j a b : ℕ) := 2 * t i j a b - t i j b a
lemma rz {n : ℕ} {f : ℕ → ℝ} (h : ∀ i < n, f i = 0) : Σ[i < n] f i = 0 := sum_eq_zero fun i hi => h i (mem_range.1 hi)
namespace Orb
variable {V : Type*} [SeminormedAddCommGroup V] [InnerProductSpace ℝ V] {v : ℕ} (O : Orb V (5+v)) (F : V) (t : ℕ → ℕ → ℕ → ℕ → ℝ)
def ci : V := F + Σ[i j < 5] Σ[a b < v] (t i j a b / 2) • ∑ s, ∑ r, O.c s (5+a) (O.c r (5+b) (O.a r j (O.a s i F)))
set_option maxHeartbeats 4000000 in
lemma ci_en (n1 : ⟪F, F⟫ = 1) (k1 : ∀ s a, a < v → O.a s (5+a) F = 0) (k2 : ∀ s i, i < 5 → O.c s i F = 0) (ts : ∀ i j a b, t j i b a = t i j a b)
    (h : ℕ → ℕ → ℝ) (W : ℕ → ℕ → ℕ → ℕ → ℝ) (w1 : ∀ p q r u, W q p u r = W p q r u) (w2 : ∀ p q r u, W r u p q = W p q r u)
    (N : ℝ) (P H : ℕ → ℕ → ℝ) (hN : N = 1 + Σ[i j < 5] Σ[a b < v] t i j a b * uu t i j a b)
    (hP : ∀ a b, P a b = 2 * Σ[i j < 5] Σ[c < v] t i j a c * uu t i j b c) (hH : ∀ i j, H i j = 2 * Σ[k < 5] Σ[a b < v] t i k a b * uu t j k a b) :
    ⟪O.ci F t, O.ci F t⟫ = N ∧ Σ[p q < 5+v] h p q * O.g (O.ci F t) p q = Σ[i j < 5] h i j * (2*N*dl i j - H j i) + Σ[a b < v] h (5+a) (5+b) * P a b ∧
    Σ[p q r u < 5+v] W p q r u * O.D (O.ci F t) p q r u =
      Σ[i j k l < 5] W i j k l * (N*(4*dl i k*dl j l - 2*dl i l*dl j k) - 2*dl i k*H l j - 2*dl j l*H k i + dl i l*H k j + dl j k*H l i + 2 * Σ[a b < v] t k l a b * uu t i j a b)
      + 2 * Σ[i j < 5] Σ[a b < v] W i j (5+a) (5+b) * (2 * uu t i j a b)
      + 2 * Σ[a < v] Σ[i < 5] Σ[b < v] Σ[j < 5] W (5+a) i (5+b) j * (2*dl i j*P a b - 2 * Σ[k < 5] Σ[c < v] (t j k a c * uu t i k b c + t k j a c * uu t k i b c))
      + 2 * Σ[a < v] Σ[i j < 5] Σ[b < v] W (5+a) i j (5+b) * (-dl i j*P a b + 2 * Σ[k < 5] Σ[c < v] uu t j k a c * uu t i k b c)
      + Σ[a b c d < v] W (5+a) (5+b) (5+c) (5+d) * (2 * Σ[i j < 5] t i j a b * uu t i j c d) := by
  have hu := ci.eq_1 O F t
  --> hu : O.ci F t = F + ∑ i ∈ range 5, ∑ j ∈ range 5, ∑ a ∈ range v, ∑ b ∈ range v, (t i j a b / 2) • ∑ s, ∑ r, (O.c s (5 + a)) ((O.c r (5 + b)) ((O.a r j) ((O.a s i) F)))
  generalize O.ci F t = u at *
  --> u : V
  --> hu : u = F + ∑ i ∈ range 5, ∑ j ∈ range 5, ∑ a ∈ range v, ∑ b ∈ range v, (t i j a b / 2) • ∑ s, ∑ r, (O.c s (5 + a)) ((O.c r (5 + b)) ((O.a r j) ((O.a s i) F)))
  --> ⊢ ⟪u, u⟫ = N ∧ ∑ p ∈ range (5 + v), ∑ q ∈ range (5 + v), h p q * O.g u p q = … ∧ ∑ p ∈ range (5 + v), ∑ q ∈ range (5 + v), ∑ r ∈ range (5 + v), ∑ u_1 ∈ range (5 + v), W p q r u_1 * O.D u p q r u_1 = …
  have r1 (s r a b w) (ha : a < v) (hb : b < v) : O.a s (5+a) (O.c r (5+b) w) = (if s = r then dl a b else 0) • w - O.c r (5+b) (O.a s (5+a) w) := by rw [O.ac _ _ (by omega) (by omega)]; /-> ⊢ (if s = r then dl (5 + a) (5 + b) else 0) • w - (O.c r (5 + b)) ((O.a s (5 + a)) w) = … -/ simp [dl]
  have r2 (s r a i w) (hi : i < 5) : O.a s (5+a) (O.a r i w) = - O.a r i (O.a s (5+a) w) := O.aa ..
  have r3 (s r a i w) (hi : i < 5) : O.c r i (O.c s (5+a) w) = - O.c s (5+a) (O.c r i w) := O.cc ..
  have r4 (s r i j w) (hi : i < 5) (hj : j < 5) : O.c s i (O.a r j w) = (if r = s then dl i j else 0) • w - O.a r j (O.c s i w) := by rw [O.ac _ _ (by omega) (by omega), dl_symm]; /-> ⊢ (O.c s i) ((O.a r j) w) = (if r = s then dl j i else 0) • w - ((if r = s then dl j i else 0) • w - (O.c s i) ((O.a r j) w)) -/ simp
  have r5 (s r a i w) (hi : i < 5) (ha : a < v) : O.a r i (O.c s (5+a) w) = - O.c s (5+a) (O.a r i w) := by rw [O.ac _ _ (by omega) (by omega)]; /-> ⊢ (if r = s then dl i (5 + a) else 0) • w - (O.c s (5 + a)) ((O.a r i) w) = -(O.c s (5 + a)) ((O.a r i) w) -/ simp [dl, show i ≠ 5+a by omega]
  have au (s a) (ha : a < v) : O.a s (5+a) u = Σ[i j < 5] Σ[b < v] t i j a b • ∑ r, O.c r (5+b) (O.a r j (O.a s i F)) := by
    obtain ⟨w, hw⟩ : ∃ w : ℕ → ℕ → ℕ → V, ∀ i j b, ∑ r, O.c r (5+b) (O.a r j (O.a s i F)) = w i j b := ⟨_, fun _ _ _ => rfl⟩
    trans Σ[i j < 5] Σ[c b < v] (dl a c • (t i j c b/2) • w i j b + dl a b • (t j i b c/2) • w j i c)
    --> ⊢ (O.a s (5 + a)) u = ∑ i ∈ range 5, ∑ j ∈ range 5, ∑ c ∈ range v, ∑ b ∈ range v, (dl a c • (t i j c b / 2) • w i j b + dl a b • (t j i b c / 2) • w j i c)
    · simp only [hu, map_add, k1, ha, zero_add, map_sum, map_smul]
      --> ⊢ ∑ x ∈ range 5, ∑ x_1 ∈ range 5, ∑ x_2 ∈ range v, ∑ x_3 ∈ range v, (t x x_1 x_2 x_3 / 2) • ∑ x_4, ∑ x_5, (O.a s (5 + a)) ((O.c x_4 (5 + x_2)) ((O.c x_5 (5 + x_3)) ((O.a x_5 x_1) ((O.a x_4 x) F)))) = …
      refine rc fun i hi => rc fun j hj => rc fun c hc => rc fun b hb => ?_
      --> i : ℕ;  hi : i < 5;  j : ℕ;  hj : j < 5;  c : ℕ;  hc : c < v;  b : ℕ;  hb : b < v
      --> ⊢ (t i j c b / 2) • ∑ x, ∑ x_1, (O.a s (5 + a)) ((O.c x (5 + c)) ((O.c x_1 (5 + b)) ((O.a x_1 j) ((O.a x i) F)))) = dl a c • (t i j c b / 2) • w i j b + dl a b • (t j i b c / 2) • w j i c
      simp only [Fintype.sum_bool, r1, r2, r3, r4, r5, k1, k2, map_add, map_sub, map_neg, map_smul, map_zero, neg_zero, sub_zero, zero_sub, inner_add_left, inner_sub_left, inner_neg_left, real_inner_smul_left, if_true, if_false, Bool.false_eq_true, Bool.true_eq_false, zero_smul, inner_zero_left, ← hw, ha, hb, hc, hi, hj, ts i j, O.aa i j]; cases s <;> simp <;> module
    --> ⊢ ∑ i ∈ range 5, ∑ j ∈ range 5, ∑ c ∈ range v, ∑ b ∈ range v, (dl a c • (t i j c b / 2) • w i j b + dl a b • (t j i b c / 2) • w j i c) = …
    · simp only [hw, sum_add_distrib, dl, ite_smul, one_smul, zero_smul, sum_ite_irrel, sum_const_zero, sum_ite_eq, mem_range, ha, if_true]
      --> ⊢ ∑ x ∈ range 5, ∑ x_1 ∈ range 5, ∑ x_2 ∈ range v, (t x x_1 a x_2 / 2) • w x x_1 x_2 + ∑ x ∈ range 5, ∑ x_1 ∈ range 5, ∑ x_2 ∈ range v, (t x_1 x a x_2 / 2) • w x_1 x x_2 = ∑ x ∈ range 5, ∑ x_1 ∈ range 5, ∑ x_2 ∈ range v, t x x_1 a x_2 • w x x_1 x_2
      nth_rw 1 [sum_comm]; simp only [← sum_add_distrib, ← add_smul, add_halves]; /-> ⊢ ∑ x ∈ range 5, ∑ x_1 ∈ range 5, ∑ x_2 ∈ range v, t x_1 x a x_2 • w x_1 x x_2 = … -/ exact sum_comm
  have cu (s i) (hi : i < 5) : O.c s i u = Σ[j < 5] Σ[a b < v] (-t i j a b) • ∑ r, O.c s (5+a) (O.c r (5+b) (O.a r j F)) := by
    obtain ⟨w, hw⟩ : ∃ w : ℕ → ℕ → ℕ → V, ∀ j a b, ∑ r, O.c s (5+a) (O.c r (5+b) (O.a r j F)) = w j a b := ⟨_, fun _ _ _ => rfl⟩
    trans Σ[k j < 5] Σ[a b < v] (dl i k • (-t k j a b/2) • w j a b + dl i j • (-t j k b a/2) • w k b a)
    --> ⊢ (O.c s i) u = ∑ k ∈ range 5, ∑ j ∈ range 5, ∑ a ∈ range v, ∑ b ∈ range v, (dl i k • (-t k j a b / 2) • w j a b + dl i j • (-t j k b a / 2) • w k b a)
    · simp only [hu, map_add, k2, hi, zero_add, map_sum, map_smul]
      --> ⊢ ∑ x ∈ range 5, ∑ x_1 ∈ range 5, ∑ x_2 ∈ range v, ∑ x_3 ∈ range v, (t x x_1 x_2 x_3 / 2) • ∑ x_4, ∑ x_5, (O.c s i) ((O.c x_4 (5 + x_2)) ((O.c x_5 (5 + x_3)) ((O.a x_5 x_1) ((O.a x_4 x) F)))) = …
      refine rc fun k hk => rc fun j hj => rc fun a ha => rc fun b hb => ?_
      --> k : ℕ;  hk : k < 5;  j : ℕ;  hj : j < 5;  a : ℕ;  ha : a < v;  b : ℕ;  hb : b < v
      --> ⊢ (t k j a b / 2) • ∑ x, ∑ x_1, (O.c s i) ((O.c x (5 + a)) ((O.c x_1 (5 + b)) ((O.a x_1 j) ((O.a x k) F)))) = dl i k • (-t k j a b / 2) • w j a b + dl i j • (-t j k b a / 2) • w k b a
      simp only [Fintype.sum_bool, r1, r2, r3, r4, r5, k1, k2, map_add, map_sub, map_neg, map_smul, map_zero, neg_zero, sub_zero, zero_sub, inner_add_left, inner_sub_left, inner_neg_left, real_inner_smul_left, if_true, if_false, Bool.false_eq_true, Bool.true_eq_false, zero_smul, inner_zero_left, ← hw, ha, hb, hk, hi, hj, ts k j, O.cc (5+b) (5+a)]; cases s <;> simp <;> module
    --> ⊢ ∑ k ∈ range 5, ∑ j ∈ range 5, ∑ a ∈ range v, ∑ b ∈ range v, (dl i k • (-t k j a b / 2) • w j a b + dl i j • (-t j k b a / 2) • w k b a) = …
    · simp only [hw, sum_add_distrib, dl, ite_smul, one_smul, zero_smul, sum_ite_irrel, sum_const_zero, sum_ite_eq, mem_range, hi, if_true]
      --> ⊢ ∑ x ∈ range 5, ∑ x_1 ∈ range v, ∑ x_2 ∈ range v, (-t i x x_1 x_2 / 2) • w x x_1 x_2 + ∑ x ∈ range 5, ∑ x_1 ∈ range v, ∑ x_2 ∈ range v, (-t i x x_2 x_1 / 2) • w x x_2 x_1 = ∑ x ∈ range 5, ∑ x_1 ∈ range v, ∑ x_2 ∈ range v, -t i x x_1 x_2 • w x x_1 x_2
      rw [← sum_add_distrib]; refine rc fun j _ => ?_
      --> j : ℕ;  x✝ : j < 5
      --> ⊢ ∑ x ∈ range v, ∑ x_1 ∈ range v, (-t i j x x_1 / 2) • w j x x_1 + ∑ x ∈ range v, ∑ x_1 ∈ range v, (-t i j x_1 x / 2) • w j x_1 x = ∑ x ∈ range v, ∑ x_1 ∈ range v, -t i j x x_1 • w j x x_1
      nth_rw 1 [sum_comm]; simp only [← sum_add_distrib, ← add_smul, add_halves]; /-> ⊢ ∑ x ∈ range v, ∑ x_1 ∈ range v, -t i j x_1 x • w j x_1 x = … -/ exact sum_comm
  have m0 : ⟪F, u⟫ = 1 := by
    rw [hu, inner_add_right, n1, add_eq_left]; insimp; /-> ⊢ ∑ x ∈ range 5, ∑ x_1 ∈ range 5, ∑ x_2 ∈ range v, ∑ x_3 ∈ range v, t x x_1 x_2 x_3 / 2 * ∑ x_4, ∑ i, ⟪F, (O.c x_4 (5 + x_2)) ((O.c i (5 + x_3)) ((O.a i x_1) ((O.a x_4 x) F)))⟫ = 0 -/ exact rz fun _ _ => rz fun _ _ => rz fun a ha => rz fun _ _ => by simp [O.adj', k1, ha]
  have aau (s r a b) (ha : a < v) (hb : b < v) : O.a r (5+b) (O.a s (5+a) u) = Σ[i j < 5] t i j a b • O.a r j (O.a s i F) := by
    simp only [au, ha, map_sum, map_smul]; refine rc fun i hi => rc fun j hj => ?_
    --> i : ℕ;  hi : i < 5;  j : ℕ;  hj : j < 5
    --> ⊢ ∑ x ∈ range v, t i j a x • ∑ x_1, (O.a r (5 + b)) ((O.c x_1 (5 + x)) ((O.a x_1 j) ((O.a s i) F))) = t i j a b • (O.a r j) ((O.a s i) F)
    trans Σ[c < v] dl b c • t i j a c • O.a r j (O.a s i F)
    --> ⊢ … = ∑ c ∈ range v, dl b c • t i j a c • (O.a r j) ((O.a s i) F)
    · refine rc fun c hc => ?_
      --> c : ℕ;  hc : c < v
      --> ⊢ t i j a c • ∑ x, (O.a r (5 + b)) ((O.c x (5 + c)) ((O.a x j) ((O.a s i) F))) = …
      simp only [Fintype.sum_bool, r1, r2, r3, r4, r5, k1, k2, map_add, map_sub, map_neg, map_smul, map_zero, neg_zero, sub_zero, zero_sub, inner_add_left, inner_sub_left, inner_neg_left, real_inner_smul_left, if_true, if_false, Bool.false_eq_true, Bool.true_eq_false, zero_smul, inner_zero_left, ha, hb, hc, hi, hj]; /-> ⊢ t i j a c • ((if r = true then dl b c else 0) • (O.a true j) ((O.a s i) F) + (if r = false then dl b c else 0) • (O.a false j) ((O.a s i) F)) = … -/ cases r <;> simp <;> module
    --> ⊢ ∑ c ∈ range v, dl b c • t i j a c • (O.a r j) ((O.a s i) F) = t i j a b • (O.a r j) ((O.a s i) F)
    · simp [dl, hb]
  have m1 (s r a i) (ha : a < v) (hi : i < 5) : ⟪O.c s (5+a) (O.a r i F), u⟫ = 0 := by
    rw [O.adj, au _ _ ha]; insimp
    --> ⊢ ∑ x ∈ range 5, ∑ x_1 ∈ range 5, ∑ x_2 ∈ range v, t x x_1 a x_2 * ∑ i_1, ⟪(O.a r i) F, (O.c i_1 (5 + x_2)) ((O.a i_1 x_1) ((O.a s x) F))⟫ = 0
    exact sum_eq_zero fun _ _ => sum_eq_zero fun _ _ => sum_eq_zero fun b hb => by simp [O.adj', r2, hi, k1, mem_range.1 hb]
  have m3 (s r q a b c w) (ha : a < v) (hb : b < v) (hc : c < v) : ⟪O.c s (5+a) (O.c r (5+b) (O.c q (5+c) w)), u⟫ = 0 := by
    rw [O.adj, O.adj, O.adj, aau _ _ _ _ ha hb]; simp only [map_sum, map_smul]; insimp
    --> ⊢ ∑ x ∈ range 5, ∑ x_1 ∈ range 5, t x x_1 a b * ⟪w, (O.a q (5 + c)) ((O.a r x_1) ((O.a s x) F))⟫ = 0
    exact sum_eq_zero fun _ hi => sum_eq_zero fun _ hj => by simp [r2, k1, hc, mem_range.1 hi, mem_range.1 hj]
  have m2 (s r s' r' a b i j) (ha : a < v) (hb : b < v) (hi : i < 5) (hj : j < 5) : ⟪O.c s (5+a) (O.c r (5+b) (O.a r' j (O.a s' i F))), u⟫ =
      (if s = s' then if r = r' then t i j a b else 0 else 0) - (if s = r' then if r = s' then t j i a b else 0 else 0) := by
    rw [O.adj, O.adj, aau _ _ _ _ ha hb]; insimp
    --> ⊢ ∑ x ∈ range 5, ∑ x_1 ∈ range 5, t x x_1 a b * ⟪(O.a r' j) ((O.a s' i) F), (O.a r x_1) ((O.a s x) F)⟫ = …
    trans Σ[k l < 5] t k l a b * ((if s' = s then dl k i else 0) * (if r' = r then dl l j else 0) - (if r' = s then dl k j else 0) * (if s' = r then dl l i else 0))
    --> ⊢ … = ∑ k ∈ range 5, ∑ l ∈ range 5, t k l a b * (((if s' = s then dl k i else 0) * if r' = r then dl l j else 0) - (if r' = s then dl k j else 0) * if s' = r then dl l i else 0)
    · refine rc fun k hk => rc fun l hl => ?_
      --> k : ℕ;  hk : k < 5;  l : ℕ;  hl : l < 5
      --> ⊢ t k l a b * ⟪(O.a r' j) ((O.a s' i) F), (O.a r l) ((O.a s k) F)⟫ = …
      rw [← O.adj, ← O.adj]; simp only [Fintype.sum_bool, r1, r2, r3, r4, r5, k1, k2, map_add, map_sub, map_neg, map_smul, map_zero, neg_zero, sub_zero, zero_sub, inner_add_left, inner_sub_left, inner_neg_left, real_inner_smul_left, if_true, if_false, Bool.false_eq_true, Bool.true_eq_false, zero_smul, inner_zero_left, hi, hj, hk, hl, n1]; /-> ⊢ t k l a b * ((if r' = r then dl l j else 0) * ((if s' = s then dl k i else 0) * 1) - (if s' = r then dl l i else 0) * ((if r' = s then dl k j else 0) * 1)) = … -/ ring
    --> ⊢ ∑ k ∈ range 5, ∑ l ∈ range 5, t k l a b * (((if s' = s then dl k i else 0) * if r' = r then dl l j else 0) - (if r' = s then dl k j else 0) * if s' = r then dl l i else 0) = …
    · cases s <;> cases r <;> cases s' <;> cases r' <;> simp [dl, mul_sub, hi, hj]
  have nn : ⟪u, u⟫ = N := by
    nth_rw 1 [hu]; rw [inner_add_left, m0, hN]; congr 1; insimp
    --> ⊢ ∑ x ∈ range 5, ∑ x_1 ∈ range 5, ∑ x_2 ∈ range v, ∑ x_3 ∈ range v, t x x_1 x_2 x_3 / 2 * ∑ x_4, ∑ i, ⟪(O.c x_4 (5 + x_2)) ((O.c i (5 + x_3)) ((O.a i x_1) ((O.a x_4 x) F))), u⟫ = ∑ i ∈ range 5, ∑ j ∈ range 5, ∑ a ∈ range v, ∑ b ∈ range v, t i j a b * uu t i j a b
    refine rc fun i hi => rc fun j hj => rc fun a ha => rc fun b hb => ?_
    --> i : ℕ;  hi : i < 5;  j : ℕ;  hj : j < 5;  a : ℕ;  ha : a < v;  b : ℕ;  hb : b < v
    --> ⊢ t i j a b / 2 * ∑ x, ∑ i_1, ⟪(O.c x (5 + a)) ((O.c i_1 (5 + b)) ((O.a i_1 j) ((O.a x i) F))), u⟫ = t i j a b * uu t i j a b
    simp only [Fintype.sum_bool, r1, r2, r3, r4, r5, k1, k2, map_add, map_sub, map_neg, map_smul, map_zero, neg_zero, sub_zero, zero_sub, inner_add_left, inner_sub_left, inner_neg_left, real_inner_smul_left, if_true, if_false, Bool.false_eq_true, Bool.true_eq_false, zero_smul, inner_zero_left, m2, ha, hb, hi, hj, uu, ts i j]; /-> ⊢ t i j a b / 2 * (t i j a b - t i j b a + t i j a b + (t i j a b + (t i j a b - t i j b a))) = t i j a b * (2 * t i j a b - t i j b a) -/ ring
  have LA (a) (ha : a < v) (w : Bool → V) : ∑ s, ⟪O.a s (5+a) u, w s⟫ = Σ[i j < 5] Σ[b < v] t i j a b * ∑ s, ∑ r, ⟪O.c r (5+b) (O.a r j (O.a s i F)), w s⟫ := by
    simp only [au, ha]; insimp; /-> ⊢ ∑ x, ∑ x_1 ∈ range 5, ∑ x_2 ∈ range 5, ∑ x_3 ∈ range v, t x_1 x_2 a x_3 * ∑ i, ⟪(O.c i (5 + x_3)) ((O.a i x_2) ((O.a x x_1) F)), w x⟫ = … -/ sumring
  have LC (i) (hi : i < 5) (w : Bool → V) : ∑ s, ⟪O.c s i u, w s⟫ = Σ[j < 5] Σ[a b < v] -t i j a b * ∑ s, ∑ r, ⟪O.c s (5+a) (O.c r (5+b) (O.a r j F)), w s⟫ := by
    simp only [cu, hi]; insimp; /-> ⊢ ∑ x, ∑ x_1 ∈ range 5, ∑ x_2 ∈ range v, ∑ x_3 ∈ range v, -t i x_1 x_2 x_3 * ∑ i, ⟪(O.c x (5 + x_2)) ((O.c i (5 + x_3)) ((O.a i x_1) F)), w x⟫ = … -/ sumring
  have LD (a) (ha : a < v) (p q z) : O.D u (5+a) p q z = Σ[i j < 5] Σ[b < v] t i j a b * ∑ s, ∑ r, ∑ y, ⟪O.c s q (O.c y z (O.a y p (O.c r (5+b) (O.a r j (O.a s i F))))), u⟫ := by
    simp only [D, au, ha, map_sum, map_smul, O.adj]; insimp; /-> ⊢ ∑ x, ∑ x_1, ∑ x_2 ∈ range 5, ∑ x_3 ∈ range 5, ∑ x_4 ∈ range v, t x_2 x_3 a x_4 * ∑ i, ⟪(O.a x_1 p) ((O.c i (5 + x_4)) ((O.a i x_3) ((O.a x x_2) F))), (O.a x_1 z) ((O.a x q) u)⟫ = ∑ x ∈ range 5, ∑ x_1 ∈ range 5, ∑ x_2 ∈ range v, t x x_1 a x_2 * ∑ x_3, ∑ x_4, ∑ x_5, ⟪(O.a x_5 p) ((O.c x_4 (5 + x_2)) ((O.a x_4 x_1) ((O.a x_3 x) F))), (O.a x_5 z) ((O.a x_3 q) u)⟫ -/ sumring
  have gvv (a b) (ha : a < v) (hb : b < v) : O.g u (5+a) (5+b) = P a b := by
    rw [g, LA a ha, hP]; simp only [mul_sum (range _), ← O.adj]
    --> ⊢ ∑ x ∈ range 5, ∑ x_1 ∈ range 5, ∑ x_2 ∈ range v, t x x_1 a x_2 * ∑ x_3, ∑ x_4, ⟪(O.c x_3 (5 + b)) ((O.c x_4 (5 + x_2)) ((O.a x_4 x_1) ((O.a x_3 x) F))), u⟫ = ∑ x ∈ range 5, ∑ x_1 ∈ range 5, ∑ i ∈ range v, 2 * (t x x_1 a i * uu t x x_1 b i)
    refine rc fun i hi => rc fun j hj => rc fun c hc => ?_
    --> i : ℕ;  hi : i < 5;  j : ℕ;  hj : j < 5;  c : ℕ;  hc : c < v
    --> ⊢ t i j a c * ∑ x, ∑ x_1, ⟪(O.c x (5 + b)) ((O.c x_1 (5 + c)) ((O.a x_1 j) ((O.a x i) F))), u⟫ = 2 * (t i j a c * uu t i j b c)
    simp only [Fintype.sum_bool, r1, r2, r3, r4, r5, k1, k2, map_add, map_sub, map_neg, map_smul, map_zero, neg_zero, sub_zero, zero_sub, inner_add_left, inner_sub_left, inner_neg_left, real_inner_smul_left, if_true, if_false, Bool.false_eq_true, Bool.true_eq_false, zero_smul, inner_zero_left, m2, ha, hb, hc, hi, hj, uu, ts i j]; /-> ⊢ t i j a c * (t i j b c - t i j c b + t i j b c + (t i j b c + (t i j b c - t i j c b))) = 2 * (t i j a c * (2 * t i j b c - t i j c b)) -/ ring
  have gvo (a k) (ha : a < v) (hk : k < 5) : O.g u (5+a) k = 0 := by
    rw [g, LA a ha]; simp only [← O.adj]
    --> ⊢ ∑ x ∈ range 5, ∑ x_1 ∈ range 5, ∑ x_2 ∈ range v, t x x_1 a x_2 * ∑ x_3, ∑ x_4, ⟪(O.c x_3 k) ((O.c x_4 (5 + x_2)) ((O.a x_4 x_1) ((O.a x_3 x) F))), u⟫ = 0
    refine rz fun i hi => rz fun j hj => rz fun c hc => ?_
    --> i : ℕ;  hi : i < 5;  j : ℕ;  hj : j < 5;  c : ℕ;  hc : c < v
    --> ⊢ t i j a c * ∑ x, ∑ x_1, ⟪(O.c x k) ((O.c x_1 (5 + c)) ((O.a x_1 j) ((O.a x i) F))), u⟫ = 0
    simp only [Fintype.sum_bool, r1, r2, r3, r4, r5, k1, k2, map_add, map_sub, map_neg, map_smul, map_zero, neg_zero, sub_zero, zero_sub, inner_add_left, inner_sub_left, inner_neg_left, real_inner_smul_left, if_true, if_false, Bool.false_eq_true, Bool.true_eq_false, zero_smul, inner_zero_left, m1, ha, hk, hc, hi, hj]; /-> ⊢ t i j a c * (-(dl k j * 0 - dl k i * 0) + -(0 * 0 - dl k i * 0) + (-(0 * 0 - dl k i * 0) + -(dl k j * 0 - dl k i * 0))) = 0 -/ ring
  have cc (i j) (hi : i < 5) (hj : j < 5) : ∑ s, ⟪O.c s i u, O.c s j u⟫ = H i j := by
    rw [LC i hi, hH]; simp only [mul_sum (range _), O.adj']
    --> ⊢ ∑ x ∈ range 5, ∑ x_1 ∈ range v, ∑ x_2 ∈ range v, -t i x x_1 x_2 * ∑ x_3, ∑ x_4, ⟪(O.a x_3 j) ((O.c x_3 (5 + x_1)) ((O.c x_4 (5 + x_2)) ((O.a x_4 x) F))), u⟫ = ∑ x ∈ range 5, ∑ x_1 ∈ range v, ∑ i_1 ∈ range v, 2 * (t i x x_1 i_1 * uu t j x x_1 i_1)
    refine rc fun k hk => rc fun a ha => rc fun b hb => ?_
    --> k : ℕ;  hk : k < 5;  a : ℕ;  ha : a < v;  b : ℕ;  hb : b < v
    --> ⊢ -t i k a b * ∑ x, ∑ x_1, ⟪(O.a x j) ((O.c x (5 + a)) ((O.c x_1 (5 + b)) ((O.a x_1 k) F))), u⟫ = 2 * (t i k a b * uu t j k a b)
    simp only [Fintype.sum_bool, r1, r2, r3, r4, r5, k1, k2, map_add, map_sub, map_neg, map_smul, map_zero, neg_zero, sub_zero, zero_sub, inner_add_left, inner_sub_left, inner_neg_left, real_inner_smul_left, if_true, if_false, Bool.false_eq_true, Bool.true_eq_false, zero_smul, inner_zero_left, m2, ha, hb, hk, hi, hj, uu, ts j k]; /-> ⊢ -t i k a b * (- -(t j k b a - t j k a b) + - - -t j k a b + (- - -t j k a b + - -(t j k b a - t j k a b))) = 2 * (t i k a b * (2 * t j k a b - t j k b a)) -/ ring
  have goo (i j) (hi : i < 5) (hj : j < 5) : O.g u i j = 2*N*dl i j - H j i := by
    rw [← cc j i hj hi]; wick [g, Nat.lt_add_right v hi, Nat.lt_add_right v hj, nn]; /-> ⊢ ⟪(O.a true i) u, (O.a true j) u⟫ + ⟪(O.a false i) u, (O.a false j) u⟫ = 2 * N * dl i j - (dl i j * N - ⟪(O.a true i) u, (O.a true j) u⟫ + (dl i j * N - ⟪(O.a false i) u, (O.a false j) u⟫)) -/ ring
  have d4 (i j k l) (hi : i < 5) (hj : j < 5) (hk : k < 5) (hl : l < 5) : O.D u i j k l = N*(4*dl i k*dl j l - 2*dl i l*dl j k) - 2*dl i k*H l j - 2*dl j l*H k i + dl i l*H k j + dl j k*H l i + 2 * Σ[a b < v] t k l a b * uu t i j a b := by
    have : 2 * Σ[a b < v] t k l a b * uu t i j a b = ∑ s, ⟪O.c s k u, ∑ r, O.a r l (O.c r j (O.c s i u))⟫ := by
      trans Σ[m < 5] Σ[a b < v] dl l m * (2 * (t k m a b * uu t i j a b))
      --> ⊢ … = ∑ m ∈ range 5, ∑ a ∈ range v, ∑ b ∈ range v, dl l m * (2 * (t k m a b * uu t i j a b))
      · simp [dl, hl, mul_sum]
      --> ⊢ ∑ m ∈ range 5, ∑ a ∈ range v, ∑ b ∈ range v, dl l m * (2 * (t k m a b * uu t i j a b)) = …
      rw [LC k hk]; refine rc fun m hm => rc fun a ha => rc fun b hb => ?_
      --> m : ℕ;  hm : m < 5;  a : ℕ;  ha : a < v;  b : ℕ;  hb : b < v
      --> ⊢ … = -t k m a b * ∑ s, ∑ r, ⟪(O.c s (5 + a)) ((O.c r (5 + b)) ((O.a r m) F)), …⟫
      simp only [inner_sum, ← O.adj, O.adj']
      --> ⊢ … = -t k m a b * ∑ x, ∑ x_1, ∑ x_2, ⟪(O.a x i) ((O.a x_2 j) ((O.c x_2 l) ((O.c x (5 + a)) ((O.c x_1 (5 + b)) ((O.a x_1 m) F))))), u⟫
      simp only [Fintype.sum_bool, r1, r2, r3, r4, r5, k1, k2, map_add, map_sub, map_neg, map_smul, map_zero, neg_zero, sub_zero, zero_sub, inner_add_left, inner_sub_left, inner_neg_left, real_inner_smul_left, if_true, if_false, Bool.false_eq_true, Bool.true_eq_false, zero_smul, inner_zero_left, m2, ha, hb, hk, hi, hj, hl, hm, uu, ts i j]; /-> ⊢ dl l m * (2 * (t k m a b * (2 * t i j a b - t i j b a))) = -t k m a b * (- -(dl l m * - - - -(t i j b a - t i j a b)) + - -(0 * 0) + (- -(0 * 0) + - -(dl l m * - - - - -t i j a b)) + (- -(dl l m * - - - - -t i j a b) + - -(0 * 0) + (- -(0 * 0) + - -(dl l m * - - - -(t i j b a - t i j a b))))) -/ ring
    simp only [this, ← cc, hi, hj, hk, hl]
    --> ⊢ O.D u i j k l = … - 2 * dl i k * ∑ s, ⟪(O.c s l) u, (O.c s j) u⟫ - 2 * dl j l * ∑ s, ⟪(O.c s k) u, (O.c s i) u⟫ + dl i l * ∑ s, ⟪(O.c s k) u, (O.c s j) u⟫ + dl j k * ∑ s, ⟪(O.c s l) u, (O.c s i) u⟫ + ∑ s, ⟪(O.c s k) u, ∑ r, (O.a r l) ((O.c r j) ((O.c s i) u))⟫
    wick [D, Nat.lt_add_right v hi, Nat.lt_add_right v hj, Nat.lt_add_right v hk, Nat.lt_add_right v hl, nn, O.aa k l, O.aa i j, O.cc l k]; simp only [real_inner_comm, dl_symm]; ring
  have d1 (a i j k) (ha : a < v) (hi : i < 5) (hj : j < 5) (hk : k < 5) : O.D u (5+a) i j k = 0 := by
    rw [LD a ha]; refine rz fun l hl => rz fun m hm => rz fun c hc => ?_
    --> l : ℕ;  hl : l < 5;  m : ℕ;  hm : m < 5;  c : ℕ;  hc : c < v
    --> ⊢ t l m a c * ∑ s, ∑ r, ∑ y, ⟪(O.c s j) ((O.c y k) ((O.a y i) ((O.c r (5 + c)) ((O.a r m) ((O.a s l) F))))), u⟫ = 0
    simp only [Fintype.sum_bool, r1, r2, r3, r4, r5, k1, k2, map_add, map_sub, map_neg, map_smul, map_zero, neg_zero, sub_zero, zero_sub, inner_add_left, inner_sub_left, inner_neg_left, real_inner_smul_left, if_true, if_false, Bool.false_eq_true, Bool.true_eq_false, zero_smul, inner_zero_left, m1, ha, hc, hi, hj, hk, hl, hm]; ring
  have d3 (a b c i) (ha : a < v) (hb : b < v) (hc : c < v) (hi : i < 5) : O.D u (5+a) (5+b) (5+c) i = 0 := by
    rw [LD a ha]; refine rz fun l hl => rz fun m hm => rz fun d hd => ?_
    --> l : ℕ;  hl : l < 5;  m : ℕ;  hm : m < 5;  d : ℕ;  hd : d < v
    --> ⊢ t l m a d * ∑ s, ∑ r, ∑ y, ⟪(O.c s (5 + c)) ((O.c y i) ((O.a y (5 + b)) ((O.c r (5 + d)) ((O.a r m) ((O.a s l) F))))), u⟫ = 0
    simp only [Fintype.sum_bool, r1, r2, r3, r4, r5, k1, k2, map_add, map_sub, map_neg, map_smul, map_zero, neg_zero, sub_zero, zero_sub, inner_add_left, inner_sub_left, inner_neg_left, real_inner_smul_left, if_true, if_false, Bool.false_eq_true, Bool.true_eq_false, zero_smul, inner_zero_left, m1, ha, hb, hc, hd, hi, hl, hm]; /-> ⊢ t l m a d * (dl b d * (dl i m * 0 - dl i l * 0) + 0 * (0 * 0 - 0 * 0) + (0 * (0 * 0 - dl i l * 0) + dl b d * (dl i m * 0 - 0 * 0)) + (dl b d * (dl i m * 0 - 0 * 0) + 0 * (0 * 0 - dl i l * 0) + (0 * (0 * 0 - 0 * 0) + dl b d * (dl i m * 0 - dl i l * 0)))) = 0 -/ ring
  have dh (p q r z) : O.D u r z p q = O.D u p q r z := by simp only [D, real_inner_comm]
  have d2 (i j a b) (ha : a < v) (hb : b < v) (hi : i < 5) (hj : j < 5) : O.D u i j (5+a) (5+b) = 2 * uu t i j a b := by
    rw [dh, LD a ha]
    --> ⊢ ∑ i_1 ∈ range 5, ∑ j_1 ∈ range 5, ∑ b_1 ∈ range v, t i_1 j_1 a b_1 * ∑ s, ∑ r, ∑ y, ⟪(O.c s i) ((O.c y j) ((O.a y (5 + b)) ((O.c r (5 + b_1)) ((O.a r j_1) ((O.a s i_1) F))))), u⟫ = 2 * uu t i j a b
    trans Σ[k l < 5] Σ[c < v] t k l a c * dl b c * (4 * dl i k * dl j l - 2 * dl j k * dl i l)
    --> ⊢ … = ∑ k ∈ range 5, ∑ l ∈ range 5, ∑ c ∈ range v, t k l a c * dl b c * (4 * dl i k * dl j l - 2 * dl j k * dl i l)
    · refine rc fun k hk => rc fun l hl => rc fun c hc => ?_
      --> k : ℕ;  hk : k < 5;  l : ℕ;  hl : l < 5;  c : ℕ;  hc : c < v
      --> ⊢ t k l a c * ∑ s, ∑ r, ∑ y, ⟪(O.c s i) ((O.c y j) ((O.a y (5 + b)) ((O.c r (5 + c)) ((O.a r l) ((O.a s k) F))))), u⟫ = …
      simp only [Fintype.sum_bool, r1, r2, r3, r4, r5, k1, k2, map_add, map_sub, map_neg, map_smul, map_zero, neg_zero, sub_zero, zero_sub, inner_add_left, inner_sub_left, inner_neg_left, real_inner_smul_left, if_true, if_false, Bool.false_eq_true, Bool.true_eq_false, zero_smul, inner_zero_left, m0, ha, hb, hc, hi, hj, hk, hl]; /-> ⊢ t k l a c * (dl b c * (dl j l * (dl i k * 1) - dl j k * (dl i l * 1)) + 0 * (0 * (dl i k * 1) - 0 * (dl i l * 1)) + (0 * (0 * (dl i k * 1) - dl j k * (0 * 1)) + dl b c * (dl j l * (dl i k * 1) - 0 * (0 * 1))) + (dl b c * (dl j l * (dl i k * 1) - 0 * (0 * 1)) + 0 * (0 * (dl i k * 1) - dl j k * (0 * 1)) + (0 * (0 * (dl i k * 1) - 0 * (dl i l * 1)) + dl b c * (dl j l * (dl i k * 1) - dl j k * (dl i l * 1))))) = … -/ ring
    --> ⊢ ∑ k ∈ range 5, ∑ l ∈ range 5, ∑ c ∈ range v, t k l a c * dl b c * (4 * dl i k * dl j l - 2 * dl j k * dl i l) = 2 * uu t i j a b
    · simp [dl, mul_sub, hi, hj, hb, uu, ts i j]; /-> ⊢ t i j a b * 4 - t i j b a * 2 = 2 * (2 * t i j a b) - 2 * t i j b a -/ ring
  have d5 (a b c d) (ha : a < v) (hb : b < v) (hc : c < v) (hd : d < v) : O.D u (5+a) (5+b) (5+c) (5+d) = 2 * Σ[i j < 5] t i j a b * uu t i j c d := by
    rw [LD a ha]; simp only [mul_sum (range _)]; refine rc fun i hi => rc fun j hj => ?_
    --> i : ℕ;  hi : i < 5;  j : ℕ;  hj : j < 5
    --> ⊢ ∑ b_1 ∈ range v, t i j a b_1 * ∑ s, ∑ r, ∑ y, ⟪(O.c s (5 + c)) ((O.c y (5 + d)) ((O.a y (5 + b)) ((O.c r (5 + b_1)) ((O.a r j) ((O.a s i) F))))), u⟫ = 2 * (t i j a b * uu t i j c d)
    trans Σ[e < v] dl b e * (2 * (t i j a e * uu t i j c d))
    --> ⊢ … = ∑ e ∈ range v, dl b e * (2 * (t i j a e * uu t i j c d))
    · refine rc fun e he => ?_
      --> e : ℕ;  he : e < v
      --> ⊢ t i j a e * ∑ s, ∑ r, ∑ y, ⟪(O.c s (5 + c)) ((O.c y (5 + d)) ((O.a y (5 + b)) ((O.c r (5 + e)) ((O.a r j) ((O.a s i) F))))), u⟫ = …
      simp only [Fintype.sum_bool, r1, r2, r3, r4, r5, k1, k2, map_add, map_sub, map_neg, map_smul, map_zero, neg_zero, sub_zero, zero_sub, inner_add_left, inner_sub_left, inner_neg_left, real_inner_smul_left, if_true, if_false, Bool.false_eq_true, Bool.true_eq_false, zero_smul, inner_zero_left, m2, ha, hb, hc, hd, he, hi, hj, uu, ts i j]; /-> ⊢ t i j a e * (dl b e * (t i j c d - t i j d c) + 0 * 0 + (0 * 0 + dl b e * t i j c d) + (dl b e * t i j c d + 0 * 0 + (0 * 0 + dl b e * (t i j c d - t i j d c)))) = dl b e * (2 * (t i j a e * (2 * t i j c d - t i j d c))) -/ ring
    --> ⊢ ∑ e ∈ range v, dl b e * (2 * (t i j a e * uu t i j c d)) = 2 * (t i j a b * uu t i j c d)
    · simp [dl, hb]
  have d6 (a i b j) (ha : a < v) (hb : b < v) (hi : i < 5) (hj : j < 5) : O.D u (5+a) i (5+b) j = 2*dl i j*P a b - 2 * Σ[k < 5] Σ[c < v] (t j k a c * uu t i k b c + t k j a c * uu t k i b c) := by
    rw [LD a ha, hP, dl_symm]; generalize e : dl j i = x
    --> x : ℝ;  e : dl j i = x
    --> ⊢ ∑ i_1 ∈ range 5, ∑ j_1 ∈ range 5, ∑ b_1 ∈ range v, t i_1 j_1 a b_1 * ∑ s, ∑ r, ∑ y, ⟪(O.c s (5 + b)) ((O.c y j) ((O.a y i) ((O.c r (5 + b_1)) ((O.a r j_1) ((O.a s i_1) F))))), u⟫ = 2 * x * (2 * ∑ i ∈ range 5, ∑ j ∈ range 5, ∑ c ∈ range v, t i j a c * uu t i j b c) - …
    trans Σ[k l < 5] Σ[c < v] t k l a c * (4 * x * uu t k l b c - 2 * dl j k * uu t i l b c - 2 * dl j l * uu t k i b c)
    --> ⊢ … = ∑ k ∈ range 5, ∑ l ∈ range 5, ∑ c ∈ range v, t k l a c * (4 * x * uu t k l b c - 2 * dl j k * uu t i l b c - 2 * dl j l * uu t k i b c)
    · refine rc fun k hk => rc fun l hl => rc fun c hc => ?_
      --> k : ℕ;  hk : k < 5;  l : ℕ;  hl : l < 5;  c : ℕ;  hc : c < v
      --> ⊢ t k l a c * ∑ s, ∑ r, ∑ y, ⟪(O.c s (5 + b)) ((O.c y j) ((O.a y i) ((O.c r (5 + c)) ((O.a r l) ((O.a s k) F))))), u⟫ = …
      simp only [Fintype.sum_bool, r1, r2, r3, r4, r5, k1, k2, map_add, map_sub, map_neg, map_smul, map_zero, neg_zero, sub_zero, zero_sub, inner_add_left, inner_sub_left, inner_neg_left, real_inner_smul_left, if_true, if_false, Bool.false_eq_true, Bool.true_eq_false, zero_smul, inner_zero_left, m2, ha, hb, hc, hi, hj, hk, hl, uu, e, fun i j => ts i j b c]; ring
    --> ⊢ ∑ k ∈ range 5, ∑ l ∈ range 5, ∑ c ∈ range v, t k l a c * (4 * x * uu t k l b c - 2 * dl j k * uu t i l b c - 2 * dl j l * uu t k i b c) = …
    · dlsimp; simp only [mem_range, hj, if_true, ← sub_sub]; /-> ⊢ ∑ x_1 ∈ range 5, ∑ x_2 ∈ range 5, ∑ x_3 ∈ range v, t x_1 x_2 a x_3 * (4 * x * uu t x_1 x_2 b x_3) - ∑ x ∈ range 5, ∑ x_1 ∈ range v, t j x a x_1 * (2 * uu t i x b x_1) - ∑ x ∈ range 5, ∑ x_1 ∈ range v, t x j a x_1 * (2 * uu t x i b x_1) = … - 2 * ∑ x ∈ range 5, ∑ x_1 ∈ range v, t j x a x_1 * uu t i x b x_1 - 2 * ∑ x ∈ range 5, ∑ x_1 ∈ range v, t x j a x_1 * uu t x i b x_1 -/ sumall
  have d7 (a i j b) (ha : a < v) (hb : b < v) (hi : i < 5) (hj : j < 5) : O.D u (5+a) i j (5+b) = -dl i j*P a b + 2 * Σ[k < 5] Σ[c < v] uu t j k a c * uu t i k b c := by
    rw [LD a ha, hP, dl_symm]; generalize e : dl j i = x
    --> x : ℝ;  e : dl j i = x
    --> ⊢ ∑ i_1 ∈ range 5, ∑ j_1 ∈ range 5, ∑ b_1 ∈ range v, t i_1 j_1 a b_1 * ∑ s, ∑ r, ∑ y, ⟪(O.c s j) ((O.c y (5 + b)) ((O.a y i) ((O.c r (5 + b_1)) ((O.a r j_1) ((O.a s i_1) F))))), u⟫ = -x * (2 * ∑ i ∈ range 5, ∑ j ∈ range 5, ∑ c ∈ range v, t i j a c * uu t i j b c) + …
    trans Σ[k l < 5] Σ[c < v] t k l a c * (-2 * x * uu t k l b c + 4 * dl j k * uu t i l b c - 2 * dl j l * uu t i k b c)
    --> ⊢ … = ∑ k ∈ range 5, ∑ l ∈ range 5, ∑ c ∈ range v, t k l a c * (-2 * x * uu t k l b c + 4 * dl j k * uu t i l b c - 2 * dl j l * uu t i k b c)
    · refine rc fun k hk => rc fun l hl => rc fun c hc => ?_
      --> k : ℕ;  hk : k < 5;  l : ℕ;  hl : l < 5;  c : ℕ;  hc : c < v
      --> ⊢ t k l a c * ∑ s, ∑ r, ∑ y, ⟪(O.c s j) ((O.c y (5 + b)) ((O.a y i) ((O.c r (5 + c)) ((O.a r l) ((O.a s k) F))))), u⟫ = …
      simp only [Fintype.sum_bool, r1, r2, r3, r4, r5, k1, k2, map_add, map_sub, map_neg, map_smul, map_zero, neg_zero, sub_zero, zero_sub, inner_add_left, inner_sub_left, inner_neg_left, real_inner_smul_left, if_true, if_false, Bool.false_eq_true, Bool.true_eq_false, zero_smul, inner_zero_left, m2, ha, hb, hc, hi, hj, hk, hl, uu, e, fun i j => ts i j b c]; ring
    --> ⊢ ∑ k ∈ range 5, ∑ l ∈ range 5, ∑ c ∈ range v, t k l a c * (-2 * x * uu t k l b c + 4 * dl j k * uu t i l b c - 2 * dl j l * uu t i k b c) = …
    · simp only [uu.eq_1 t j, fun k c => ts k j a c]; dlsimp; simp only [mem_range, hj, if_true]; /-> ⊢ ∑ x_1 ∈ range 5, ∑ x_2 ∈ range 5, ∑ x_3 ∈ range v, t x_1 x_2 a x_3 * (-2 * x * uu t x_1 x_2 b x_3) + ∑ x ∈ range 5, ∑ x_1 ∈ range v, t j x a x_1 * (4 * uu t i x b x_1) - ∑ x ∈ range 5, ∑ x_1 ∈ range v, t x j a x_1 * (2 * uu t i x b x_1) = … + (2 * ∑ x ∈ range 5, ∑ x_1 ∈ range v, 2 * t j x a x_1 * uu t i x b x_1 - 2 * ∑ x ∈ range 5, ∑ x_1 ∈ range v, t x j a x_1 * uu t i x b x_1) -/ sumall
  refine ⟨nn, ?_, ?_⟩
  --> ⊢ ∑ p ∈ range (5 + v), ∑ q ∈ range (5 + v), h p q * O.g u p q = ∑ i ∈ range 5, ∑ j ∈ range 5, h i j * (2 * N * dl i j - H j i) + ∑ a ∈ range v, ∑ b ∈ range v, h (5 + a) (5 + b) * P a b
  · have gov (a k) (ha : a < v) (hk : k < 5) : O.g u k (5+a) = 0 := by rw [← gvo a k ha hk]; /-> ⊢ O.g u k (5 + a) = O.g u (5 + a) k -/ simp only [g, real_inner_comm]
    simp only [sum_range_add, sum_add_distrib]
    --> ⊢ ∑ x ∈ range 5, ∑ q ∈ range 5, h x q * O.g u x q + ∑ x ∈ range v, ∑ q ∈ range 5, h (5 + x) q * O.g u (5 + x) q + (∑ x ∈ range 5, ∑ x_1 ∈ range v, h x (5 + x_1) * O.g u x (5 + x_1) + ∑ x ∈ range v, ∑ x_1 ∈ range v, h (5 + x) (5 + x_1) * O.g u (5 + x) (5 + x_1)) = …
    simp only [← mem_range] at gov gvo goo gvv
    --> gov : ∀ (a k : ℕ), a ∈ range v → k ∈ range 5 → O.g u k (5 + a) = 0
    --> gvo : ∀ (a k : ℕ), a ∈ range v → k ∈ range 5 → O.g u (5 + a) k = 0
    --> goo : ∀ (i j : ℕ), i ∈ range 5 → j ∈ range 5 → O.g u i j = 2 * N * dl i j - H j i
    --> gvv : ∀ (a b : ℕ), a ∈ range v → b ∈ range v → O.g u (5 + a) (5 + b) = P a b
    simp +contextual only [gov, gvo, goo, gvv, mul_zero, sum_const_zero, add_zero, zero_add]
  obtain ⟨B, hB⟩ : ∃ B : ℕ → (ℕ → ℕ) → ℕ → (ℕ → ℕ) → ℕ → (ℕ → ℕ) → ℕ → (ℕ → ℕ) → ℝ, ∀ a f b g c h d k, Σ[p < a] Σ[q < b] Σ[r < c] Σ[z < d] W (f p) (g q) (h r) (k z) * O.D u (f p) (g q) (h r) (k z) = B a f b g c h d k := ⟨_, fun _ _ _ _ _ _ _ _ => rfl⟩
  obtain ⟨C, hC⟩ : ∃ C : Bool → Bool → Bool → Bool → ℝ, ∀ a b c d, C a b c d = B (cond a v 5) (cond a (5+·) id) (cond b v 5) (cond b (5+·) id) (cond c v 5) (cond c (5+·) id) (cond d v 5) (cond d (5+·) id) := ⟨_, fun _ _ _ _ => rfl⟩
  have c1 (a b c d) : C a b c d = C b a d c := by simp only [hC, ← hB]; exact pull1 fun _ _ => pull0 fun _ _ => pull1 fun _ _ => pull0 fun _ _ => by rw [w1, D_sw]
  have c2 (a b c d) : C a b c d = C c d a b := by simp only [hC, ← hB]; exact pull2 fun _ _ => pull2 fun _ _ => pull0 fun _ _ => pull0 fun _ _ => by rw [w2, dh]
  trans ∑ a, ∑ b, ∑ c, ∑ d, C a b c d
  --> ⊢ … = ∑ a, ∑ b, ∑ c, ∑ d, C a b c d
  · simp only [Fintype.sum_bool, hC, ← hB, cond_true, cond_false, id, sum_range_add _ 5 v, sum_add_distrib]; ring
  --> ⊢ ∑ a, ∑ b, ∑ c, ∑ d, C a b c d = …
  trans C false false false false + 2 * C false false true true + 2 * C true false true false + 2 * C true false false true + C true true true true + 4 * C true false false false + 4 * C true true true false
  --> ⊢ ∑ a, ∑ b, ∑ c, ∑ d, C a b c d = C false false false false + 2 * C false false true true + 2 * C true false true false + 2 * C true false false true + C true true true true + 4 * C true false false false + 4 * C true true true false
  · simp only [Fintype.sum_bool]; linarith [c1 false true false false, c2 false false true false, c2 false false false true, c1 true true false true, c2 true false true true, c2 false true true true, c2 true true false false, c1 false true false true, c1 false true true false]
  --> ⊢ C false false false false + 2 * C false false true true + 2 * C true false true false + 2 * C true false false true + C true true true true + 4 * C true false false false + 4 * C true true true false = …
  simp only [hC, ← hB, cond_true, cond_false, id]
  simp only [← mem_range] at d1 d2 d3 d4 d5 d6 d7
  --> d1 : ∀ (a i j k : ℕ), a ∈ range v → i ∈ range 5 → j ∈ range 5 → k ∈ range 5 → O.D u (5 + a) i j k = 0
  --> d2 : ∀ (i j a b : ℕ), a ∈ range v → b ∈ range v → i ∈ range 5 → j ∈ range 5 → …
  --> d3 : ∀ (a b c i : ℕ), a ∈ range v → b ∈ range v → c ∈ range v → i ∈ range 5 → O.D u (5 + a) (5 + b) (5 + c) i = 0
  --> d4 : ∀ (i j k l : ℕ), i ∈ range 5 → j ∈ range 5 → k ∈ range 5 → l ∈ range 5 → …
  --> d5 : ∀ (a b c d : ℕ), a ∈ range v → b ∈ range v → c ∈ range v → d ∈ range v → …
  --> d6 : ∀ (a i b j : ℕ), a ∈ range v → b ∈ range v → i ∈ range 5 → j ∈ range 5 → …
  --> d7 : ∀ (a i j b : ℕ), a ∈ range v → b ∈ range v → i ∈ range 5 → j ∈ range 5 → …  ⊢ (long)
  simp +contextual only [d1, d2, d3, d4, d5, d6, d7, mul_zero, sum_const_zero, add_zero]
end Orb
end BH
end

/-! ## Link -/
set_option autoImplicit false
set_option maxHeartbeats 800000
noncomputable section
namespace BH
open MeasureTheory Finset Real
open scoped RealInnerProductSpace Nat
instance : MeasureSpace Bool := ⟨Measure.count⟩
instance : IsFiniteMeasure (volume : Measure Bool) := inferInstanceAs (IsFiniteMeasure Measure.count)
abbrev X := Space × Bool
instance sfX : SigmaFinite (volume : Measure X) := inferInstance
instance sfXn (n : ℕ) : SigmaFinite (volume : Measure (Fin n → X)) := @Measure.pi.sigmaFinite _ _ _ _ _ fun _ => sfX
lemma intB (f : Bool → ℝ) : ∫ s, f s = ∑ s, f s := integral_count f
lemma intX {f : X → ℝ} (h : Integrable f) : ∫ x, f x = ∑ s, ∫ r, f (r,s) := (integral_prod_symm f h).trans (intB _)
instance : Wt X where
  w x := ((1+‖x.1‖)^4)⁻¹
  nn _ := by positivity
  le _ := inv_le_one_of_one_le₀ (one_le_pow₀ (by simp))
  int := by
    --> ⊢ Integrable (fun x => ((1 + ‖x.1‖) ^ 4)⁻¹) volume
    have := (integrable_one_add_norm (E := Space) (μ := volume) (r := 4) (by norm_num)).comp_fst (volume : Measure Bool)
    --> this : Integrable (fun x => (1 + ‖x.1‖) ^ (-4)) (volume.prod volume)
    exact this.congr (ae_of_all _ fun x => by beta_reduce; rw [rpow_neg (by positivity)]; /-> x : Space × Bool  ⊢ ((1 + ‖x.1‖) ^ 4)⁻¹ = ((1 + ‖x.1‖) ^ 4)⁻¹ -/ norm_cast)
def emb (s : Bool) (f : S) (x : X) : ℝ := if x.2 = s then f x.1 else 0
lemma embD (s f) : Dom1 (emb s f) := by
  refine ⟨Measurable.ite (measurable_snd (measurableSet_singleton s)) (f.continuous.measurable.comp measurable_fst) measurable_const, ?_⟩
  --> ⊢ ∃ C, 0 ≤ C ∧ ∀ (z : X), |emb s f z| ≤ C * Wt.w z
  obtain ⟨C, h⟩ : ∃ C, ∀ x, (1+‖x‖)^4 * ‖iteratedFDeriv ℝ 0 f x‖ ≤ C := ⟨_, SchwartzMap.one_add_le_sup_seminorm_apply (𝕜 := ℝ) (m := (4,0)) le_rfl le_rfl f⟩
  refine ⟨C, le_trans (by positivity) (h 0), fun x => le_trans (b := |f x.1|) (by unfold emb; split_ifs <;> simp) ?_⟩
  --> x : X  ⊢ |f x.1| ≤ C * Wt.w x
  exact (le_div_iff₀' (by positivity)).2 (by simpa using h x.1)
lemma emb_int (s f) {g : X → ℝ} (h : Dom1 g) : ∫ x, emb s f x * g x = ∫ r, f r * g (r,s) := by
  rw [intX ((embD s f).bdd.int h.int)]; /-> ⊢ ∑ s_1, ∫ (r : Space), emb s f (r, s_1) * g (r, s_1) = ∫ (r : Space), f r * g (r, s) -/ cases s <;> simp [emb]
abbrev FV := Fk X
def car : CAR S FV where
  ip f g := ip f g
  a s := {
    toFun := fun f => Fk.A (embD s f)
    map_add' := fun f g => by
      --> ⊢ Fk.A ⋯ = Fk.A ⋯ + Fk.A ⋯
      ext u l; simp only [LinearMap.add_apply, Fk.add_fn, Fk.A_fn, an]
      --> u : Fk X;  l : List X
      --> ⊢ ∫ (y : X), emb s (f + g) y * u.fn (y :: l) = (∫ (y : X), emb s f y * u.fn (y :: l)) + ∫ (y : X), emb s g y * u.fn (y :: l)
      rw [← integral_add ((embD _ _).bdd.int (u.ld.hd l).int) ((embD _ _).bdd.int (u.ld.hd l).int)]; congr 1; ext x; unfold emb; /-> x : X  ⊢ (if x.2 = s then (f + g) x.1 else 0) * u.fn (x :: l) = (if x.2 = s then f x.1 else 0) * u.fn (x :: l) + (if x.2 = s then g x.1 else 0) * u.fn (x :: l) -/ split_ifs <;> simp [add_mul]
    map_smul' := fun c f => by ext u l; simp [Fk.A_fn, an, ← integral_const_mul, emb, mul_assoc] }
  c s f := Fk.C (embD s f)
  aa s f t g u := Fk.ext (an_an u.ld u.as (embD s f) (embD t g))
  cc s f t g u := Fk.ext fun l => cr_cr l
  ac s f t g u := Fk.ext fun l => (an_cr u.ld (embD s f) (embD t g) l).trans (by
    --> ⊢ (∫ (y : X), emb s f y * emb t g y) * Fk.fn u l - cr (emb t g) (an (emb s f) (Fk.fn u)) l = Fk.fn ((if s = t then (ip f) g else 0) • u - (Fk.C ⋯) (({ toFun := fun f => Fk.A ⋯, map_add' := ⋯, map_smul' := ⋯ } f) u)) l
    rw [Fk.sub_fn, Fk.smul_fn, emb_int _ _ (embD _ _)]; congr 2; /-> ⊢ ∫ (r : Space), f r * emb t g (r, s) = if s = t then (ip f) g else 0 -/ split_ifs with h <;> simp [emb, h, (ip_int f g).2])
  adj s f := Fk.adj (embD s f)
lemma car_ip (f g) : car.ip f g = ip f g := rfl
lemma a_fn0 (s f) (u : FV) : (car.a s f u).fn = an (emb s f) u.fn := rfl
lemma c_fn0 (s f) (u : FV) : (car.c s f u).fn = cr (emb s f) u.fn := rfl
lemma a_fn (s f) (u : FV) (l) : (car.a s f u).fn l = ∫ r, f r * u.fn ((r,s) :: l) := emb_int s f (u.ld.hd l)
lemma Fk.Hom.a {n} {u : FV} (h : u.Hom (n+1)) (s f) : (car.a s f u).Hom n := h.An (embD s f)
lemma Fk.Hom.a0 {u : FV} (h : u.Hom 0) (s f) : car.a s f u = 0 := h.A0 (embD s f)
attribute [irreducible] car
abbrev Cf := Fin 10 → Space
def zp (s : Fin 10 → Bool) (x : Cf) : Fin 10 → X := fun i => (x i, s i)
lemma zp_int (F : (Fin 10 → X) → ℝ) : (Integrable F ↔ ∀ s, Integrable fun x => F (zp s x)) ∧ (Integrable F → ∫ z, F z = ∑ s, ∫ x, F (zp s x)) := by
  have me (s) : MeasurableEmbedding (zp s) := Continuous.measurableEmbedding (by unfold zp; fun_prop) fun x y h => funext fun i => congrArg Prod.fst (congrFun h i)
  have : (volume : Measure (Fin 10 → X)) = ∑ s, volume.map (zp s) := by
    refine Measure.pi_eq fun t ht => ?_
    --> t : Fin 10 → Set X;  ht : ∀ (i : Fin 10), MeasurableSet (t i)
    --> ⊢ (∑ s, Measure.map (zp s) volume) (Set.univ.pi t) = ∏ i, volume (t i)
    have e (i) : volume (t i) = ∑ b, volume ((fun r : Space => (r,b)) ⁻¹' t i) := (Measure.prod_apply_symm (ht i)).trans ((lintegral_count _).trans (tsum_fintype _))
    simp only [e]
    --> ⊢ (∑ s, Measure.map (zp s) volume) (Set.univ.pi t) = ∏ x, ∑ b, volume ((fun r => (r, b)) ⁻¹' t x)
    rw [Fintype.prod_sum, Measure.coe_finset_sum, Finset.sum_apply]
    --> ⊢ ∑ c, (Measure.map (zp c) volume) (Set.univ.pi t) = ∑ x, ∏ i, volume ((fun r => (r, x i)) ⁻¹' t i)
    refine pull0 fun s _ => ?_
    --> s : Fin 10 → Bool;  x✝ : s ∈ univ
    --> ⊢ (Measure.map (zp s) volume) (Set.univ.pi t) = ∏ i, volume ((fun r => (r, s i)) ⁻¹' t i)
    rw [(me s).map_apply, ← volume_pi_pi]; /-> ⊢ volume (zp s ⁻¹' Set.univ.pi t) = volume (Set.univ.pi fun i => (fun r => (r, s i)) ⁻¹' t i) -/ rfl
  rw [this, integrable_finset_sum_measure]
  --> ⊢ ((∀ i ∈ univ, Integrable F (Measure.map (zp i) volume)) ↔ …) ∧ ((∀ i ∈ univ, Integrable F (Measure.map (zp i) volume)) → ∫ (z : Fin 10 → X), F z ∂∑ s, Measure.map (zp s) volume = ∑ s, ∫ (x : Cf), F (zp s x))
  refine ⟨by simp only [mem_univ, true_implies, (me _).integrable_map_iff]; rfl, fun h => ?_⟩
  --> h : ∀ i ∈ univ, Integrable F (Measure.map (zp i) volume)
  --> ⊢ ∫ (z : Fin 10 → X), F z ∂∑ s, Measure.map (zp s) volume = ∑ s, ∫ (x : Cf), F (zp s x)
  rw [integral_finset_sum_measure h]; /-> ⊢ ∑ i, ∫ (a : Fin 10 → X), F a ∂Measure.map (zp i) volume = ∑ s, ∫ (x : Cf), F (zp s x) -/ simp only [(me _).integral_map]
def Fk.tp (u : FV) (z : Fin 10 → X) := u.fn (List.ofFn z)
def sgn (p : Equiv.Perm (Fin 10)) : ℝ := ((Equiv.Perm.sign p : ℤ) : ℝ)
lemma sgn_mul (p q) : sgn (p*q) = sgn p * sgn q := by simp [sgn]
lemma sgn_sq (p) : sgn p ^ 2 = 1 := by unfold sgn; rcases Int.units_eq_one_or (Equiv.Perm.sign p) with h | h <;> simp [h]
lemma sgn_swap {i j : Fin 10} (h : i ≠ j) : sgn (Equiv.swap i j) = -1 := by simp [sgn, h]
lemma tp_perm (u : FV) (p : Equiv.Perm (Fin 10)) (z) : u.tp (z ∘ p) = sgn p * u.tp z := by
  have : p ∈ Submonoid.closure _ := (Equiv.Perm.mclosure_swap_castSucc_succ 9).symm ▸ Submonoid.mem_top p
  --> this : p ∈ Submonoid.closure (Set.range fun i => Equiv.swap i.castSucc i.succ)
  induction this using Submonoid.closure_induction generalizing z with
  --> ⊢ Fk.tp u (z ∘ ⇑1) = sgn 1 * Fk.tp u z
  | one => simp [sgn]
  --> q : Equiv.Perm (Fin 10)
  --> hy✝ : q ∈ Submonoid.closure (Set.range fun i => Equiv.swap i.castSucc i.succ)
  --> a : ∀ (z : Fin 10 → X), Fk.tp u (z ∘ ⇑p) = sgn p * Fk.tp u z
  --> b : ∀ (z : Fin 10 → X), Fk.tp u (z ∘ ⇑q) = sgn q * Fk.tp u z
  --> ⊢ Fk.tp u (z ∘ ⇑(p * q)) = sgn (p * q) * Fk.tp u z
  | mul p q _ _ a b => rw [Equiv.Perm.coe_mul, ← Function.comp_assoc, b, a, sgn_mul]; /-> ⊢ sgn q * (sgn p * Fk.tp u z) = sgn p * sgn q * Fk.tp u z -/ ring
  | mem p h =>
    --> h : p ∈ Set.range fun i => Equiv.swap i.castSucc i.succ
    obtain ⟨i, rfl⟩ := h
    --> i : Fin 9
    --> ⊢ Fk.tp u (z ∘ ⇑((fun i => Equiv.swap i.castSucc i.succ) i)) = sgn ((fun i => Equiv.swap i.castSucc i.succ) i) * Fk.tp u z
    rw [sgn_swap Fin.castSucc_lt_succ.ne, neg_one_mul]
    --> ⊢ Fk.tp u (z ∘ ⇑((fun i => Equiv.swap i.castSucc i.succ) i)) = -Fk.tp u z
    have := u.as ((List.ofFn z).take i) (z i.succ) (z i.castSucc) ((List.ofFn z).drop (i+2))
    --> this : Fk.fn u (List.take (↑i) (List.ofFn z) ++ z i.succ :: z i.castSucc :: List.drop (↑i + 2) (List.ofFn z)) = -Fk.fn u (List.take (↑i) (List.ofFn z) ++ z i.castSucc :: z i.succ :: List.drop (↑i + 2) (List.ofFn z))
    fin_cases i <;> simpa [Fk.tp, Equiv.swap_apply_def] using this
lemma HasInt.perm {Y : Type} [MeasureSpace Y] [SigmaFinite (volume : Measure Y)] {F : (Fin 10 → Y) → ℝ} {v} (h : HasInt F v) (p : Equiv.Perm (Fin 10)) : HasInt (fun z : Fin 10 → Y => F (z ∘ p)) v := by
  have m := (volume_measurePreserving_piCongrLeft (fun _ : Fin 10 => Y) p).symm
  --> m : MeasurePreserving (⇑(MeasurableEquiv.piCongrLeft (fun x => Y) p).symm) volume volume
  exact ⟨m.integrable_comp_of_integrable h.1, (m.integral_comp' F).trans h.2⟩
lemma pair_int (u : FV) {k : Space → Space → ℝ} {v} (h : HasInt (fun z : Fin 10 → X => k (z 0).1 (z 1).1 * u.tp z^2) v) {i j : Fin 10} (ne : i ≠ j) :
    HasInt (fun z : Fin 10 → X => k (z i).1 (z j).1 * u.tp z^2) v := by
  obtain ⟨p, a, b⟩ : ∃ p : Equiv.Perm (Fin 10), p 0 = i ∧ p 1 = j := ⟨Equiv.swap 0 i * Equiv.swap 1 (Equiv.swap 0 i j), by revert i j; /-> ⊢ ∀ {i j : Fin 10}, i ≠ j → (Equiv.swap 0 i * Equiv.swap 1 ((Equiv.swap 0 i) j)) 0 = i ∧ (Equiv.swap 0 i * Equiv.swap 1 ((Equiv.swap 0 i) j)) 1 = j -/ decide⟩
  exact (h.perm p).cv (fun z => by simp [tp_perm, mul_pow, sgn_sq, a, b]) rfl
def Nice (f : Cf → ℝ) := ContDiff ℝ (⊤ : ℕ∞) f ∧ ∀ v, Integrable fun x => fderiv ℝ f x v ^ 2
def Fk.cp (u : FV) (s) (x : Cf) := u.tp (zp s x)
def nuc (A : ℕ) := nuclei.getD A (0,0)
def h1 : Form := Tk - Σ[A < 7] (nuc A).1 • Cou (nuc A).2
lemma h1_eq (f g) : h1 f g = Tk f g - Σ[A < 7] (nuc A).1 * Cou (nuc A).2 f g := by simp [h1]
abbrev Mol := molecule 10 5 nuclei
lemma HasInt.sl {F : (Fin 10 → X) → ℝ} {v} (h : HasInt F v) : HasInt (fun z : Fin 9 → X => ∑ s, ∫ r, F (Fin.cons (r,s) z)) v := by
  have k := hasInt_cons.1 h
  --> k : HasInt (fun p => F (Fin.cons p.1 p.2)) v
  have e := k.1.prod_left_ae.mono fun z hz => intX hz
  --> e : ∀ᵐ (x : Fin 9 → X), ∫ (x_1 : X), F (Fin.cons (x_1, x).1 (x_1, x).2) = ∑ s, ∫ (r : Space), F (Fin.cons ((r, s), x).1 ((r, s), x).2)
  exact ⟨k.1.integral_prod_right.congr e, (integral_congr_ae e).symm.trans ((integral_prod_symm _ k.1).symm.trans k.2)⟩
lemma cou_integ (u : FV) (A : (Fin 9 → X) → Space) (m : Measurable A) : Integrable fun z : Fin 10 → X => 1/‖(z 0).1 - A (Fin.tail z)‖ * u.tp z^2 := by
  have d : Dom fun z => u.tp z^2 := by simp only [pow_two]; /-> ⊢ Dom fun z => Fk.tp u z * Fk.tp u z -/ exact (u.ld 10).mul (u.ld 10).bdd
  obtain ⟨mu, C, c, b⟩ := id d
  --> mu : Measurable fun z => Fk.tp u z ^ 2;  C : ℝ;  c : 0 ≤ C
  --> b : ∀ (z : Fin 10 → X), |(fun z => Fk.tp u z ^ 2) z| ≤ C * ∏ i, Wt.w (z i)
  have ms : Measurable sing := Measurable.indicator (by fun_prop) measurableSet_ball
  have mw : Measurable (Wt.w : X → ℝ) := by change Measurable fun x : X => ((1+‖x.1‖)^4)⁻¹; fun_prop
  have i1 (a : Space) : Integrable fun x : X => sing (x.1 - a) := (sing_int.comp_sub_right a).comp_fst _
  have I : Integrable fun p : X × (Fin 9 → X) => sing (p.1.1 - A p.2) * ∏ i, Wt.w (p.2 i) := by
    refine (integrable_prod_iff' (Measurable.aestronglyMeasurable (by fun_prop))).2 ⟨ae_of_all _ fun z => (i1 (A z)).mul_const (∏ i, Wt.w (z i)), ?_⟩
    --> ⊢ Integrable (fun y => ∫ (x : X), ‖sing ((x, y).1.1 - A (x, y).2) * ∏ i, Wt.w ((x, y).2 i)‖) volume
    simp only [norm_mul, integral_mul_const, intX (i1 _).norm, integral_sub_right_eq_self (fun x => ‖sing x‖)]
    --> ⊢ Integrable (fun y => (∑ x, ∫ (x : Space), ‖sing x‖ ∂volume) * ‖∏ x, Wt.w (y x)‖) volume
    exact (Integrable.fintype_prod (fun _ : Fin 9 => Wt.int (X := X))).norm.const_mul _
  have J := (hasInt_cons (F := fun z : Fin 10 → X => sing ((z 0).1 - A (Fin.tail z)) * ∏ i : Fin 9, Wt.w (z i.succ))).2 ((HasInt.of I).cv (fun p => by simp) rfl)
  --> J : HasInt (fun z => sing ((z 0).1 - A (Fin.tail z)) * ∏ i, Wt.w (z i.succ)) (∫ (x : X × (Fin 9 → X)), sing (x.1.1 - A x.2) * ∏ i, Wt.w (x.2 i))
  refine ((J.1.const_mul C).add d.int).mono' (Measurable.mul (by unfold Fin.tail; fun_prop) mu).aestronglyMeasurable (ae_of_all _ fun z => ?_)
  --> z : Fin (9 + 1) → X
  --> ⊢ ‖…‖ ≤ ((fun x => C * (sing ((x 0).1 - A (Fin.tail x)) * ∏ i, Wt.w (x i.succ))) + fun z => Fk.tp u z ^ 2) z
  have b1 : u.tp z^2 ≤ C * ∏ i : Fin 9, Wt.w (z i.succ) := (le_abs_self _).trans ((b z).trans (by
    --> ⊢ C * ∏ i, Wt.w (z i) ≤ C * ∏ i, Wt.w (z i.succ)
    rw [Fin.prod_univ_succ]; /-> ⊢ C * (Wt.w (z 0) * ∏ i, Wt.w (z i.succ)) ≤ C * ∏ i, Wt.w (z i.succ) -/ exact mul_le_mul_of_nonneg_left (mul_le_of_le_one_left (prod_nonneg fun _ _ => Wt.nn _) (Wt.le _)) c))
  rw [norm_of_nonneg (by positivity), Pi.add_apply]
  --> ⊢ … ≤ C * (sing ((z 0).1 - A (Fin.tail z)) * ∏ i, Wt.w (z i.succ)) + Fk.tp u z ^ 2
  nlinarith [sing_le ((z 0).1 - A (Fin.tail z)), sing_nn ((z 0).1 - A (Fin.tail z)), sq_nonneg (u.tp z)]
lemma nrm_int {u : FV} (h : u.Hom 10) : HasInt (fun z => u.tp z^2) (3628800 * ⟪u, u⟫) := (h.inn u).cv (fun z => (pow_two _).symm) (by norm_num [Nat.factorial])
lemma nrm_sum {u : FV} (h : u.Hom 10) : ∑ s, ∫ x, u.cp s x^2 = 3628800 * ⟪u, u⟫ := ((zp_int _).2 (nrm_int h).1).symm.trans (nrm_int h).2
lemma link {u : FV} (h : u.Hom 10) (N : ∀ s, Nice (u.cp s)) (sl : Bool → (Fin 9 → X) → S) (hs : ∀ s z r, sl s z r = u.fn ((r,s) :: List.ofFn z)) :
    ∃ e1 e2, HasInt (fun z => ∑ s, h1 (sl s z) (sl s z)) (362880 * e1) ∧ HasInt (fun z : Fin 10 → X => 1/‖(z 0).1 - (z 1).1‖ * u.tp z^2) (40320 * e2) ∧
      (∀ s, Integrable fun x => Mol.potential x * u.cp s x^2) ∧ ∑ s, Mol.energy (u.cp s) = 3628800 * (e1 + e2/2 + nuclearRepulsion nuclei * ⟪u, u⟫) := by
  have tc (s z r) : u.tp (Fin.cons (r,s) z) = sl s z r := by rw [hs, Fk.tp, List.ofFn_cons]
  obtain ⟨D, hD⟩ : ∃ D : Fin 10 → Fin 3 → (Fin 10 → X) → ℝ, ∀ i k s x, D i k (zp s x) = fderiv ℝ (u.cp s) x (Pi.single i (ek k)) :=
    ⟨fun i k z => fderiv ℝ (u.cp fun j => (z j).2) (fun j => (z j).1) (Pi.single i (ek k)), fun _ _ _ _ => rfl⟩
  have DD (i k) (z : Fin 10 → X) : HasDerivAt (fun t : ℝ => u.tp fun j => ((z j).1 + t • if j = i then ek k else 0, (z j).2)) (D i k z) 0 := by
    obtain ⟨s, x, rfl⟩ : ∃ s x, z = zp s x := ⟨fun j => (z j).2, fun j => (z j).1, rfl⟩
    --> ⊢ HasDerivAt (fun t => Fk.tp u fun j => ((zp s x j).1 + t • if j = i then ek k else 0, (zp s x j).2)) (D i k (zp s x)) 0
    rw [hD]
    --> ⊢ HasDerivAt … ((fderiv ℝ (Fk.cp u s) x) (Pi.single i (ek k))) 0
    have := (((N s).1.differentiable (by simp)) x).hasFDerivAt.hasLineDerivAt (Pi.single i (ek k))
    --> this : HasLineDerivAt ℝ (Fk.cp u s) ((fderiv ℝ (Fk.cp u s) x) (Pi.single i (ek k))) x (Pi.single i (ek k))
    exact HasDerivAt.congr_of_eventuallyEq this (.of_forall fun t => congrArg u.tp (by funext j; /-> t : ℝ;  j : Fin 10  ⊢ ((zp s x j).1 + t • if j = i then ek k else 0, (zp s x j).2) = zp s (x + t • Pi.single i (ek k)) j -/ simp [zp, Pi.single_apply]))
  have K0 (k) := HasInt.of ((zp_int fun z => D 0 k z^2).1.2 fun s => by simp only [hD]; /-> k : Fin 3;  s : Fin 10 → Bool  ⊢ Integrable (fun x => (fderiv ℝ (Fk.cp u s) x) (Pi.single 0 (ek k)) ^ 2) volume -/ exact (N s).2 _)
  --> K0 : ∀ (k : Fin 3), HasInt (fun z => D 0 k z ^ 2) (∫ (x : Fin 10 → X), D 0 k x ^ 2)
  have K (i k) : HasInt (fun z => D i k z^2) (∫ z, D 0 k z^2) := ((K0 k).perm (Equiv.swap 0 i)).cv (fun z => by
    --> i : Fin 10;  k : Fin 3;  z : Fin 10 → X  ⊢ D 0 k (z ∘ ⇑(Equiv.swap 0 i)) ^ 2 = D i k z ^ 2
    rw [(DD 0 k (z ∘ Equiv.swap 0 i)).unique (((DD i k z).const_mul (sgn (Equiv.swap 0 i))).congr_of_eventuallyEq (.of_forall fun t => by
      --> t : ℝ
      --> ⊢ (fun t => Fk.tp u fun j => (((z ∘ ⇑(Equiv.swap 0 i)) j).1 + t • if j = 0 then ek k else 0, ((z ∘ ⇑(Equiv.swap 0 i)) j).2)) t = (fun y => sgn (Equiv.swap 0 i) * Fk.tp u fun j => ((z j).1 + y • if j = i then ek k else 0, (z j).2)) t
      beta_reduce; rw [← tp_perm]; congr 1; funext j; simp [Equiv.swap_apply_eq_iff])), mul_pow, sgn_sq, one_mul]) rfl
  have C0 (A : Space) := HasInt.of (cou_integ u (fun _ => A) measurable_const)
  --> C0 : ∀ (A : Space), HasInt (fun z => 1 / ‖(z 0).1 - A‖ * Fk.tp u z ^ 2) (∫ (x : Fin 10 → X), 1 / ‖(x 0).1 - A‖ * Fk.tp u x ^ 2)
  have C (i) (A : Space) : HasInt (fun z : Fin 10 → X => 1/‖(z i).1-A‖ * u.tp z^2) _ := ((C0 A).perm (Equiv.swap 0 i)).cv (fun z => by simp [tp_perm, mul_pow, sgn_sq]) rfl
  --> C : ∀ (i : Fin 10) (A : Space), HasInt (fun z => 1 / ‖(z i).1 - A‖ * Fk.tp u z ^ 2) (∫ (x : Fin 10 → X), 1 / ‖(x 0).1 - A‖ * Fk.tp u x ^ 2)
  obtain ⟨e2, E⟩ : ∃ e, HasInt (fun z : Fin 10 → X => 1/‖(z 0).1 - (z 1).1‖ * u.tp z^2) e := ⟨_, .of (cou_integ u (fun z => (z 0).1) (by fun_prop))⟩
  have V : HasInt (fun z : Fin 10 → X => Mol.potential (fun i => (z i).1) * u.tp z^2) _ :=
    ((HasInt.sum univ fun i _ => (HasInt.sum (Iio i) fun j hj => pair_int u (k := fun x y => 1/‖x-y‖) E (mem_Iio.1 hj).ne').sub (HasInt.sum (range 7) fun A _ => (C i (nuc A).2).mul (nuc A).1)).add ((nrm_int h).mul (nuclearRepulsion nuclei))).cv (fun z => by
      --> z : Fin 10 → X
      --> ⊢ ∑ i, (∑ i_1 < i, 1 / ‖(z i).1 - (z i_1).1‖ * Fk.tp u z ^ 2 - ∑ i_1 ∈ range 7, (nuc i_1).1 * (1 / ‖(z i).1 - (nuc i_1).2‖ * Fk.tp u z ^ 2)) + nuclearRepulsion nuclei * Fk.tp u z ^ 2 = (Mol.potential fun i => (z i).1) * Fk.tp u z ^ 2
      simp only [molecule, coulomb, add_mul, sum_mul, sub_mul]; congr 1; refine pull0 fun i _ => ?_; congr 1
      --> i : Fin 10;  x✝ : i ∈ univ
      --> ⊢ … = (List.map (fun n => n.1 / ‖(z i).1 - n.2‖) nuclei).sum * Fk.tp u z ^ 2
      simp [nuc, nuclei, sum_range_succ]; ring) rfl
  --> V : HasInt (fun z => (Mol.potential fun i => (z i).1) * Fk.tp u z ^ 2) (∑ i, (∑ i < i, e2 - ∑ i ∈ range 7, (nuc i).1 * ∫ (x : Fin 10 → X), 1 / ‖(x 0).1 - (nuc i).2‖ * Fk.tp u x ^ 2) + nuclearRepulsion nuclei * (3628800 * ⟪u, u⟫))
  have T := (HasInt.sum univ fun i _ => (HasInt.sum univ fun k _ => K i k).mul (1/2)).add V
  --> T : HasInt (fun x => ∑ i, 1 / 2 * ∑ i_1, D i i_1 x ^ 2 + (Mol.potential fun i => (x i).1) * Fk.tp u x ^ 2) ((∑ i, 1 / 2 * ∑ i, ∫ (z : Fin 10 → X), D 0 i z ^ 2) + (∑ i, (∑ i < i, e2 - ∑ i ∈ range 7, (nuc i).1 * ∫ (x : Fin 10 → X), 1 / ‖(x 0).1 - (nuc i).2‖ * Fk.tp u x ^ 2) + nuclearRepulsion nuclei * (3628800 * ⟪u, u⟫)))
  have O := ((HasInt.sum univ fun k _ => (K0 k).sl).mul (1/2)).sub (HasInt.sum (range 7) fun A _ => (C0 (nuc A).2).sl.mul (nuc A).1)
  --> O : HasInt (fun x => (1 / 2 * ∑ i, ∑ s, ∫ (r : Space), D 0 i (Fin.cons (r, s) x) ^ 2) - ∑ i ∈ range 7, (nuc i).1 * ∑ s, ∫ (r : Space), 1 / ‖(Fin.cons (r, s) x 0).1 - (nuc i).2‖ * Fk.tp u (Fin.cons (r, s) x) ^ 2) ((1 / 2 * ∑ i, ∫ (x : Fin 10 → X), D 0 i x ^ 2) - ∑ i ∈ range 7, (nuc i).1 * ∫ (x : Fin 10 → X), 1 / ‖(x 0).1 - (nuc i).2‖ * Fk.tp u x ^ 2)
  refine ⟨_, e2/40320, O.cv (fun z => ?_) (mul_div_cancel₀ _ (by norm_num)).symm, E.cv (fun _ => rfl) (by ring), (zp_int _).1.1 V.1, ?_⟩
  --> z : Fin 9 → X
  --> ⊢ (1 / 2 * ∑ i, ∑ s, ∫ (r : Space), D 0 i (Fin.cons (r, s) z) ^ 2) - ∑ i ∈ range 7, (nuc i).1 * ∑ s, ∫ (r : Space), 1 / ‖(Fin.cons (r, s) z 0).1 - (nuc i).2‖ * Fk.tp u (Fin.cons (r, s) z) ^ 2 = ∑ s, (h1 (sl s z)) (sl s z)
  · have this (k s r) : D 0 k (Fin.cons (r,s) z) = Dv k (sl s z) r := (DD _ _ _).unique ((Dv_line k (sl s z) r).congr_of_eventuallyEq (.of_forall fun t => by
      --> k : Fin 3;  s : Bool;  r : Space;  t : ℝ
      --> ⊢ (fun t => Fk.tp u fun j => ((Fin.cons (r, s) z j).1 + t • if j = 0 then ek k else 0, (Fin.cons (r, s) z j).2)) t = (fun t => (sl s z) (r + t • ek k)) t
      beta_reduce; rw [← tc]; congr 1; funext j; /-> j : Fin 10  ⊢ … = Fin.cons (r + t • ek k, s) z j -/ cases j using Fin.cases <;> simp))
    simp only [this, tc, Fin.cons_zero, pow_two, (ip_int _ _).2, (Bw_int (admC _) _ _).2, h1_eq, Tk_eq, Cou, sum_sub_distrib]
    --> ⊢ 1 / 2 * ∑ x, ∑ x_1, (ip ((Dv x) (sl x_1 z))) ((Dv x) (sl x_1 z)) - ∑ x ∈ range 7, (nuc x).1 * ∑ x_1, ((Bw ⋯) (sl x_1 z)) (sl x_1 z) = ∑ x, 1 / 2 * ∑ k, (ip ((Dv k) (sl x z))) ((Dv k) (sl x z)) - ∑ x, ∑ A ∈ range 7, (nuc A).1 * ((Bw ⋯) (sl x z)) (sl x z)
    congr 1 <;> sumring
  --> ⊢ ∑ s, Mol.energy (Fk.cp u s) = 3628800 * (((1 / 2 * ∑ i, ∫ (x : Fin 10 → X), D 0 i x ^ 2) - ∑ i ∈ range 7, (nuc i).1 * ∫ (x : Fin 10 → X), 1 / ‖(x 0).1 - (nuc i).2‖ * Fk.tp u x ^ 2) / 362880 + e2 / 40320 / 2 + nuclearRepulsion nuclei * ⟪u, u⟫)
  · refine Eq.trans (pull0 fun s _ => ?_) (((zp_int _).2 T.1).symm.trans (T.2.trans ?_))
    --> s : Fin 10 → Bool;  x✝ : s ∈ univ
    --> ⊢ Mol.energy (Fk.cp u s) = ∫ (x : Cf), ∑ i, 1 / 2 * ∑ i_1, D i i_1 (zp s x) ^ 2 + (Mol.potential fun i => (zp s x i).1) * Fk.tp u (zp s x) ^ 2
    · refine congrArg (integral volume) (funext fun x => congrArg₂ (·+·) ?_ rfl)
      --> x : Fin 10 → Space  ⊢ kinetic Mol.mass (Fk.cp u s) x = ∑ i, 1 / 2 * ∑ i_1, D i i_1 (zp s x) ^ 2
      simp only [hD, kinetic, molecule, ek]; /-> ⊢ ∑ x_1, ∑ x_2, (fderiv ℝ (Fk.cp u s) x) (Pi.single x_1 (EuclideanSpace.single x_2 1)) ^ 2 / (2 * 1) = ∑ x_1, 1 / 2 * ∑ x_2, (fderiv ℝ (Fk.cp u s) x) (Pi.single x_1 (EuclideanSpace.single x_2 1)) ^ 2 -/ sumring
    --> ⊢ (∑ i, 1 / 2 * ∑ i, ∫ (z : Fin 10 → X), D 0 i z ^ 2) + (∑ i, (∑ i < i, e2 - …) + nuclearRepulsion nuclei * (3628800 * ⟪u, u⟫)) = 3628800 * (((1 / 2 * ∑ i, ∫ (x : Fin 10 → X), D 0 i x ^ 2) - ∑ i ∈ range 7, (nuc i).1 * ∫ (x : Fin 10 → X), 1 / ‖(x 0).1 - (nuc i).2‖ * Fk.tp u x ^ 2) / 362880 + e2 / 40320 / 2 + nuclearRepulsion nuclei * ⟪u, u⟫)
    · simp only [sum_const, Fin.card_Iio, nsmul_eq_mul, sum_sub_distrib, ← sum_mul, show ∑ i : Fin 10, (i.val:ℝ) = 45 by norm_num [Fin.sum_univ_succ], card_univ, Fintype.card_fin]; push_cast; /-> ⊢ 10 * (1 / 2 * …) + ((45 * e2 - 10 * …) + …) = 3628800 * (((1 / 2 * ∑ i, ∫ (z : Fin 10 → X), D 0 i z ^ 2) - …) / 362880 + e2 / 40320 / 2 + nuclearRepulsion nuclei * ⟪u, u⟫) -/ ring

open scoped TensorProduct
abbrev PS := S ⊗[ℝ] S
def ev (p : Space × Space) : PS →ₗ[ℝ] ℝ := TensorProduct.lift (LinearMap.mk₂ ℝ (fun f g : S => f p.1 * g p.2) (by simp [add_mul]) (by simp [mul_assoc]) (by simp [mul_add]) (by simp [mul_left_comm]))
@[simp] lemma ev_t (p) (f g : S) : ev p (f ⊗ₜ g) = f p.1 * g p.2 := rfl
def Adm2 (k : Space × Space → ℝ) := ∀ f g : S, Integrable fun p => k p * (f p.1 * g p.2)
lemma Adm2.two {k} (h : Adm2 k) (f g : PS) : Integrable fun p => k p * (ev p f * ev p g) := by
  induction f using TensorProduct.induction_on with
  --> ⊢ Integrable (fun p => k p * ((ev p) 0 * (ev p) g)) volume
  | zero => simp
  --> a b : S ⊗[ℝ] S;  x : Integrable (fun p => k p * ((ev p) a * (ev p) g)) volume
  --> y : Integrable (fun p => k p * ((ev p) b * (ev p) g)) volume
  --> ⊢ Integrable (fun p => k p * ((ev p) (a + b) * (ev p) g)) volume
  | add a b x y => simp only [map_add, add_mul, mul_add]; /-> ⊢ Integrable (fun p => k p * ((ev p) a * (ev p) g) + k p * ((ev p) b * (ev p) g)) volume -/ exact x.add y
  | tmul a b =>
    --> a b : S  ⊢ Integrable (fun p => k p * ((ev p) (a ⊗ₜ[ℝ] b) * (ev p) g)) volume
    induction g using TensorProduct.induction_on with
    --> ⊢ Integrable (fun p => k p * ((ev p) (a ⊗ₜ[ℝ] b) * (ev p) 0)) volume
    | zero => simp
    --> c d : S ⊗[ℝ] S;  x : Integrable (fun p => k p * ((ev p) (a ⊗ₜ[ℝ] b) * (ev p) c)) volume
    --> y : Integrable (fun p => k p * ((ev p) (a ⊗ₜ[ℝ] b) * (ev p) d)) volume
    --> ⊢ Integrable (fun p => k p * ((ev p) (a ⊗ₜ[ℝ] b) * (ev p) (c + d))) volume
    | add c d x y => simp only [map_add, add_mul, mul_add]; /-> ⊢ Integrable (fun p => k p * ((ev p) (a ⊗ₜ[ℝ] b) * (ev p) c) + k p * ((ev p) (a ⊗ₜ[ℝ] b) * (ev p) d)) volume -/ exact x.add y
    --> c d : S  ⊢ Integrable (fun p => k p * ((ev p) (a ⊗ₜ[ℝ] b) * (ev p) (c ⊗ₜ[ℝ] d))) volume
    | tmul c d => exact (h (mulS a c) (mulS b d)).congr (ae_of_all _ fun p => by simp only [mulS_ap, ev_t]; /-> p : Space × Space  ⊢ k p * (a p.1 * c p.1 * (b p.2 * d p.2)) = k p * (a p.1 * b p.2 * (c p.1 * d p.2)) -/ ring)
def B2 {k} (h : Adm2 k) : PS →ₗ[ℝ] PS →ₗ[ℝ] ℝ := LinearMap.mk₂ ℝ (fun f g => ∫ p, k p * (ev p f * ev p g))
  (fun f f' g => by rw [← integral_add (h.two _ _) (h.two _ _)]; congr 1; ext; simp; /-> x✝ : Space × Space  ⊢ k x✝ * (((ev x✝) f + (ev x✝) f') * (ev x✝) g) = k x✝ * ((ev x✝) f * (ev x✝) g) + k x✝ * ((ev x✝) f' * (ev x✝) g) -/ ring)
  (fun c f g => by rw [← integral_smul]; congr 1; ext; simp; /-> x✝ : Space × Space  ⊢ k x✝ * (c * (ev x✝) f * (ev x✝) g) = c * (k x✝ * ((ev x✝) f * (ev x✝) g)) -/ ring)
  (fun f f' g => by rw [← integral_add (h.two _ _) (h.two _ _)]; congr 1; ext; simp; /-> x✝ : Space × Space  ⊢ k x✝ * ((ev x✝) f * ((ev x✝) f' + (ev x✝) g)) = k x✝ * ((ev x✝) f * (ev x✝) f') + k x✝ * ((ev x✝) f * (ev x✝) g) -/ ring)
  (fun c f g => by rw [← integral_smul]; congr 1; ext; simp; /-> x✝ : Space × Space  ⊢ k x✝ * ((ev x✝) f * (c * (ev x✝) g)) = c * (k x✝ * ((ev x✝) f * (ev x✝) g)) -/ ring)
lemma B2_int {k} (h : Adm2 k) (f g) : HasInt (fun p => k p * (ev p f * ev p g)) (B2 h f g) := .of (h.two f g)
lemma B2_symm {k} (h : Adm2 k) (f g) : B2 h f g = B2 h g f := by simp [B2, mul_comm]
lemma adm2C : Adm2 fun p => 1/‖p.1-p.2‖ := …  -- left out, as it's proved elsewhere
def aT (u : FV) (s t : Bool) : PS →ₗ[ℝ] FV := TensorProduct.lift (LinearMap.mk₂ ℝ (fun f g : S => car.a t g (car.a s f u)) (by simp) (by simp) (by simp) (by simp))
lemma aT_t (u s t) (f g : S) : aT u s t (f ⊗ₜ g) = car.a t g (car.a s f u) := rfl
def rest (z : Fin 10 → X) : List X := List.ofFn fun i : Fin 8 => z i.succ.succ
lemma rest_eq (z : Fin 10 → X) : List.ofFn z = z 0 :: z 1 :: rest z := by rw [List.ofFn_succ, List.ofFn_succ]; /-> ⊢ (z 0 :: z (Fin.succ 0) :: List.ofFn fun i => z i.succ.succ) = z 0 :: z 1 :: rest z -/ rfl
lemma HasInt.prod {α β : Type} [MeasureSpace α] [MeasureSpace β] [SigmaFinite (volume : Measure α)] [SigmaFinite (volume : Measure β)] {f : α → ℝ} {g : β → ℝ} {u v}
    (h : HasInt f u) (k : HasInt g v) : HasInt (fun p : α × β => f p.1 * g p.2) (u*v) := ⟨h.1.mul_prod k.1, (integral_prod_mul f g).trans (by rw [h.2, k.2])⟩
lemma HasInt.mp {α β : Type} [MeasureSpace α] [MeasureSpace β] {f : α → ℝ} {u} (h : HasInt f u) {e : β → α} (m : MeasurePreserving e) : HasInt (fun x => f (e x)) u :=
  ⟨m.integrable_comp_of_integrable h.1, by rw [← integral_map m.measurable.aemeasurable (m.map_eq.symm ▸ h.1.1), m.map_eq, h.2]⟩
lemma two_int {K : Space × Space → ℝ} {I} (h : HasInt K I) (s t : Bool) {u : FV} (hu : u.Hom 8) (v : FV) :
    HasInt (fun z : Fin 10 → X => if (z 0).2 = s then if (z 1).2 = t then K ((z 0).1, (z 1).1) * (u.fn (rest z) * v.fn (rest z)) else 0 else 0) (40320 * (I * ⟪u, v⟫)) := by
  have b (s : Bool) : HasInt (fun x => if x = s then 1 else 0) 1 := ⟨.of_finite, by simp [intB]⟩
  have as {α β γ : Type} [MeasureSpace α] [MeasureSpace β] [MeasureSpace γ] [SigmaFinite (volume : Measure α)] [SigmaFinite (volume : Measure β)] [SigmaFinite (volume : Measure γ)] :
    MeasurePreserving (MeasurableEquiv.prodAssoc : (α × β) × γ ≃ᵐ _) := measurePreserving_prodAssoc _ _ _
  --> as : ∀ {α β γ : Type} [inst : MeasureSpace α] [inst_1 : MeasureSpace β] [inst_2 : MeasureSpace γ] [SigmaFinite volume] [SigmaFinite volume] [SigmaFinite volume], MeasurePreserving (⇑MeasurableEquiv.prodAssoc) volume volume
  have m1 : MeasurePreserving (fun p : Bool × X => (p.2.1, p.2.2, p.1)) := (as (α := Space) (β := Bool) (γ := Bool)).comp Measure.measurePreserving_swap
  have m : MeasurePreserving (fun p : X × X => ((p.1.1, p.2.1), p.2.2, p.1.2)) :=
    (as (α := Space) (β := Space) (γ := Bool × Bool)).symm.comp (((MeasurePreserving.id (volume : Measure Space)).prod m1).comp (as (α := Space) (β := Bool) (γ := X)))
  have := ((((h.prod ((b t).prod (b s))).mp m).prod (hu.inn v)).mp (as (α := X) (β := X) (γ := Fin 8 → X)).symm).mp (β := X × (Fin 9 → X)) ((MeasurePreserving.id (volume : Measure X)).prod (volume_preserving_piFinSuccAbove (fun _ : Fin 9 => X) 0))
  refine (this.mp (volume_preserving_piFinSuccAbove (fun _ : Fin 10 => X) 0)).cv (fun z => ?_) (by norm_num [Nat.factorial]; /-> ⊢ I * (40320 * ⟪u, v⟫) = 40320 * (I * ⟪u, v⟫) -/ ring)
  --> z : Fin (9 + 1) → X  ⊢ (long)
  change K ((z 0).1, (z 1).1) * ((if (z 1).2 = t then 1 else 0) * if (z 0).2 = s then 1 else 0) * (u.fn (rest z) * v.fn (rest z)) = _
  --> ⊢ K ((z 0).1, (z 1).1) * ((if (z 1).2 = t then 1 else 0) * if (z 0).2 = s then 1 else 0) * … = if (z 0).2 = s then if (z 1).2 = t then K ((z 0).1, (z 1).1) * (Fk.fn u (rest z) * Fk.fn v (rest z)) else 0 else 0
  split_ifs <;> simp
def F2 {ι : Type} (I : Finset ι) (f : ι → PS) (v : Bool → Bool → ι → FV) (z : Fin 10 → X) := ∑ i ∈ I, ev ((z 0).1, (z 1).1) (f i) * (v (z 0).2 (z 1).2 i).fn (rest z)
lemma F2_sq {k} (h : Adm2 k) {ι : Type} (I : Finset ι) (f : ι → PS) {v : Bool → Bool → ι → FV} (hv : ∀ s t i, (v s t i).Hom 8) :
    HasInt (fun z => k ((z 0).1, (z 1).1) * F2 I f v z^2) (40320 * ∑ s, ∑ t, ∑ i ∈ I, ∑ j ∈ I, B2 h (f i) (f j) * ⟪v s t i, v s t j⟫) :=
  (HasInt.sum univ fun s _ => HasInt.sum univ fun t _ => HasInt.sum I fun i _ => HasInt.sum I fun j _ => two_int (B2_int h (f i) (f j)) s t (hv s t i) (v s t j)).cv
    (fun z => by simp only [sum_ite_irrel, sum_const_zero, sum_ite_eq, mem_univ, if_true, F2, pow_two]; sumring) (by simp only [mul_sum])
lemma a_int {n} {F : (Fin n → X) → ℝ} (h : Dom F) (s f) (u : FV) {v} (k : HasInt (fun z => F z * (car.a s f u).fn (List.ofFn z)) v) :
    HasInt (fun z : Fin (n+1) → X => emb s f (z 0) * F (fun j => z j.succ) * u.fn (List.ofFn z)) v := by
  have := (hasInt_cons.1 (.of ((h.tens 0 (embD s f)).bdd.int (u.ld (n+1)).int))).1
  --> this : Integrable (fun p => (emb s f (Fin.cons p.1 p.2 0) * F fun j => Fin.cons p.1 p.2 (Fin.succAbove 0 j)) * Fk.fn u (List.ofFn (Fin.cons p.1 p.2))) volume
  rw [hasInt_cons]
  --> ⊢ HasInt (fun p => (emb s f (Fin.cons p.1 p.2 0) * F fun j => Fin.cons p.1 p.2 j.succ) * Fk.fn u (List.ofFn (Fin.cons p.1 p.2))) v
  simp only [List.ofFn_cons, Fin.cons_zero, Fin.succAbove_zero, Fin.cons_succ] at this ⊢
  --> this : Integrable (fun p => (emb s f p.1 * F fun j => p.2 j) * Fk.fn u (p.1 :: List.ofFn p.2)) volume
  --> ⊢ HasInt (fun p => (emb s f p.1 * F fun j => p.2 j) * Fk.fn u (p.1 :: List.ofFn p.2)) v
  refine ⟨this, (integral_prod_symm _ this).trans (k.cv (fun z => ?_) rfl).2⟩
  --> z : Fin n → X
  --> ⊢ F z * Fk.fn (((car.a s) f) u) (List.ofFn z) = ∫ (x : X), (emb s f (x, z).1 * F fun j => (x, z).2 j) * Fk.fn u ((x, z).1 :: List.ofFn (x, z).2)
  rw [a_fn0, an, ← integral_const_mul]; congr 1; ext; /-> x✝ : X  ⊢ F z * (emb s f x✝ * Fk.fn u (x✝ :: List.ofFn z)) = (emb s f (x✝, z).1 * F fun j => (x✝, z).2 j) * Fk.fn u ((x✝, z).1 :: List.ofFn (x✝, z).2) -/ ring
lemma F2_cross (u : FV) {ι : Type} (I : Finset ι) (f : ι → PS) {v : Bool → Bool → ι → FV} (hv : ∀ s t i, (v s t i).Hom 8) :
    HasInt (fun z => F2 I f v z * u.tp z) (40320 * ∑ s, ∑ t, ∑ i ∈ I, ⟪v s t i, aT u s t (f i)⟫) := by
  have this (s t) (f : PS) (v : FV) (h : v.Hom 8) : HasInt (fun z : Fin 10 → X => if (z 0).2 = s then if (z 1).2 = t then ev ((z 0).1, (z 1).1) f * v.fn (rest z) * u.tp z else 0 else 0) (40320 * ⟪v, aT u s t f⟫) := by
    induction f using TensorProduct.induction_on with
    --> f : ι → PS
    --> ⊢ HasInt (fun z => if (z 0).2 = s then if (z 1).2 = t then (ev ((z 0).1, (z 1).1)) 0 * Fk.fn v (rest z) * Fk.tp u z else 0 else 0) (40320 * ⟪v, (aT u s t) 0⟫)
    | zero => simp [HasInt]
    --> f : ι → PS;  a b : S ⊗[ℝ] S
    --> x : HasInt (fun z => if (z 0).2 = s then if (z 1).2 = t then (ev ((z 0).1, (z 1).1)) a * Fk.fn v (rest z) * Fk.tp u z else 0 else 0) (40320 * ⟪v, (aT u s t) a⟫)
    --> y : HasInt (fun z => if (z 0).2 = s then if (z 1).2 = t then (ev ((z 0).1, (z 1).1)) b * Fk.fn v (rest z) * Fk.tp u z else 0 else 0) (40320 * ⟪v, (aT u s t) b⟫)
    --> ⊢ HasInt (fun z => if (z 0).2 = s then if (z 1).2 = t then (ev ((z 0).1, (z 1).1)) (a + b) * Fk.fn v (rest z) * Fk.tp u z else 0 else 0) (40320 * ⟪v, (aT u s t) (a + b)⟫)
    | add a b x y => exact (x.add y).cv (fun z => by split_ifs <;> simp [add_mul]) (by simp [inner_add_right, mul_add])
    | tmul a b =>
      --> f : ι → PS;  a b : S
      --> ⊢ HasInt (fun z => if (z 0).2 = s then if (z 1).2 = t then (ev ((z 0).1, (z 1).1)) (a ⊗ₜ[ℝ] b) * Fk.fn v (rest z) * Fk.tp u z else 0 else 0) (40320 * ⟪v, (aT u s t) (a ⊗ₜ[ℝ] b)⟫)
      refine (a_int ((v.ld 8).tens 0 (embD t b)) s a u (a_int (v.ld 8) t b _ (h.inn _))).cv (fun z => ?_) (by norm_num [Nat.factorial, aT_t])
      --> z : Fin (8 + 1 + 1) → X
      --> ⊢ emb s a (z 0) * (emb t b ((fun j => z j.succ) 0) * Fk.fn v (List.ofFn fun j => (fun j => z j.succ) (Fin.succAbove 0 j))) * Fk.fn u (List.ofFn z) = …
      change emb s a (z 0) * (emb t b (z 1) * v.fn (rest z)) * u.tp z = _
      --> ⊢ emb s a (z 0) * (emb t b (z 1) * Fk.fn v (rest z)) * Fk.tp u z = …
      unfold emb; /-> ⊢ (if (z 0).2 = s then a (z 0).1 else 0) * ((if (z 1).2 = t then b (z 1).1 else 0) * Fk.fn v (rest z)) * Fk.tp u z = … -/ split_ifs <;> simp [mul_assoc]
  exact (HasInt.sum univ fun s _ => HasInt.sum univ fun t _ => HasInt.sum I fun i _ => this s t (f i) _ (hv s t i)).cv
    (fun z => by simp only [sum_ite_irrel, sum_const_zero, sum_ite_eq, mem_univ, if_true, F2, sum_mul]) (by simp only [mul_sum])
lemma Fk.Hom.sum {n} {ι : Type} (I : Finset ι) (c : ι → ℝ) {v : ι → FV} (h : ∀ i, (v i).Hom n) : (∑ i ∈ I, c i • v i).Hom n := fun l hl => by simp [h _ l hl]

def MuS (A : S) (u : FV) : FV := Fk.Mu (f := fun x : X => A x.1) ⟨A.continuous.measurable.comp measurable_fst, _, apply_nonneg _ _, fun x => A.norm_le_seminorm ℝ x.1⟩ u
lemma MuS_fn (A u l) : (MuS A u).fn l = (l.map fun x => A x.1).sum * u.fn l := rfl
lemma MuS_sa (A u v) : ⟪MuS A u, v⟫ = ⟪MuS A v, u⟫ := by simp only [Fk.inner_def, In, MuS_fn, mul_right_comm _ (u.fn _)]
lemma a_MuS (A s f u) : car.a s f (MuS A u) = car.a s (mulS A f) u + MuS A (car.a s f u) := by
  ext l; simp only [Fk.add_fn, MuS_fn, a_fn0, an]
  --> l : List X
  --> ⊢ ∫ (y : X), emb s f y * ((List.map (fun x => A x.1) (y :: l)).sum * Fk.fn u (y :: l)) = (∫ (y : X), emb s ((mulS A) f) y * Fk.fn u (y :: l)) + (List.map (fun x => A x.1) l).sum * ∫ (y : X), emb s f y * Fk.fn u (y :: l)
  refine (((HasInt.of ((embD s (mulS A f)).bdd.int (u.ld.hd l).int)).add ((HasInt.of ((embD s f).bdd.int (u.ld.hd l).int)).mul _)).cv (fun x => ?_) rfl).2
  --> x : X
  --> ⊢ emb s ((mulS A) f) x * Fk.fn u (x :: l) + (List.map (fun x => A x.1) l).sum * (emb s f x * Fk.fn u (x :: l)) = emb s f x * ((List.map (fun x => A x.1) (x :: l)).sum * Fk.fn u (x :: l))
  unfold emb; split_ifs <;> simp; /-> h✝ : x.2 = s  ⊢ A x.1 * f x.1 * Fk.fn u (x :: l) + (List.map (fun x => A x.1) l).sum * (f x.1 * Fk.fn u (x :: l)) = f x.1 * ((A x.1 + (List.map (fun x => A x.1) l).sum) * Fk.fn u (x :: l)) -/ ring
lemma two_lower {u : FV} (h : u.Hom 10) {R} (hR : Adm2 R) (w : Space → Space → ℝ) (hw : Bdd fun p : Space × Space => w p.1 p.2) {w0 c0 e2 : ℝ} (h0 : ∀ x, w x x = w0)
    (hk : ∀ x y, x ≠ y → ∀ a b : ℝ, (w x y - c0) * a^2 + 2*(b*a) - R (x,y) * b^2 ≤ 1/‖x-y‖ * a^2)
    (E : HasInt (fun z : Fin 10 → X => 1/‖(z 0).1 - (z 1).1‖ * u.tp z^2) (40320 * e2)) (n : ℕ) (A : ℕ → S) (W : ℕ → ℕ → ℝ)
    (hW : ∀ (x : Cf) (y : ℝ) (p : ℕ → ℝ), 2 * Σ[k < n] (∑ i, A k (x i)) * y * p k - Σ[k l < n] W k l * (p k * p l) ≤ ∑ i, ∑ j, w (x i) (x j) * y^2)
    (P : ℕ → FV) (hP : ∀ k, (P k).Hom 10) {ι : Type} (I : Finset ι) (f : ι → PS) {v : Bool → Bool → ι → FV} (hv : ∀ s t i, (v s t i).Hom 8) :
    (2 * Σ[k < n] ⟪MuS (A k) u, P k⟫ - Σ[k l < n] W k l * ⟪P k, P l⟫) - (10*w0 + 90*c0) * ⟪u, u⟫
      + ∑ s, ∑ t, (2 * ∑ i ∈ I, ⟪v s t i, aT u s t (f i)⟫ - ∑ i ∈ I, ∑ j ∈ I, B2 hR (f i) (f j) * ⟪v s t i, v s t j⟫) ≤ e2 := by
  have N := nrm_int h
  --> N : HasInt (fun z => Fk.tp u z ^ 2) (3628800 * ⟪u, u⟫)
  obtain ⟨e, Ew⟩ : ∃ e, HasInt (fun z : Fin 10 → X => w (z 0).1 (z 1).1 * u.tp z^2) e := ⟨_, .of ((hw.comp (g := fun z : Fin 10 → X => ((z 0).1, (z 1).1)) (by fun_prop)).int N.1)⟩
  have ne : ∀ᵐ z : Fin 10 → X, (z 0).1 ≠ (z 1).1 := by
    have : ∀ᵐ p : (Fin 9 → X) × X ∂(volume.prod volume), p.2.1 ≠ (p.1 0).1 :=
      (Measure.ae_prod_iff_ae_ae (measurableSet_eq_fun (f := fun p : (Fin 9 → X) × X => p.2.1) (by fun_prop) (by fun_prop)).compl).2 (ae_of_all _ fun z => Measure.quasiMeasurePreserving_fst.ae (Measure.ae_ne volume (z 0).1))
    exact (Measure.measurePreserving_swap.comp (volume_preserving_piFinSuccAbove (fun _ : Fin 10 => X) 0)).quasiMeasurePreserving.ae this
  have a := (((Ew.sub (N.mul c0)).add ((F2_cross u I f hv).mul 2)).sub (F2_sq hR I f hv)).leae E (ne.mono fun z hz => by linarith [hk _ _ hz (u.tp z) (F2 I f v z)])
  --> a : e - c0 * (3628800 * ⟪u, u⟫) + 2 * (40320 * ∑ s, ∑ t, ∑ i ∈ I, ⟪v s t i, (aT u s t) (f i)⟫) - 40320 * ∑ s, ∑ t, ∑ i ∈ I, ∑ j ∈ I, ((B2 hR) (f i)) (f j) * ⟪v s t i, v s t j⟫ ≤ 40320 * e2
  have ij (i j) : HasInt (fun z : Fin 10 → X => w (z i).1 (z j).1 * u.tp z^2) (e + if i = j then w0 * (3628800 * ⟪u, u⟫) - e else 0) := by
    split_ifs with k
    --> k : i = j  ⊢ HasInt (fun z => w (z i).1 (z j).1 * Fk.tp u z ^ 2) (e + (w0 * (3628800 * ⟪u, u⟫) - e))
    · exact (N.mul w0).cv (fun z => by rw [k, h0]) (by ring)
    --> k : ¬i = j  ⊢ HasInt (fun z => w (z i).1 (z j).1 * Fk.tp u z ^ 2) (e + 0)
    · rw [add_zero]; /-> ⊢ HasInt (fun z => w (z i).1 (z j).1 * Fk.tp u z ^ 2) e -/ exact pair_int u Ew k
  have mh (k) : (MuS (A k) u).Hom 10 := fun l hl => by simp [MuS_fn, h l hl]
  have b := (((HasInt.sum (range n) fun k _ => (mh k).inn (P k)).mul 2).sub (HasInt.sum (range n) fun k _ => HasInt.sum (range n) fun l _ => ((hP k).inn (P l)).mul (W k l))).le
    (HasInt.sum univ fun i _ => HasInt.sum univ fun j _ => ij i j) fun z => by
      --> z : Fin 10 → X
      --> ⊢ 2 * ∑ i ∈ range n, Fk.fn (MuS (A i) u) (List.ofFn z) * Fk.fn (P i) (List.ofFn z) - ∑ i ∈ range n, ∑ i_1 ∈ range n, W i i_1 * (Fk.fn (P i) (List.ofFn z) * Fk.fn (P i_1) (List.ofFn z)) ≤ ∑ i, ∑ i_1, w (z i).1 (z i_1).1 * Fk.tp u z ^ 2
      simp only [MuS_fn, List.map_ofFn, List.sum_ofFn]; /-> ⊢ 2 * ∑ x ∈ range n, (∑ i, ((fun x_1 => (A x) x_1.1) ∘ z) i) * Fk.fn u (List.ofFn z) * Fk.fn (P x) (List.ofFn z) - … ≤ … -/ exact hW (fun i => (z i).1) (u.tp z) fun k => (P k).tp z
  --> b : 2 * ∑ i ∈ range n, ↑10! * ⟪MuS (A i) u, P i⟫ - ∑ i ∈ range n, ∑ i_1 ∈ range n, W i i_1 * (↑10! * ⟪P i, P i_1⟫) ≤ ∑ i, ∑ i_1, (e + if i = i_1 then w0 * (3628800 * ⟪u, u⟫) - e else 0)
  simp only [mul_left_comm (W _ _), ← mul_sum, sum_add_distrib, sum_ite_eq, mem_univ, if_true, sum_const, card_univ, Fintype.card_fin, nsmul_eq_mul, show 10 ! = 3628800 from rfl, Nat.cast_ofNat] at b
  --> b : 2 * (3628800 * ∑ i ∈ range n, ⟪MuS (A i) u, P i⟫) - 3628800 * ∑ i ∈ range n, ∑ i_1 ∈ range n, W i i_1 * ⟪P i, P i_1⟫ ≤ 10 * (10 * e) + 10 * (w0 * (3628800 * ⟪u, u⟫) - e)
  simp only [sum_sub_distrib, ← mul_sum]; /-> ⊢ … + (2 * ∑ i, ∑ i_1, ∑ i_2 ∈ I, ⟪v i i_1 i_2, (aT u i i_1) (f i_2)⟫ - ∑ x, ∑ x_1, ∑ i ∈ I, ∑ j ∈ I, ((B2 hR) (f i)) (f j) * ⟪v x x_1 i, v x x_1 j⟫) ≤ e2 -/ linarith
end BH
end

/-! ## Sym -/
set_option autoImplicit false
set_option maxHeartbeats 800000
noncomputable section
namespace BH
open MeasureTheory Finset Real
open scoped RealInnerProductSpace Nat
def s0 (i : Fin 10) : Bool := decide (i.val < 5)
def pl (p : Equiv.Perm (Fin 10)) : Cf ≃L[ℝ] Cf := (LinearEquiv.funCongrLeft ℝ Space p).toContinuousLinearEquiv
lemma pl_ap (p x) : pl p x = x ∘ p := rfl
lemma int_perm (F : Cf → ℝ) (p : Equiv.Perm (Fin 10)) : ∫ x : Cf, F (x ∘ p) = ∫ x, F x := (volume_measurePreserving_piCongrLeft (fun _ : Fin 10 => Space) p).symm.integral_comp' F
lemma pot_perm (p : Equiv.Perm (Fin 10)) (x : Cf) : Mol.potential (x ∘ p) = Mol.potential x := by
  have e (x : Cf) : ∑ i, ∑ j ∈ Iio i, 1/‖x i - x j‖ = (∑ i, ∑ j, 1/‖x i - x j‖)/2 := by
    have a : ∑ i, ∑ j ∈ Iio i, 1/‖x i - x j‖ = ∑ i, ∑ j, if j < i then 1/‖x i - x j‖ else 0 := by simp only [← sum_filter, filter_gt_eq_Iio]
    rw [eq_div_iff two_ne_zero, mul_two, a]; nth_rw 1 [sum_comm]; simp only [← sum_add_distrib]
    --> ⊢ ∑ x_1, ∑ x_2, ((if x_1 < x_2 then 1 / ‖x x_2 - x x_1‖ else 0) + if x_2 < x_1 then 1 / ‖x x_1 - x x_2‖ else 0) = ∑ i, ∑ j, 1 / ‖x i - x j‖
    refine pull0 fun i _ => pull0 fun j _ => ?_
    --> i : Fin 10;  x✝¹ : i ∈ univ;  j : Fin 10;  x✝ : j ∈ univ
    --> ⊢ ((if i < j then 1 / ‖x j - x i‖ else 0) + if j < i then 1 / ‖x i - x j‖ else 0) = 1 / ‖x i - x j‖
    rcases lt_trichotomy i j with h | h | h
    --> h : i < j
    · simp [h, h.not_gt, norm_sub_rev]
    --> h : i = j
    · simp [h]
    --> h : j < i
    · simp [h, h.not_gt]
  simp only [molecule, coulomb, sum_sub_distrib, e]; congr 2
  --> ⊢ (∑ i, ∑ j, 1 / ‖(x ∘ ⇑p) i - (x ∘ ⇑p) j‖) / 2 = (∑ i, ∑ j, 1 / ‖x i - x j‖) / 2
  · congr 1; /-> ⊢ ∑ i, ∑ j, 1 / ‖(x ∘ ⇑p) i - (x ∘ ⇑p) j‖ = ∑ i, ∑ j, 1 / ‖x i - x j‖ -/ exact Fintype.sum_equiv p _ _ fun i => Fintype.sum_equiv p _ _ fun j => rfl
  --> ⊢ ∑ x_1, (List.map (fun n => n.1 / ‖(x ∘ ⇑p) x_1 - n.2‖) nuclei).sum = ∑ x_1, (List.map (fun n => n.1 / ‖x x_1 - n.2‖) nuclei).sum
  · exact Fintype.sum_equiv p _ _ fun j => rfl
lemma en_perm (f : Cf → ℝ) (k : ℝ) (p : Equiv.Perm (Fin 10)) : Mol.energy (fun x => k * f (x ∘ p)) = k^2 * Mol.energy f := by
  unfold Particles.energy
  --> ⊢ ∫ (x : Fin 10 → Space), kinetic Mol.mass (fun x => k * f (x ∘ ⇑p)) x + Mol.potential x * (fun x => k * f (x ∘ ⇑p)) x ^ 2 = k ^ 2 * ∫ (x : Fin 10 → Space), kinetic Mol.mass f x + Mol.potential x * f x ^ 2
  rw [← int_perm (fun x => kinetic Mol.mass f x + _) p, ← integral_const_mul]; congr 1; ext x
  --> x : Fin 10 → Space
  --> ⊢ … = k ^ 2 * (kinetic Mol.mass f (x ∘ ⇑p) + Mol.potential (x ∘ ⇑p) * f (x ∘ ⇑p) ^ 2)
  have this (i v) : fderiv ℝ (fun x : Cf => k * f (x ∘ p)) x (Pi.single (p i) v) = k * fderiv ℝ f (x ∘ p) (Pi.single i v) := by
    change fderiv ℝ (k • (f ∘ pl p)) x _ = _
    --> ⊢ (fderiv ℝ (k • f ∘ ⇑(pl p)) x) (Pi.single (p i) v) = k * (fderiv ℝ f (x ∘ ⇑p)) (Pi.single i v)
    rw [fderiv_const_smul_field, Pi.smul_apply, (pl p).comp_right_fderiv]
    --> ⊢ (k • fderiv ℝ f ((pl p) x) ∘SL ↑(pl p)) (Pi.single (p i) v) = k * (fderiv ℝ f (x ∘ ⇑p)) (Pi.single i v)
    change k * fderiv ℝ f (x ∘ p) (Pi.single (p i) v ∘ p) = _
    --> ⊢ k * (fderiv ℝ f (x ∘ ⇑p)) (Pi.single (p i) v ∘ ⇑p) = k * (fderiv ℝ f (x ∘ ⇑p)) (Pi.single i v)
    congr 2; funext j; /-> j : Fin 10  ⊢ (Pi.single (p i) v ∘ ⇑p) j = Pi.single i v j -/ simp [Pi.single_apply]
  rw [pot_perm, mul_add]; congr 1
  --> ⊢ kinetic Mol.mass (fun x => k * f (x ∘ ⇑p)) x = k ^ 2 * kinetic Mol.mass f (x ∘ ⇑p)
  · unfold kinetic; rw [← Equiv.sum_comp p]; simp only [this, molecule]; /-> ⊢ ∑ x_1, ∑ x_2, (k * (fderiv ℝ f (x ∘ ⇑p)) (Pi.single x_1 (EuclideanSpace.single x_2 1))) ^ 2 / (2 * 1) = k ^ 2 * ∑ x_1, ∑ x_2, (fderiv ℝ f (x ∘ ⇑p)) (Pi.single x_1 (EuclideanSpace.single x_2 1)) ^ 2 / (2 * 1) -/ sumring
  --> ⊢ Mol.potential x * (fun x => k * f (x ∘ ⇑p)) x ^ 2 = k ^ 2 * (Mol.potential x * f (x ∘ ⇑p) ^ 2)
  · ring
lemma nr_perm (f : Cf → ℝ) (k : ℝ) (p : Equiv.Perm (Fin 10)) : ∫ x : Cf, (k * f (x ∘ p))^2 = k^2 * ∫ x, f x^2 := by
  simp only [mul_pow, integral_const_mul, int_perm fun x => f x^2]
lemma cp_perm (u : FV) (s) (p : Equiv.Perm (Fin 10)) : u.cp s = fun x => sgn p * u.cp (s ∘ p) (x ∘ p) := by
  ext x; change u.tp _ = _ * u.tp (zp s x ∘ p); /-> x : Cf  ⊢ Fk.tp u (zp s x) = sgn p * Fk.tp u (zp s x ∘ ⇑p) -/ rw [tp_perm, ← mul_assoc, ← pow_two, sgn_sq, one_mul]
lemma stab {f : Cf → ℝ} (h : Pauli 5 f) (p : Equiv.Perm (Fin 10)) (hp : ∀ i, s0 (p i) = s0 i) (x) : f (x ∘ p) = sgn p * f x := by
  induction hn : p.support.card using Nat.strong_induction_on generalizing p x with | _ n ih =>
  --> n : ℕ
  --> ih : ∀ m < n, ∀ (p : Equiv.Perm (Fin 10)), (∀ (i : Fin 10), s0 (p i) = s0 i) → ∀ (x : Fin 10 → Space), #p.support = m → f (x ∘ ⇑p) = sgn p * f x
  --> hn : #p.support = n
  by_cases e : ∀ i, p i = i
  --> e : ∀ (i : Fin 10), p i = i
  · obtain rfl : p = 1 := Equiv.ext e
    --> ⊢ f (x ∘ ⇑1) = sgn 1 * f x
    simp [sgn]
  --> e : ¬∀ (i : Fin 10), p i = i
  push Not at e; obtain ⟨i, hi⟩ := e
  --> i : Fin 10;  hi : p i ≠ i
  have := ih _ (hn ▸ Equiv.Perm.card_support_swap_mul hi) (Equiv.swap i (p i) * p) (fun j => by
    --> j : Fin 10  ⊢ s0 ((Equiv.swap i (p i) * p) j) = s0 j
    rw [← hp j, Equiv.Perm.mul_apply, Equiv.swap_apply_def]; split_ifs <;> grind) (x ∘ Equiv.swap i (p i)) rfl
  --> this : f ((x ∘ ⇑(Equiv.swap i (p i))) ∘ ⇑(Equiv.swap i (p i) * p)) = sgn (Equiv.swap i (p i) * p) * f (x ∘ ⇑(Equiv.swap i (p i)))
  rw [h i (p i) hi.symm (by simpa [s0] using (hp i).symm), sgn_mul, sgn_swap hi.symm] at this
  --> this : f ((x ∘ ⇑(Equiv.swap i (p i))) ∘ ⇑(Equiv.swap i (p i) * p)) = -1 * sgn p * -f x
  simpa [Function.comp_def] using this
lemma anti {f : Cf → ℝ} (h : Mol.IsState f) : ∃ u : FV, u.Hom 10 ∧ 0 < ⟪u, u⟫ ∧ ∀ s, ∃ (k : ℝ) (p : Equiv.Perm (Fin 10)), u.cp s = fun x => k * f (x ∘ p) := by
  classical
  obtain ⟨g, hg⟩ : ∃ g : (Fin 10 → X) → ℝ, ∀ z, g z = if (fun i => (z i).2) = s0 then f fun i => (z i).1 else 0 := ⟨_, fun _ => rfl⟩
  obtain ⟨F, hF⟩ : ∃ F : (Fin 10 → X) → ℝ, ∀ z, F z = ∑ p, sgn p * g (z ∘ p) := ⟨_, fun _ => rfl⟩
  have Fp (p : Equiv.Perm (Fin 10)) (z) : F (z ∘ p) = sgn p * F z := by
    rw [hF, hF, mul_sum]; refine Fintype.sum_equiv (Equiv.mulLeft p) _ _ fun q => ?_
    --> q : Equiv.Perm (Fin 10)
    --> ⊢ sgn q * g ((z ∘ ⇑p) ∘ ⇑q) = sgn p * (sgn ((Equiv.mulLeft p) q) * g (z ∘ ⇑((Equiv.mulLeft p) q)))
    simp [sgn_mul, ← mul_assoc, ← pow_two, sgn_sq, Function.comp_assoc]
  have dg : Dom g := by
    refine ⟨funext hg ▸ Measurable.ite (measurableSet_eq_fun (by fun_prop) measurable_const) (h.1.continuous.measurable.comp (by fun_prop)) measurable_const, ?_⟩
    --> ⊢ ∃ C, 0 ≤ C ∧ ∀ (z : Fin 10 → X), |g z| ≤ C * ∏ i, Wt.w (z i)
    obtain ⟨C, b⟩ := (h.2.1.mul_right (f' := fun x : Cf => ∏ i, (1+‖x i‖)^4)).exists_bound_of_continuous (h.1.continuous.mul (by fun_prop))
    --> C : ℝ;  b : ∀ (x : Cf), ‖(f * fun x => ∏ i, (1 + ‖x i‖) ^ 4) x‖ ≤ C
    refine ⟨C, (norm_nonneg _).trans (b 0), fun z => le_trans (b := |f fun i => (z i).1|) (by rw [hg]; split_ifs <;> simp) ?_⟩
    --> z : Fin 10 → X  ⊢ |f fun i => (z i).1| ≤ C * ∏ i, Wt.w (z i)
    change _ ≤ C * ∏ i, ((1+‖(z i).1‖)^4)⁻¹
    --> ⊢ |f fun i => (z i).1| ≤ C * ∏ i, ((1 + ‖(z i).1‖) ^ 4)⁻¹
    rw [prod_inv_distrib, le_mul_inv_iff₀ (by positivity)]
    --> ⊢ |f fun i => (z i).1| * ∏ x, (1 + ‖(z x).1‖) ^ 4 ≤ C
    refine le_trans (le_of_eq ?_) (b fun i => (z i).1)
    --> ⊢ |f fun i => (z i).1| * ∏ x, (1 + ‖(z x).1‖) ^ 4 = ‖(f * fun x => ∏ i, (1 + ‖x i‖) ^ 4) fun i => (z i).1‖
    rw [Pi.mul_apply, norm_mul, norm_of_nonneg (r := ∏ i, _) (by positivity)]; /-> ⊢ |f fun i => (z i).1| * ∏ x, (1 + ‖(z x).1‖) ^ 4 = ‖f fun i => (z i).1‖ * ∏ i, (1 + ‖(fun i => (z i).1) i‖) ^ 4 -/ rfl
  have dF : Dom F := by
    rw [funext hF]; refine Dom.sum _ fun p => Dom.smul ?_ _
    --> p : Equiv.Perm (Fin 10)  ⊢ Dom fun x => g (x ∘ ⇑p)
    obtain ⟨m, C, c, b⟩ := dg
    --> m : Measurable g;  C : ℝ;  c : 0 ≤ C;  b : ∀ (z : Fin 10 → X), |g z| ≤ C * ∏ i, Wt.w (z i)
    exact ⟨m.comp (by fun_prop), C, c, fun z => (b _).trans_eq (congrArg _ (Equiv.prod_comp p fun i => Wt.w (z i)))⟩
  let u : FV := Fk.mk (fun l => if l.length = 10 then F fun i => l[i.val]?.getD default else 0)
    (fun n => by
      --> n : ℕ
      --> ⊢ Dom fun z => (fun l => if l.length = 10 then F fun i => l[↑i]?.getD default else 0) (List.ofFn z)
      simp only [List.length_ofFn]
      --> ⊢ Dom fun z => if n = 10 then F fun i => (List.ofFn z)[↑i]?.getD default else 0
      by_cases e : n = 10
      --> e : n = 10
      · subst e; /-> ⊢ Dom fun z => if 10 = 10 then F fun i => (List.ofFn z)[↑i]?.getD default else 0 -/ simpa [-List.ofFn_succ] using dF
      --> e : ¬n = 10
      · simpa [e] using Dom.zero)
    (fun k x y l => by
      --> k : List X;  x y : X;  l : List X
      --> ⊢ (fun l => if l.length = 10 then F fun i => l[↑i]?.getD default else 0) (k ++ x :: y :: l) = -(fun l => if l.length = 10 then F fun i => l[↑i]?.getD default else 0) (k ++ y :: x :: l)
      simp only [List.length_append, List.length_cons]
      --> ⊢ (if k.length + (l.length + 1 + 1) = 10 then F fun i => (k ++ x :: y :: l)[↑i]?.getD default else 0) = -if k.length + (l.length + 1 + 1) = 10 then F fun i => (k ++ y :: x :: l)[↑i]?.getD default else 0
      split_ifs with e
      --> e : k.length + (l.length + 1 + 1) = 10
      --> ⊢ (F fun i => (k ++ x :: y :: l)[↑i]?.getD default) = -F fun i => (k ++ y :: x :: l)[↑i]?.getD default
      · rw [← neg_one_mul, ← sgn_swap (i := ⟨k.length, by omega⟩) (j := ⟨k.length+1, by omega⟩) (by simp), ← Fp]
        --> ⊢ … = F ((fun i => …) ∘ ⇑(Equiv.swap ⟨k.length, ⋯⟩ ⟨k.length + 1, ⋯⟩))
        congr 1; funext i; simp only [Function.comp_apply, Equiv.swap_apply_def, Fin.ext_iff]; congr 1; /-> i : Fin 10  ⊢ (k ++ x :: y :: l)[↑i]? = (k ++ y :: x :: l)[↑(if ↑i = k.length then ⟨k.length + 1, ⋯⟩ else if ↑i = k.length + 1 then ⟨k.length, ⋯⟩ else i)]? -/ split_ifs <;> grind
      --> e : ¬k.length + (l.length + 1 + 1) = 10  ⊢ 0 = -0
      · simp) ⟨11, fun l hl => if_neg (by omega)⟩
  have hu : u.Hom 10 := fun l hl => if_neg hl
  have ut (s x) : u.cp s x = ∑ p : Equiv.Perm (Fin 10), sgn p * if s ∘ p = s0 then f (x ∘ p) else 0 := by
    trans F (zp s x)
    --> ⊢ Fk.cp u s x = F (zp s x)
    · change (if (List.ofFn (zp s x)).length = 10 then F fun i => (List.ofFn (zp s x))[i.val]?.getD default else 0) = _
      --> ⊢ (if (List.ofFn (zp s x)).length = 10 then F fun i => (List.ofFn (zp s x))[↑i]?.getD default else 0) = F (zp s x)
      simp [-List.ofFn_succ]
    --> ⊢ F (zp s x) = ∑ p, sgn p * if s ∘ ⇑p = s0 then f (x ∘ ⇑p) else 0
    · rw [hF]; /-> ⊢ ∑ p, sgn p * g (zp s x ∘ ⇑p) = ∑ p, sgn p * if s ∘ ⇑p = s0 then f (x ∘ ⇑p) else 0 -/ exact pull0 fun p _ => by rw [hg]; /-> p : Equiv.Perm (Fin 10);  x✝ : p ∈ univ  ⊢ (sgn p * if (fun i => ((zp s x ∘ ⇑p) i).2) = s0 then f fun i => ((zp s x ∘ ⇑p) i).1 else 0) = … -/ rfl
  clear_value u
  obtain ⟨K, k, e⟩ : ∃ K : ℝ, 0 < K ∧ ∀ x, u.cp s0 x = K * f x := by
    refine ⟨∑ p : Equiv.Perm (Fin 10), if s0 ∘ p = s0 then 1 else 0, sum_pos' (fun _ _ => by split_ifs <;> simp) ⟨1, mem_univ _, by simp⟩, fun x => ?_⟩
    --> x : Cf  ⊢ Fk.cp u s0 x = (∑ p, if s0 ∘ ⇑p = s0 then 1 else 0) * f x
    rw [ut, sum_mul]; refine pull0 fun p _ => ?_
    --> p : Equiv.Perm (Fin 10);  x✝ : p ∈ univ
    --> ⊢ (sgn p * if s0 ∘ ⇑p = s0 then f (x ∘ ⇑p) else 0) = (if s0 ∘ ⇑p = s0 then 1 else 0) * f x
    split_ifs with e
    --> e : s0 ∘ ⇑p = s0  ⊢ sgn p * f (x ∘ ⇑p) = 1 * f x
    · rw [stab h.2.2.1 p (congrFun e), ← mul_assoc, ← pow_two, sgn_sq]
    --> e : ¬s0 ∘ ⇑p = s0  ⊢ sgn p * 0 = 0 * f x
    · simp
  refine ⟨u, hu, ?_, fun s => ?_⟩
  --> ⊢ 0 < ⟪u, u⟫
  · have : 0 < ∑ s, ∫ x, u.cp s x^2 := sum_pos' (fun _ _ => integral_nonneg fun _ => sq_nonneg _) ⟨s0, mem_univ _, by simp only [e, mul_pow, integral_const_mul, h.2.2.2]; /-> ⊢ 0 < K ^ 2 * 1 -/ positivity⟩
    rw [nrm_sum hu] at this; /-> this : 0 < 3628800 * ⟪u, u⟫ -/ linarith
  --> s : Fin 10 → Bool
  by_cases q : ∃ p : Equiv.Perm (Fin 10), s ∘ p = s0
  --> q : ∃ p, s ∘ ⇑p = s0
  · obtain ⟨p, q⟩ := q; /-> p : Equiv.Perm (Fin 10);  q : s ∘ ⇑p = s0 -/ exact ⟨sgn p * K, p, by rw [cp_perm u s p]; /-> ⊢ (fun x => sgn p * Fk.cp u (s ∘ ⇑p) (x ∘ ⇑p)) = fun x => sgn p * K * f (x ∘ ⇑p) -/ simp only [q, e, mul_assoc]⟩
  --> q : ¬∃ p, s ∘ ⇑p = s0
  · exact ⟨0, 1, funext fun x => by rw [ut, zero_mul]; /-> x : Cf  ⊢ (∑ p, sgn p * if s ∘ ⇑p = s0 then f (x ∘ ⇑p) else 0) = 0 -/ exact sum_eq_zero fun p _ => by rw [if_neg fun a => q ⟨p, a⟩, mul_zero]⟩
def Has (u : FV) (e1 e2 : ℝ) := ∃ sl : Bool → (Fin 9 → X) → S, (∀ s z r, sl s z r = u.fn ((r,s) :: List.ofFn z)) ∧
  HasInt (fun z => ∑ s, h1 (sl s z) (sl s z)) (362880 * e1) ∧ HasInt (fun z : Fin 10 → X => 1/‖(z 0).1 - (z 1).1‖ * u.tp z^2) (40320 * e2)
lemma lower_of {b : ℝ} (H : ∀ (u : FV) e1 e2, u.Hom 10 → Has u e1 e2 → b * ⟪u, u⟫ ≤ e1 + e2/2 + nuclearRepulsion nuclei * ⟪u, u⟫) {f} (h : Mol.IsState f) : b ≤ Mol.energy f := by
  obtain ⟨u, hu, pos, e⟩ := anti h
  --> u : FV;  hu : Fk.Hom 10 u;  pos : 0 < ⟪u, u⟫
  --> e : ∀ (s : Fin 10 → Bool), ∃ k p, Fk.cp u s = fun x => k * f (x ∘ ⇑p)
  have c (s) : ContDiff ℝ (⊤ : ℕ∞) (u.cp s) ∧ HasCompactSupport (u.cp s) := by
    obtain ⟨k, p, e⟩ := e s
    --> k : ℝ;  p : Equiv.Perm (Fin 10);  e : Fk.cp u s = fun x => k * f (x ∘ ⇑p)
    rw [e]; /-> ⊢ (ContDiff ℝ ↑⊤ fun x => k * f (x ∘ ⇑p)) ∧ HasCompactSupport fun x => k * f (x ∘ ⇑p) -/ exact ⟨contDiff_const.mul (h.1.comp (pl p).contDiff), (h.2.1.comp_homeomorph (pl p).toHomeomorph).mul_left⟩
  have this (s) (z : Fin 9 → X) : ∃ g : S, ∀ r, g r = u.fn ((r,s) :: List.ofFn z) := by
    obtain ⟨a, b⟩ := c (Fin.cons s fun i => (z i).2)
    --> H : ∀ (u : FV) (e1 e2 : ℝ), Fk.Hom 10 u → Has u e1 e2 → b✝ * ⟪u, u⟫ ≤ …
    --> a : ContDiff ℝ (↑⊤) (Fk.cp u (Fin.cons s fun i => (z i).2))
    --> b : HasCompactSupport (Fk.cp u (Fin.cons s fun i => (z i).2))
    refine ⟨(b.comp_isClosedEmbedding (isClosedEmbedding_update (Fin.cons 0 fun i => (z i).1 : Cf) 0)).toSchwartzMap (a.comp (contDiff_update _ _ _)), fun r => ?_⟩
    --> r : Space  ⊢ (⋯.toSchwartzMap ⋯) r = Fk.fn u ((r, s) :: List.ofFn z)
    rw [← List.ofFn_cons]; refine congrArg u.tp (funext fun j => ?_)
    --> j : Fin 10
    --> ⊢ zp (Fin.cons s fun i => (z i).2) (Function.update (Fin.cons 0 fun i => (z i).1) 0 r) j = Fin.cons (r, s) z j
    cases j using Fin.cases <;> simp [zp]
  choose sl hs using this
  --> sl : Bool → (Fin 9 → X) → S
  --> hs : ∀ (s : Bool) (z : Fin 9 → X) (r : Space), (sl s z) r = Fk.fn u ((r, s) :: List.ofFn z)
  obtain ⟨e1, e2, a1, a2, _, a3⟩ := link hu (fun s => ⟨(c s).1, fun v => ((((c s).1.continuous_fderiv (by simp)).clm_apply continuous_const).memLp_of_hasCompactSupport ((c s).2.fderiv_apply ℝ v)).integrable_sq⟩) sl hs
  --> e1 e2 : ℝ;  a1 : HasInt (fun z => ∑ s, (h1 (sl s z)) (sl s z)) (362880 * e1)
  --> a2 : HasInt (fun z => 1 / ‖(z 0).1 - (z 1).1‖ * Fk.tp u z ^ 2) (40320 * e2)
  --> left✝ : ∀ (s : Fin 10 → Bool), Integrable (fun x => Mol.potential x * Fk.cp u s x ^ 2) volume
  --> a3 : ∑ s, Mol.energy (Fk.cp u s) = 3628800 * (e1 + e2 / 2 + nuclearRepulsion nuclei * ⟪u, u⟫)
  have := H u e1 e2 hu ⟨sl, hs, a1, a2⟩
  --> this : b * ⟪u, u⟫ ≤ e1 + e2 / 2 + nuclearRepulsion nuclei * ⟪u, u⟫
  have k : ∑ s, Mol.energy (u.cp s) = (∑ s, ∫ x, u.cp s x^2) * Mol.energy f := by
    rw [sum_mul]; refine pull0 fun s _ => ?_
    --> s : Fin 10 → Bool;  x✝ : s ∈ univ
    --> ⊢ Mol.energy (Fk.cp u s) = (∫ (x : Cf), Fk.cp u s x ^ 2) * Mol.energy f
    obtain ⟨k, p, e⟩ := e s
    --> k : ℝ;  p : Equiv.Perm (Fin 10);  e : Fk.cp u s = fun x => k * f (x ∘ ⇑p)
    rw [e, en_perm, nr_perm, h.2.2.2, mul_one]
  rw [nrm_sum hu, a3] at k
  --> k : 3628800 * (e1 + e2 / 2 + nuclearRepulsion nuclei * ⟪u, u⟫) = 3628800 * ⟪u, u⟫ * Mol.energy f
  exact le_of_mul_le_mul_right (by linarith) pos
lemma cutoff {q : ℝ} (H : ∀ f, Mol.IsState f → q ≤ Mol.energy f) {f} (N : Nice f) (P : Pauli 5 f) (I : Integrable fun x => f x^2) (V : Integrable fun x => Mol.potential x * f x^2) :
    q * ∫ x, f x^2 ≤ Mol.energy f := by
  have cs (g : Cf → ℝ) (a : ContDiff ℝ (⊤ : ℕ∞) g) (b : HasCompactSupport g) (c : Pauli 5 g) : q * ∫ x, g x^2 ≤ Mol.energy g := by
    rcases (integral_nonneg (μ := volume) (f := fun x => g x^2) fun _ => sq_nonneg _).eq_or_lt with z | z
    --> z : 0 = ∫ (x : Cf), g x ^ 2
    · have := (Continuous.ae_eq_iff_eq volume (a.continuous.pow 2) continuous_const).1 ((integral_eq_zero_iff_of_nonneg (fun _ => sq_nonneg _) (a.continuous.memLp_of_hasCompactSupport b).integrable_sq).1 z.symm)
      --> this : g ^ 2 = fun x => Real.zero✝
      obtain rfl : g = fun _ => 0 := funext fun x => (pow_eq_zero_iff two_ne_zero).1 (congrFun this x)
      --> a : ContDiff ℝ ↑⊤ fun x => 0;  b : HasCompactSupport fun x => 0;  c : Pauli 5 fun x => 0
      --> z : 0 = ∫ (x : Cf), (fun x => 0) x ^ 2;  this : (fun x => 0) ^ 2 = fun x => Real.zero✝
      --> ⊢ q * ∫ (x : Cf), (fun x => 0) x ^ 2 ≤ Mol.energy fun x => 0
      simp [Particles.energy, kinetic]
    --> z : 0 < ∫ (x : Cf), g x ^ 2
    · have e : (√(∫ x, g x^2))⁻¹^2 = (∫ x, g x^2)⁻¹ := by rw [inv_pow, sq_sqrt z.le]
      have := H (fun x => (√(∫ x, g x^2))⁻¹ * g (x ∘ (1 : Equiv.Perm (Fin 10)))) ⟨contDiff_const.mul a, b.mul_left, fun i j n k x => by simp [c i j n k x], by rw [nr_perm, e, inv_mul_cancel₀ z.ne']⟩
      --> this : q ≤ Mol.energy fun x => (√(∫ (x : Cf), g x ^ 2))⁻¹ * g (x ∘ ⇑1)
      rwa [en_perm, e, le_inv_mul_iff₀' z] at this
  obtain ⟨b, b1, b2, b3, b4⟩ : ∃ b : Cf → ℝ, ContDiff ℝ (⊤ : ℕ∞) b ∧ HasCompactSupport b ∧ b 0 = 1 ∧ ∀ (p : Equiv.Perm (Fin 10)) x, b (x ∘ p) = b x := by
    let c : ContDiffBump (0:Space) := ⟨1, 2, by norm_num, by norm_num⟩
    refine ⟨fun x => ∏ i, c (x i), contDiff_prod fun i _ => c.contDiff.comp (contDiff_apply ℝ Space i), .intro (isCompact_univ_pi fun _ => c.hasCompactSupport) fun x hx => ?_, by simp [c.one_of_mem_closedBall (x := 0) (by simp [c])], fun p x => Equiv.prod_comp p fun i => c (x i)⟩
    --> x : Cf;  hx : x ∉ Set.univ.pi fun x => tsupport ↑c  ⊢ ∏ i, ↑c (x i) = 0
    simp only [Set.mem_univ_pi, not_forall] at hx; obtain ⟨i, hi⟩ := hx
    --> i : Fin 10;  hi : x i ∉ tsupport ↑c
    exact prod_eq_zero (mem_univ i) (image_eq_zero_of_notMem_tsupport hi)
  have L (c d g : Cf → ℝ) (hc : Continuous c ∧ HasCompactSupport c) (hd : Continuous d) (hg : Integrable g) :
      ∃ J : ℝ → ℝ, Continuous J ∧ J 0 = c 0 * d 0 * ∫ x, g x ∧ ∀ e : ℝ, HasInt (fun x => c (e • x) * d (e • x) * g x) (J e) := by
    obtain ⟨C, k⟩ := (hc.2.mul_right (f' := d)).exists_bound_of_continuous (hc.1.mul hd)
    --> C : ℝ;  k : ∀ (x : Cf), ‖(c * d) x‖ ≤ C
    have cc := hc.1
    --> cc : Continuous c
    have i (e : ℝ) : Integrable fun x => c (e • x) * d (e • x) * g x := hg.bdd_mul (by fun_prop) (ae_of_all _ fun x => k (e • x))
    exact ⟨_, continuous_of_dominated (fun e => (i e).1) (fun e => ae_of_all _ fun x => by rw [norm_mul]; exact mul_le_mul_of_nonneg_right (k (e • x)) (norm_nonneg _)) (hg.norm.const_mul C) (ae_of_all _ fun x => by fun_prop), by simp [integral_const_mul], fun e => .of (i e)⟩
  have B := And.intro b1.continuous b2
  --> B : Continuous b ∧ HasCompactSupport b
  have B' (v : Cf) := And.intro ((b1.continuous_fderiv (by simp)).clm_apply (continuous_const (y := v))) (b2.fderiv_apply ℝ v)
  --> B' : ∀ (v : Cf), (Continuous fun x => (fderiv ℝ b x) v) ∧ HasCompactSupport fun x => (fderiv ℝ b x) v
  have K (v : Cf) : ∃ J : ℝ → ℝ, Continuous J ∧ J 0 = ∫ x, fderiv ℝ f x v^2 ∧ ∀ e : ℝ, HasInt (fun x => fderiv ℝ (fun x => b (e • x) * f x) x v^2) (J e) := by
    obtain ⟨J1, c1, z1, i1⟩ := L b b _ B B.1 (N.2 v)
    --> J1 : ℝ → ℝ;  c1 : Continuous J1;  z1 : J1 0 = b 0 * b 0 * ∫ (x : Cf), (fderiv ℝ f x) v ^ 2
    --> i1 : ∀ (e : ℝ), HasInt (fun x => b (e • x) * b (e • x) * (fderiv ℝ f x) v ^ 2) (J1 e)
    obtain ⟨J2, c2, z2, i2⟩ := L _ _ _ (B' v) (B' v).1 I
    --> J2 : ℝ → ℝ;  c2 : Continuous J2
    --> z2 : J2 0 = (fderiv ℝ b 0) v * (fderiv ℝ b 0) v * ∫ (x : Cf), f x ^ 2
    --> i2 : ∀ (e : ℝ), HasInt (fun x => (fderiv ℝ b (e • x)) v * (fderiv ℝ b (e • x)) v * f x ^ 2) (J2 e)
    obtain ⟨J3, c3, z3, i3⟩ := L b _ (fun x => f x * fderiv ℝ f x v) B (B' v).1 (((memLp_two_iff_integrable_sq N.1.continuous.aestronglyMeasurable).2 I).integrable_mul ((memLp_two_iff_integrable_sq ((N.1.continuous_fderiv (by simp)).clm_apply continuous_const).aestronglyMeasurable).2 (N.2 v)))
    --> J3 : ℝ → ℝ;  c3 : Continuous J3
    --> z3 : J3 0 = b 0 * (fderiv ℝ b 0) v * ∫ (x : Cf), f x * (fderiv ℝ f x) v
    --> i3 : ∀ (e : ℝ), HasInt (fun x => b (e • x) * (fderiv ℝ b (e • x)) v * (f x * (fderiv ℝ f x) v)) (J3 e)
    refine ⟨fun e => J1 e + e^2 * J2 e + 2*e*J3 e, by fun_prop, by simp [z1, b3], fun e => (((i1 e).add ((i2 e).mul _)).add ((i3 e).mul _)).cv (fun x => ?_) rfl⟩
    --> e : ℝ;  x : Cf
    --> ⊢ b (e • x) * b (e • x) * (fderiv ℝ f x) v ^ 2 + e ^ 2 * ((fderiv ℝ b (e • x)) v * (fderiv ℝ b (e • x)) v * f x ^ 2) + 2 * e * (b (e • x) * (fderiv ℝ b (e • x)) v * (f x * (fderiv ℝ f x) v)) = …
    have : HasFDerivAt (fun x => b (e • x) * f x) _ x := (((b1.differentiable (by simp)) (e • x)).hasFDerivAt.comp x ((hasFDerivAt_id x).const_smul e)).mul ((N.1.differentiable (by simp)) x).hasFDerivAt
    --> this : HasFDerivAt (fun x => b (e • x) * f x) ((b ∘ HSMul.hSMul e) x • fderiv ℝ f x + f x • fderiv ℝ b (e • x) ∘SL (e • ContinuousLinearMap.id ℝ Cf)) x
    rw [this.fderiv]; simp; /-> ⊢ … = (b (e • x) * (fderiv ℝ f x) v + f x * (e * (fderiv ℝ b (e • x)) v)) ^ 2 -/ ring
  choose J c z i using K
  --> J : Cf → ℝ → ℝ;  c : ∀ (v : Cf), Continuous (J v)
  --> z : ∀ (v : Cf), J v 0 = ∫ (x : Cf), (fderiv ℝ f x) v ^ 2
  --> i : ∀ (v : Cf) (e : ℝ), HasInt (fun x => (fderiv ℝ (fun x => b (e • x) * f x) x) v ^ 2) (J v e)
  obtain ⟨J1, c1, z1, i1⟩ := L b b _ B B.1 I
  --> J1 : ℝ → ℝ;  c1 : Continuous J1;  z1 : J1 0 = b 0 * b 0 * ∫ (x : Cf), f x ^ 2
  --> i1 : ∀ (e : ℝ), HasInt (fun x => b (e • x) * b (e • x) * f x ^ 2) (J1 e)
  obtain ⟨J2, c2, z2, i2⟩ := L b b _ B B.1 V
  --> J2 : ℝ → ℝ;  c2 : Continuous J2;  z2 : J2 0 = b 0 * b 0 * ∫ (x : Cf), Mol.potential x * f x ^ 2
  --> i2 : ∀ (e : ℝ), HasInt (fun x => b (e • x) * b (e • x) * (Mol.potential x * f x ^ 2)) (J2 e)
  have cl : IsClosed {e | q * J1 e ≤ ∑ i, ∑ k, 1/2 * J (Pi.single i (ek k)) e + J2 e} := isClosed_le (by fun_prop) (by fun_prop)
  have en (g : Cf → ℝ) {t : Cf → ℝ} {w} (a : ∀ v, HasInt (fun x => fderiv ℝ g x v^2) (t v)) (b : HasInt (fun x => Mol.potential x * g x^2) w) : Mol.energy g = ∑ i, ∑ k, 1/2 * t (Pi.single i (ek k)) + w :=
    (((HasInt.sum univ fun i _ => HasInt.sum univ fun k _ => (a (Pi.single i (ek k))).mul (1/2)).add b).cv (fun x => by congr 1; simp only [kinetic, molecule, ek]; sumring) rfl).2
  have := closure_minimal (s := {0}ᶜ) (fun e he => by
    --> e : ℝ;  he : e ∈ {0}ᶜ  ⊢ e ∈ {e | q * J1 e ≤ ∑ i, ∑ k, 1 / 2 * J (Pi.single i (ek k)) e + J2 e}
    have := cs (fun x => b (e • x) * f x) ((b1.comp (contDiff_const_smul e)).mul N.1) (b2.comp_smul he).mul_right fun i j n k x => by
      --> i j : Fin 10;  n : i ≠ j;  k : ↑i < 5 ↔ ↑j < 5;  x : Fin 10 → Space
      --> ⊢ (fun x => b (e • x) * f x) (x ∘ ⇑(Equiv.swap i j)) = -(fun x => b (e • x) * f x) x
      beta_reduce; rw [P i j n k, ← b4 (Equiv.swap i j) (e • x), mul_neg]; /-> ⊢ -(b (e • x ∘ ⇑(Equiv.swap i j)) * f x) = -(b ((e • x) ∘ ⇑(Equiv.swap i j)) * f x) -/ rfl
    --> this : q * ∫ (x : Cf), (b (e • x) * f x) ^ 2 ≤ Mol.energy fun x => b (e • x) * f x
    rwa [en _ (fun v => i v e) ((i2 e).cv (fun x => by ring) rfl), ((i1 e).cv (g := fun x => (b (e • x) * f x)^2) (fun x => by ring) rfl).2] at this) cl (dense_compl_singleton (0:ℝ) 0)
  --> this : 0 ∈ {e | q * J1 e ≤ ∑ i, ∑ k, 1 / 2 * J (Pi.single i (ek k)) e + J2 e}
  rw [en f (fun v => .of (N.2 v)) (.of V)]
  --> ⊢ q * ∫ (x : Cf), f x ^ 2 ≤ (∑ i, ∑ k, 1 / 2 * ∫ (x : Cf), (fderiv ℝ f x) (Pi.single i (ek k)) ^ 2) + ∫ (x : Fin 10 → Space), Mol.potential x * f x ^ 2
  simpa only [Set.mem_setOf_eq, z, z1, z2, b3, one_mul] using this
def Pr (n : ℕ) : Submodule ℝ ((Fin n → Space) → ℝ) := .span ℝ (Set.range fun (f : Fin n → S) x => ∏ i, f i (x i))
lemma pr_nice {f} (h : f ∈ Pr 10) : Nice f := by
  suffices ContDiff ℝ (⊤ : ℕ∞) f ∧ ∀ v, MemLp (fun x => fderiv ℝ f x v) 2 from ⟨this.1, fun v => (this.2 v).integrable_sq⟩
  induction h using Submodule.span_induction with
  --> ⊢ ContDiff ℝ (↑⊤) 0 ∧ ∀ (v : Fin 10 → Space), MemLp (fun x => (fderiv ℝ 0 x) v) 2 volume
  | zero => exact ⟨contDiff_const, by simp⟩
  --> g : (Fin 10 → Space) → ℝ;  hx✝ : f ∈ Submodule.span ℝ (Set.range fun f x => ∏ i, (f i) (x i))
  --> hy✝ : g ∈ Submodule.span ℝ (Set.range fun f x => ∏ i, (f i) (x i))
  --> a : ContDiff ℝ (↑⊤) f ∧ ∀ (v : Fin 10 → Space), MemLp (fun x => (fderiv ℝ f x) v) 2 volume
  --> b : ContDiff ℝ (↑⊤) g ∧ ∀ (v : Fin 10 → Space), MemLp (fun x => (fderiv ℝ g x) v) 2 volume
  --> ⊢ ContDiff ℝ (↑⊤) (f + g) ∧ ∀ (v : Fin 10 → Space), MemLp (fun x => (fderiv ℝ (f + g) x) v) 2 volume
  | add f g _ _ a b => exact ⟨a.1.add b.1, fun v => by simp only [fderiv_add (a.1.differentiable (by simp) _) (b.1.differentiable (by simp) _)]; /-> v : Fin 10 → Space  ⊢ MemLp (fun x => (fderiv ℝ f x + fderiv ℝ g x) v) 2 volume -/ exact (a.2 v).add (b.2 v)⟩
  --> c : ℝ;  hx✝ : f ∈ Submodule.span ℝ (Set.range fun f x => ∏ i, (f i) (x i))
  --> a : ContDiff ℝ (↑⊤) f ∧ ∀ (v : Fin 10 → Space), MemLp (fun x => (fderiv ℝ f x) v) 2 volume
  --> ⊢ ContDiff ℝ (↑⊤) (c • f) ∧ ∀ (v : Fin 10 → Space), MemLp (fun x => (fderiv ℝ (c • f) x) v) 2 volume
  | smul c f _ a => exact ⟨a.1.const_smul c, fun v => by rw [fderiv_const_smul_field]; /-> v : Fin 10 → Space  ⊢ MemLp (fun x => ((c • fderiv ℝ f) x) v) 2 volume -/ exact (a.2 v).const_mul c⟩
  | mem _ h =>
    --> h : x✝ ∈ Set.range fun f x => ∏ i, (f i) (x i)
    --> ⊢ ContDiff ℝ (↑⊤) x✝ ∧ ∀ (v : Fin 10 → Space), MemLp (fun x => (fderiv ℝ x✝ x) v) 2 volume
    obtain ⟨f, rfl⟩ := h
    --> f : Fin 10 → S
    --> ⊢ ContDiff ℝ (↑⊤) ((fun f x => ∏ i, (f i) (x i)) f) ∧ ∀ (v : Fin 10 → Space), MemLp (fun x => (fderiv ℝ ((fun f x => ∏ i, (f i) (x i)) f) x) v) 2 volume
    refine ⟨contDiff_prod fun i _ => ((f i).smooth ⊤).comp (contDiff_apply ℝ Space i), fun v => ?_⟩
    --> v : Fin 10 → Space
    have m (g : Fin 10 → S) : MemLp (fun x : Cf => ∏ i, g i (x i)) 2 := (memLp_two_iff_integrable_sq (Continuous.aestronglyMeasurable (by fun_prop))).2 (by
      --> g : Fin 10 → S  ⊢ Integrable (fun x => (∏ i, (g i) (x i)) ^ 2) volume
      simp only [pow_two, ← prod_mul_distrib]; /-> ⊢ Integrable (fun x => ∏ x_1, (g x_1) (x x_1) * (g x_1) (x x_1)) volume -/ exact Integrable.fintype_prod fun i => (ip_int (g i) (g i)).1)
    refine (memLp_finset_sum univ fun i _ => m (Function.update f i (LineDeriv.lineDerivOp (v i) (f i)))).ae_eq (ae_of_all _ fun x => ?_)
    --> x : Fin 10 → Space
    --> ⊢ ∑ i, ∏ i_1, (Function.update f i (LineDeriv.lineDerivOp (v i) (f i)) i_1) (x i_1) = … x
    have : HasFDerivAt (fun x : Cf => ∏ i, f i (x i)) _ x := HasFDerivAt.finset_prod fun i _ => (f i).differentiableAt.hasFDerivAt.comp x (hasFDerivAt_apply (𝕜 := ℝ) i x)
    --> this : HasFDerivAt (fun x => ∏ i, (f i) (x i)) (∑ i, (∏ j ∈ univ.erase i, (f j) (x j)) • fderiv ℝ (⇑(f i)) (x i) ∘SL ContinuousLinearMap.proj i) x
    beta_reduce; rw [this.fderiv, ContinuousLinearMap.sum_apply]; refine pull0 fun i _ => ?_
    --> i : Fin 10;  x✝ : i ∈ univ
    --> ⊢ … = ((∏ j ∈ univ.erase i, (f j) (x j)) • fderiv ℝ (⇑(f i)) (x i) ∘SL ContinuousLinearMap.proj i) v
    rw [← prod_erase_mul _ _ (mem_univ i), Function.update_self]
    --> ⊢ (∏ x_1 ∈ univ.erase i, (Function.update f i (LineDeriv.lineDerivOp (v i) (f i)) x_1) (x x_1)) * (LineDeriv.lineDerivOp (v i) (f i)) (x i) = …
    exact congrArg₂ (·*·) (prod_congr rfl fun j hj => by rw [Function.update_of_ne (ne_of_mem_erase hj)]) rfl
def Ex (n : ℕ) (f : ℕ → S) : ℕ → FV → Prop
  | 0, _ => True
  | k+1, u => (∀ s r l, u.fn ((r,s) :: l) = Σ[p < n] f p r * (car.a s (f p) u).fn l) ∧ ∀ s, ∀ p < n, Ex n f k (car.a s (f p) u)
lemma Ex.pr {n f k u} (h : Ex n f k u) (s : Fin k → Bool) : (fun x => u.fn (List.ofFn fun i => (x i, s i))) ∈ Pr k := by
  induction k generalizing u with
  --> h : Ex n f 0 u;  s : Fin 0 → Bool  ⊢ (fun x => Fk.fn u (List.ofFn fun i => (x i, s i))) ∈ Pr 0
  | zero => exact (congrArg (· ∈ Pr 0) (by ext; simp)).mp ((Pr 0).smul_mem (u.fn []) (Submodule.subset_span ⟨0, rfl⟩))
  | succ k ih =>
    --> ih : ∀ {u : FV}, Ex n f k u → ∀ (s : Fin k → Bool), (fun x => Fk.fn u (List.ofFn fun i => (x i, s i))) ∈ Pr k
    --> h : Ex n f (k + 1) u;  s : Fin (k + 1) → Bool
    --> ⊢ (fun x => Fk.fn u (List.ofFn fun i => (x i, s i))) ∈ Pr (k + 1)
    have t (g : S) {F} (h : F ∈ Pr k) : (fun x => g (x 0) * F fun i => x i.succ) ∈ Pr (k+1) := by
      induction h using Submodule.span_induction with
      --> h : Ex n f (k + 1) u  ⊢ (fun x => g (x 0) * 0 fun i => x i.succ) ∈ Pr (k + 1)
      | zero => simp only [Pi.zero_apply, mul_zero]; /-> ⊢ (fun x => 0) ∈ Pr (k + 1) -/ exact zero_mem _
      --> ih : ∀ {u : FV}, Ex n f✝ k u → ∀ (s : Fin k → Bool), (fun x => Fk.fn u (List.ofFn fun i => (x i, s i))) ∈ Pr k
      --> h : Ex n f✝ (k + 1) u;  f g : (Fin k → Space) → ℝ
      --> hx✝ : f ∈ Submodule.span ℝ (Set.range fun f x => ∏ i, (f i) (x i))
      --> hy✝ : g ∈ Submodule.span ℝ (Set.range fun f x => ∏ i, (f i) (x i))
      --> a : (fun x => g✝ (x 0) * f fun i => x i.succ) ∈ Pr (k + 1)
      --> b : (fun x => g✝ (x 0) * g fun i => x i.succ) ∈ Pr (k + 1)
      --> ⊢ (fun x => g✝ (x 0) * (f + g) fun i => x i.succ) ∈ Pr (k + 1)
      | add f g _ _ a b => simp only [Pi.add_apply, mul_add]; /-> ⊢ (fun x => (g✝ (x 0) * f fun i => x i.succ) + g✝ (x 0) * g fun i => x i.succ) ∈ Pr (k + 1) -/ exact add_mem a b
      --> ih : ∀ {u : FV}, Ex n f✝ k u → ∀ (s : Fin k → Bool), (fun x => Fk.fn u (List.ofFn fun i => (x i, s i))) ∈ Pr k
      --> h : Ex n f✝ (k + 1) u;  c : ℝ;  f : (Fin k → Space) → ℝ
      --> hx✝ : f ∈ Submodule.span ℝ (Set.range fun f x => ∏ i, (f i) (x i))
      --> a : (fun x => g (x 0) * f fun i => x i.succ) ∈ Pr (k + 1)
      --> ⊢ (fun x => g (x 0) * (c • f) fun i => x i.succ) ∈ Pr (k + 1)
      | smul c f _ a => simp only [Pi.smul_apply, mul_smul_comm]; /-> ⊢ (fun x => c • (g (x 0) * f fun i => x i.succ)) ∈ Pr (k + 1) -/ exact Submodule.smul_mem _ c a
      --> h : x✝ ∈ Set.range fun f x => ∏ i, (f i) (x i)
      --> ⊢ (fun x => g (x 0) * x✝ fun i => x i.succ) ∈ Pr (k + 1)
      | mem _ h => obtain ⟨f, rfl⟩ := h; /-> ih : ∀ {u : FV}, Ex n f✝ k u → ∀ (s : Fin k → Bool), (fun x => Fk.fn u (List.ofFn fun i => (x i, s i))) ∈ Pr k;  h : Ex n f✝ (k + 1) u;  f : Fin k → S  ⊢ (fun x => g (x 0) * (fun f x => ∏ i, (f i) (x i)) f fun i => x i.succ) ∈ Pr (k + 1) -/ exact Submodule.subset_span ⟨Fin.cons g f, by ext; /-> x✝ : Fin (k + 1) → Space  ⊢ (fun f x => ∏ i, (f i) (x i)) (Fin.cons g f) x✝ = g (x✝ 0) * (fun f x => ∏ i, (f i) (x i)) f fun i => x✝ i.succ -/ simp [Fin.prod_univ_succ]⟩
    refine (congrArg (· ∈ Pr (k+1)) ?_).mp (Submodule.sum_mem (t := range n) _ fun p hp => t (f p) (ih (h.2 (s 0) p (mem_range.1 hp)) fun i => s i.succ))
    --> ⊢ (∑ i ∈ range n, fun x => (f i) (x 0) * Fk.fn (((car.a (s 0)) (f i)) u) (List.ofFn fun i => ((fun i => x i.succ) i, s i.succ))) = fun x => …
    ext x; /-> x : Fin (k + 1) → Space  ⊢ (∑ i ∈ range n, fun x => (f i) (x 0) * Fk.fn (((car.a (s 0)) (f i)) u) (List.ofFn fun i => ((fun i => x i.succ) i, s i.succ))) x = Fk.fn u (List.ofFn fun i => (x i, s i)) -/ rw [List.ofFn_succ, h.1, Finset.sum_apply]
lemma upper_of {q : ℝ} (H : ∀ f, Mol.IsState f → q ≤ Mol.energy f) {n f} {u : FV} (h : u.Hom 10) (e : Ex n f 10 u) (sp : ∀ l : List X, (l.map fun x => if x.2 then (1:ℤ) else 0).sum ≠ 5 → u.fn l = 0) :
    q * ⟪u, u⟫ ≤ Σ[p r < n] h1 (f p) (f r) * ∑ s, ⟪car.a s (f p) u, car.a s (f r) u⟫
      + (Σ[p r a b < n] B2 adm2C (f p ⊗ₜ f r) (f a ⊗ₜ f b) * ∑ s, ∑ t, ⟪car.a t (f r) (car.a s (f p) u), car.a t (f b) (car.a s (f a) u)⟫)/2 + nuclearRepulsion nuclei * ⟪u, u⟫ := by
  have N (s) : Nice (u.cp s) := pr_nice (e.pr s)
  obtain ⟨e1, e2, a1, a2, V, a3⟩ := link h N (fun s z => Σ[p < n] (car.a s (f p) u).fn (List.ofFn z) • f p) fun s z r => by rw [e.1, Ssum]; /-> s : Bool;  z : Fin 9 → X;  r : Space  ⊢ ∑ i ∈ range n, (Fk.fn (((car.a s) (f i)) u) (List.ofFn z) • f i) r = ∑ p ∈ range n, (f p) r * Fk.fn (((car.a s) (f p)) u) (List.ofFn z) -/ exact pull0 fun _ _ => mul_comm _ _
  --> e1 e2 : ℝ
  --> a1 : HasInt (fun z => ∑ s, (h1 (∑ p ∈ range n, Fk.fn (((car.a s) (f p)) u) (List.ofFn z) • f p)) (∑ p ∈ range n, Fk.fn (((car.a s) (f p)) u) (List.ofFn z) • f p)) (362880 * e1)
  --> a2 : HasInt (fun z => 1 / ‖(z 0).1 - (z 1).1‖ * Fk.tp u z ^ 2) (40320 * e2)
  --> V : ∀ (s : Fin 10 → Bool), Integrable (fun x => Mol.potential x * Fk.cp u s x ^ 2) volume
  --> a3 : ∑ s, Mol.energy (Fk.cp u s) = 3628800 * (e1 + e2 / 2 + nuclearRepulsion nuclei * ⟪u, u⟫)
  have : q * ∑ s, ∫ x, u.cp s x^2 ≤ ∑ s, Mol.energy (u.cp s) := by
    rw [mul_sum]; refine sum_le_sum fun s _ => ?_
    --> s : Fin 10 → Bool;  x✝ : s ∈ univ  ⊢ q * ∫ (x : Cf), Fk.cp u s x ^ 2 ≤ Mol.energy (Fk.cp u s)
    by_cases c : ∑ i, (if s i then (1:ℤ) else 0) = 5
    --> c : (∑ i, if s i = true then 1 else 0) = 5
    · have c1 : Fintype.card {i // s i = true} = 5 := by rw [Fintype.card_subtype]; rw [sum_boole] at c; /-> c : ↑(#{x | s x = true}) = 5  ⊢ #{x | s x = true} = 5 -/ exact_mod_cast c
      have k (b) : Fintype.card {i // s0 i = b} = Fintype.card {i // s i = b} := by
        cases b
        --> ⊢ Fintype.card { i // s0 i = false } = Fintype.card { i // s i = false }
        · have := Fintype.card_subtype_compl fun i => s i = true
          --> this : Fintype.card { x // ¬s x = true } = Fintype.card (Fin 10) - Fintype.card { x // s x = true }
          simp only [c1, Bool.not_eq_true] at this; rw [this]; /-> this : Fintype.card { x // s x = false } = Fintype.card (Fin 10) - 5  ⊢ Fintype.card { i // s0 i = false } = Fintype.card (Fin 10) - 5 -/ rfl
        --> ⊢ Fintype.card { i // s0 i = true } = Fintype.card { i // s i = true }
        · rw [c1]; /-> ⊢ Fintype.card { i // s0 i = true } = 5 -/ rfl
      obtain ⟨p, hp⟩ : ∃ p : Equiv.Perm (Fin 10), s ∘ p = s0 := ⟨_, funext (Equiv.ofFiberEquiv_map fun b => Fintype.equivOfCardEq (k b))⟩
      rw [cp_perm u s p, hp, en_perm, nr_perm, sgn_sq, one_mul, one_mul]
      --> ⊢ q * ∫ (x : Cf), Fk.cp u s0 x ^ 2 ≤ Mol.energy (Fk.cp u s0)
      refine cutoff H (N _) (fun i j ne k x => ?_) ((zp_int _).1.1 (nrm_int h).1 s0) (V _)
      --> i j : Fin 10;  ne : i ≠ j;  k : ↑i < 5 ↔ ↑j < 5;  x : Fin 10 → Space
      --> ⊢ Fk.cp u s0 (x ∘ ⇑(Equiv.swap i j)) = -Fk.cp u s0 x
      have : s0 ∘ Equiv.swap i j = s0 := funext (Equiv.apply_swap_eq_self (by simpa [s0] using k))
      have t := congrFun (cp_perm u s0 (Equiv.swap i j)) x
      --> t : Fk.cp u s0 x = sgn (Equiv.swap i j) * Fk.cp u (s0 ∘ ⇑(Equiv.swap i j)) (x ∘ ⇑(Equiv.swap i j))
      rw [this, sgn_swap ne] at t; /-> t : Fk.cp u s0 x = -1 * Fk.cp u s0 (x ∘ ⇑(Equiv.swap i j)) -/ linarith
    --> c : ¬(∑ i, if s i = true then 1 else 0) = 5
    · rw [show u.cp s = fun _ => 0 from funext fun x => sp _ (by rwa [List.map_ofFn, List.sum_ofFn])]
      --> ⊢ q * ∫ (x : Cf), (fun x => 0) x ^ 2 ≤ Mol.energy fun x => 0
      simp [Particles.energy, kinetic]
  rw [nrm_sum h, a3] at this
  --> this : q * (3628800 * ⟪u, u⟫) ≤ 3628800 * (e1 + e2 / 2 + nuclearRepulsion nuclei * ⟪u, u⟫)
  have b1 := a1.2.symm.trans ((HasInt.sum (range n) fun p _ => HasInt.sum (range n) fun r _ => (HasInt.sum univ fun s _ => (h.a s (f p)).inn (car.a s (f r) u)).mul (h1 (f p) (f r))).cv (fun z => by
    --> z : Fin 9 → X
    --> ⊢ ∑ i ∈ range n, ∑ i_1 ∈ range n, (h1 (f i)) (f i_1) * ∑ i_2, Fk.fn (((car.a i_2) (f i)) u) (List.ofFn z) * Fk.fn (((car.a i_2) (f i_1)) u) (List.ofFn z) = ∑ s, (h1 (∑ p ∈ range n, Fk.fn (((car.a s) (f p)) u) (List.ofFn z) • f p)) (∑ p ∈ range n, Fk.fn (((car.a s) (f p)) u) (List.ofFn z) • f p)
    simp only [map_sum, map_smul, LinearMap.sum_apply, LinearMap.smul_apply, smul_eq_mul]; sumring) rfl).2
  --> b1 : 362880 * e1 = ∑ i ∈ range n, ∑ i_1 ∈ range n, (h1 (f i)) (f i_1) * ∑ i_2, ↑9! * ⟪((car.a i_2) (f i)) u, ((car.a i_2) (f i_1)) u⟫
  simp only [← mul_sum, mul_left_comm (h1 _ _), show 9 ! = 362880 from rfl, Nat.cast_ofNat] at b1
  --> b1 : 362880 * e1 = 362880 * ∑ i ∈ range n, ∑ i_1 ∈ range n, (h1 (f i)) (f i_1) * ∑ i_2, …
  have b2 := a2.2.symm.trans ((F2_sq adm2C (range n ×ˢ range n) (fun p => f p.1 ⊗ₜ f p.2) fun s t p => (h.a s (f p.1)).a t (f p.2)).cv (fun z => by
    --> z : Fin 10 → X
    --> ⊢ 1 / ‖((z 0).1, (z 1).1).1 - ((z 0).1, (z 1).1).2‖ * F2 (range n ×ˢ range n) (fun p => f p.1 ⊗ₜ[ℝ] f p.2) (fun s t p => ((car.a t) (f p.2)) (((car.a s) (f p.1)) u)) z ^ 2 = 1 / ‖(z 0).1 - (z 1).1‖ * Fk.tp u z ^ 2
    congr 2; rw [F2, sum_product, Fk.tp, rest_eq, e.1]; refine rc fun p hp => ?_
    --> p : ℕ;  hp : p < n
    --> ⊢ ∑ y ∈ range n, (ev ((z 0).1, (z 1).1)) (f (p, y).1 ⊗ₜ[ℝ] f (p, y).2) * Fk.fn (((car.a (z 1).2) (f (p, y).2)) (((car.a (z 0).2) (f (p, y).1)) u)) (rest z) = (f p) (z 0).1 * Fk.fn (((car.a (z 0).2) (f p)) u) (z 1 :: rest z)
    rw [(e.2 _ p hp).1]; simp only [ev_t]; sumring) (v := 40320 * Σ[p r a b < n] B2 adm2C (f p ⊗ₜ f r) (f a ⊗ₜ f b) * ∑ s, ∑ t, ⟪car.a t (f r) (car.a s (f p) u), car.a t (f b) (car.a s (f a) u)⟫) (by simp only [sum_product]; sumring)).2
  --> b2 : 40320 * e2 = 40320 * ∑ p ∈ range n, ∑ r ∈ range n, ∑ a ∈ range n, ∑ b ∈ range n, ((B2 adm2C) (f p ⊗ₜ[ℝ] f r)) (f a ⊗ₜ[ℝ] f b) * ∑ s, ∑ t, ⟪((car.a t) (f r)) (((car.a s) (f p)) u), ((car.a t) (f b)) (((car.a s) (f a)) u)⟫
  linarith only [this, b1, b2]

-- Left out here: 10 repetitive declarations (f_ixL, f_paL, f_miL, …, f_lcU).
theorem f_nV (h : Facts) : (Numerics.«nU» = ((5 : ℕ) + Numerics.«nV»)) := h.2.2.2.2.2.2.2.2.2.2.1
theorem f_uN (h : Facts) : ((0 : ℝ) < Numerics.«uN») := h.2.2.2.2.2.2.2.2.2.2.2.1

-- Left out here: 18 repetitive declarations (f_wc, f_R1, f_R2, …, f_me).
theorem f_eK (h : Facts) : (((0 : ℝ) < Numerics.«eK») ∧ ((0 : ℝ) ≤ Numerics.«ridge»)) := h.2.2.2.2.2.2.2.2.2.2.2.2.2.2.2.2.2.2.2.2.2.2.2.2.2.2.2.2.2.2.1

-- Left out here: 13 repetitive declarations (f_NN, f_KN, f_tv, …, f_X2).
theorem f_X3 (h : Facts) : (((0 : ℝ) ≤ Numerics.«X3») ∧ (Numerics.«K2» ≤ Numerics.«MM»)) := h.2.2.2.2.2.2.2.2.2.2.2.2.2.2.2.2.2.2.2.2.2.2.2.2.2.2.2.2.2.2.2.2.2.2.2.2.2.2.2.2.2.2.2.2.1
theorem f_eO (h : Facts) : (((0 : ℝ) ≤ Numerics.«eO») ∧ ((Numerics.«eO» ≤ (0.0001 : ℝ)) ∧ (∀ «j» : ℕ, «j» < Numerics.«MM» → (((∑ «k» ∈ Finset.range «j», ((Numerics.«LcL» «k» «j») * (Numerics.«LcL» «k» «j»))) + (((Numerics.«LcL» «j» «j») - (1 : ℝ)) * ((Numerics.«LcL» «j» «j») - (1 : ℝ)))) ≤ (Numerics.«eO» * Numerics.«eO»))))) := h.2.2.2.2.2.2.2.2.2.2.2.2.2.2.2.2.2.2.2.2.2.2.2.2.2.2.2.2.2.2.2.2.2.2.2.2.2.2.2.2.2.2.2.2.2.1
theorem f_fin1 (h : Facts) : (Numerics.psd Numerics.«MM» fun «p» «q» : ℕ => ((((Numerics.«hd» «p» «q») - (((73 : ℝ) * ((1 : ℝ) + Numerics.«eK»)) * (Numerics.«KS» «p» «q»))) - (((1 : ℝ) / (2 : ℝ)) * (Numerics.«ZB1» «p» «q»))) - (Numerics.«sos1» «p» «q»))) := h.2.2.2.2.2.2.2.2.2.2.2.2.2.2.2.2.2.2.2.2.2.2.2.2.2.2.2.2.2.2.2.2.2.2.2.2.2.2.2.2.2.2.2.2.2.2.1
theorem f_fin2 (h : Facts) : (Numerics.psd Numerics.«NT» fun «t» «u» : ℕ => ((Numerics.«fin2» «t» «u») + (Numerics.«fin2» (Numerics.«sw» «t») (Numerics.«sw» «u»)))) := …  -- left out, as it's much like another proof
theorem f_fin (h : Facts) : (((-(28.17231 : ℝ)) ≤ Numerics.«lower») ∧ (Numerics.«upper» < (-(27.9701 : ℝ)))) := h.2.2.2.2.2.2.2.2.2.2.2.2.2.2.2.2.2.2.2.2.2.2.2.2.2.2.2.2.2.2.2.2.2.2.2.2.2.2.2.2.2.2.2.2.2.2.2.2.1
end BH
end

/-! ## Ints -/
set_option autoImplicit false
set_option maxHeartbeats 800000
noncomputable section
namespace BH
open MeasureTheory Finset Real
open scoped RealInnerProductSpace Nat
open Numerics
macro "lsimp" : tactic => `(tactic| simp only [map_sum, map_smul, LinearMap.sum_apply, LinearMap.smul_apply, smul_eq_mul])
def gP (i : ℕ) : Space := !₂[gx i, gy i, gz i]
lemma gap (i) : 0 < ga i := exp_pos _
lemma pAp (i j) : 0 < pA i j := add_pos (gap i) (gap j)
lemma gnp (i) : 0 < gn i := by have := gap i; unfold gn; /-> this : 0 < ga i  ⊢ 0 < √√((2 * ga i / π) ^ 3) -/ positivity
def gs (i : ℕ) : S := gn i • G (ga i) (gP i)
lemma gs_ap (i x) : gs i x = gn i * gf (ga i) (gP i) x := by simp [gs, G_ap (gap i)]
lemma nsq3 (x y : Space) : ‖x-y‖^2 = sq3 (x 0 - y 0) (x 1 - y 1) (x 2 - y 2) := by rw [nsq]; simp [sq3, pow_two]
lemma gd_eq (i j) : gd i j = ‖gP i - gP j‖^2 := by rw [nsq3]; /-> ⊢ gd i j = sq3 ((gP i).ofLp 0 - (gP j).ofLp 0) ((gP i).ofLp 1 - (gP j).ofLp 1) ((gP i).ofLp 2 - (gP j).ofLp 2) -/ rfl
def pP (i j : ℕ) : Space := !₂[pX i j, pY i j, pZ i j]
lemma pP_eq (i j) : mid (ga i) (ga j) (gP i) (gP j) = pP i j := by ext k; /-> k : Fin 3  ⊢ (mid (ga i) (ga j) (gP i) (gP j)).ofLp k = (pP i j).ofLp k -/ fin_cases k <;> simp [mid, pP, gP, pX, pY, pZ, pA] <;> ring
lemma gs_mul (i j x) : gs i x * gs j x = pK i j * gf (pA i j) (pP i j) x := by
  rw [gs_ap, gs_ap, mul_mul_mul_comm, gf_mul (pAp i j), pP_eq, ← gd_eq, ← mul_assoc]; /-> ⊢ gn i * gn j * pre (ga i) (ga j) (gd i j) * gf (ga i + ga j) (pP i j) x = pK i j * gf (pA i j) (pP i j) x -/ rfl
lemma ovl_eq (i j) : ovl i j = ip (gs i) (gs j) := by rw [← (ip_int _ _).2]; simp only [gs_mul]; /-> ⊢ ovl i j = ∫ (x : Space), pK i j * gf (pA i j) (pP i j) x -/ exact ((gf_int (pAp i j) _).mul _).2.symm
lemma kin_eq (i j) : kin i j = Tk (gs i) (gs j) := by rw [kin, ovl_eq, gd_eq, pA]; unfold gs; lsimp; rw [Tk_G (gap i) (gap j)]; /-> ⊢ ga i * ga j / (ga i + ga j) * (3 - 2 * (ga i * ga j / (ga i + ga j)) * ‖gP i - gP j‖ ^ 2) * (gn j * (gn i * (ip (G (ga i) (gP i))) (G (ga j) (gP j)))) = gn j * (gn i * (ga i * ga j / (ga i + ga j) * (3 - 2 * (ga i * ga j / (ga i + ga j)) * ‖gP i - gP j‖ ^ 2) * (ip (G (ga i) (gP i))) (G (ga j) (gP j)))) -/ ring
lemma by0_eq (x) : by0 x = boys 0 x := by
  unfold by0; split_ifs with h; /-> h : x < 1234567e-12  ⊢ boys 0 x = boys 0 x -/ rfl
  --> h : ¬x < 1234567e-12  ⊢ by1 x = boys 0 x
  have p : 0 < x := by linarith
  have := intervalIntegral.integral_comp_mul_left (a := 0) (b := 1) (fun t => rexp (-t^2)) (sqrt_pos.2 p).ne'
  --> this : ∫ (x_1 : ℝ) in 0..1, rexp (-(√x * x_1) ^ 2) = (√x)⁻¹ • ∫ (x : ℝ) in √x * 0..√x * 1, rexp (-x ^ 2)
  simp [mul_pow, sq_sqrt p.le] at this
  --> this : ∫ (x_1 : ℝ) in 0..1, rexp (-(x * x_1 ^ 2)) = (√x)⁻¹ * ∫ (x : ℝ) in 0..√x, rexp (-x ^ 2)
  simp [boys, this, by1, hsp, erf]; field_simp
lemma nuc_eq {a} (h : a < 7) : nuc a = (nZ a, !₂[nx a, ny a, nz a]) := by interval_cases a <;> simp [nuc, nuclei, nZ, nx, ny, nz]
lemma pD_eq (i j) {a} (h : a < 7) : pD i j a = ‖pP i j - (nuc a).2‖^2 := by rw [nuc_eq h, nsq3]; /-> ⊢ pD i j a = sq3 ((pP i j).ofLp 0 - (nZ a, !₂[nx a, ny a, nz a]).2.ofLp 0) ((pP i j).ofLp 1 - (nZ a, !₂[nx a, ny a, nz a]).2.ofLp 1) ((pP i j).ofLp 2 - (nZ a, !₂[nx a, ny a, nz a]).2.ofLp 2) -/ rfl
lemma att_eq (i j) : att i j = Σ[a < 7] (nuc a).1 * Cou (nuc a).2 (gs i) (gs j) := by
  rw [att, mul_sum]; refine rc fun a h => ?_
  --> a : ℕ;  h : a < 7
  --> ⊢ pK i j * (nZ a * cu0 (pA i j) (pD i j a)) = (nuc a).1 * ((Cou (nuc a).2) (gs i)) (gs j)
  rw [Cou, ← (Bw_int _ _ _).2, (((cou_int (pAp i j) (pP i j) (nuc a).2).mul (pK i j)).cv (fun x => by rw [gs_mul]; ring) rfl).2, cu0, by0_eq, pD_eq i j h, nuc_eq h]; /-> ⊢ pK i j * (nZ a * (2 * π / pA i j * boys 0 (pA i j * ‖pP i j - (nZ a, !₂[nx a, ny a, nz a]).2‖ ^ 2))) = (nZ a, !₂[nx a, ny a, nz a]).1 * (pK i j * (2 * π / pA i j * boys 0 (pA i j * ‖pP i j - (nZ a, !₂[nx a, ny a, nz a]).2‖ ^ 2))) -/ ring
lemma enn_eq : nuclearRepulsion nuclei = enn := by
  have this (x y : Space) : ‖x-y‖ = √(sq3 (x 0 - y 0) (x 1 - y 1) (x 2 - y 2)) := by rw [← nsq3, sqrt_sq (norm_nonneg _)]
  simp [nuclearRepulsion, nuclei, enn, sum_range_succ, this, nZ, nx, ny, nz]; ring
lemma de_eq : de = dl := rfl
lemma gram {n : ℕ} (f e : ℕ → S) (L : ℕ → ℕ → ℝ) (hL : ∀ j i, L j i = (ip (f j) (f i) - Σ[k < j] L k j * L k i)/√(ip (f j) (f j) - Σ[k < j] L k j * L k j))
    (pos : ∀ j < n, 0 < ip (f j) (f j) - Σ[k < j] L k j * L k j) (he : ∀ j, e j = (L j j)⁻¹ • (f j - Σ[k < j] L k j • e k)) :
    (∀ p < n, ∀ q < n, ip (e p) (e q) = dl p q) ∧ ∀ j < n, ip (f j - e j) (f j - e j) = Σ[k < j] L k j * L k j + (L j j - 1)*(L j j - 1) := by
  have d (j) : √(ip (f j) (f j) - Σ[k < j] L k j * L k j) = L j j := by rw [hL j j, div_sqrt]
  have d2 (j) (h : j < n) : L j j * L j j = ip (f j) (f j) - Σ[k < j] L k j * L k j := by rw [← d, mul_self_sqrt (pos j h).le]
  have E (j g) : ip (e j) g = (L j j)⁻¹ * (ip (f j) g - Σ[k < j] L k j * ip (e k) g) := by rw [he j]; /-> ⊢ (ip ((L j j)⁻¹ • (f j - ∑ k ∈ range j, L k j • e k))) g = … -/ simp
  have a (j i) : ip (e j) (f i) = L j i := by
    induction j using Nat.strong_induction_on with | _ j ih => rw [E, hL j i, d, rc fun k hk => by rw [ih k hk], div_eq_inv_mul]
  have b (j) : j < n → ∀ k ≤ j, ip (e j) (e k) = dl j k := by
    induction j using Nat.strong_induction_on with | _ j ih =>
    --> ih : ∀ m < j, m < n → ∀ k ≤ m, (ip (e m)) (e k) = dl m k
    intro hj
    --> hj : j < n
    have z (k) (hk : k < j) : ip (e j) (e k) = 0 := by
      have this (l) (hl : l < j) : ip (e l) (e k) = dl l k := by
        rcases le_total k l with h | h
        --> h : k ≤ l
        · exact ih l hl (by omega) k h
        --> h : l ≤ k
        · rw [ip_symm, dl_symm]; /-> ⊢ (ip (e k)) (e l) = dl k l -/ exact ih k hk (by omega) l h
      rw [E, ip_symm, a, rc fun l hl => by rw [this l hl]]; /-> ⊢ (L j j)⁻¹ * (L k j - ∑ i ∈ range j, L i j * dl i k) = 0 -/ simp [dl, hk]
    intro k hk
    --> k : ℕ;  hk : k ≤ j
    rcases hk.lt_or_eq with h | rfl
    --> h : k < j
    · simp [z k h, dl, h.ne']
    --> ih : ∀ m < k, m < n → ∀ k ≤ m, (ip (e m)) (e k) = dl m k;  hj : k < n
    --> z : ∀ k_1 < k, (ip (e k)) (e k_1) = 0;  hk : k ≤ k  ⊢ (ip (e k)) (e k) = dl k k
    · rw [E, ip_symm, a, rc fun l hl => by rw [ip_symm, z l hl]]; /-> ⊢ (L k k)⁻¹ * (L k k - ∑ i ∈ range k, L i k * 0) = dl k k -/ simp [dl, (d k ▸ sqrt_pos.2 (pos k hj)).ne']
  refine ⟨fun p hp q hq => ?_, fun j h => ?_⟩
  --> p : ℕ;  hp : p < n;  q : ℕ;  hq : q < n  ⊢ (ip (e p)) (e q) = dl p q
  · rcases le_total q p with h | h
    --> h : q ≤ p
    · exact b p hp q h
    --> h : p ≤ q
    · rw [ip_symm, dl_symm]; /-> ⊢ (ip (e q)) (e p) = dl q p -/ exact b q hq p h
  --> j : ℕ;  h : j < n
  · simp only [map_sub, LinearMap.sub_apply, ip_symm (f j) (e j), a, b j h j le_rfl, dl, if_true]; /-> ⊢ (ip (f j)) (f j) - L j j - (L j j - 1) = ∑ k ∈ range j, L k j * L k j + (L j j - 1) * (L j j - 1) -/ linarith [d2 j h]
lemma tri_sum (n : ℕ) (f : ℕ → ℕ → ℝ) : Σ[a b < n] f a b = Σ[a < n] Σ[b < a+1] wt a b * (f a b + f b a) := by
  induction n with
  | zero => simp
  | succ n ih =>
    rw [sum_range_succ (fun a => Σ[b < a+1] _), ← ih, sum_range_succ (fun b => wt n b * _), rc (f := fun b => wt n b * _) fun b hb => by rw [wt, if_neg hb.ne', one_mul]]
    simp [sum_range_succ, sum_add_distrib, wt]; ring
def can (n : ℕ) (I f : ℕ → ℕ → ℕ → ℕ → ℝ) := Σ[a < n] Σ[b < a+1] wt a b * Σ[c < a+1] wt a c * Σ[d < c+1] wt c d * (I a b c d * f a b c d)
lemma can_sum (n : ℕ) (I f : ℕ → ℕ → ℕ → ℕ → ℝ) (h : ∀ a b c d, I b a c d = I a b c d) (k : ∀ a b c d, I c d a b = I a b c d) :
    Σ[a b c d < n] I a b c d * f a b c d = can n I fun a b c d => (f a b c d + f b a c d + f a b d c + f b a d c) + (f c d a b + f c d b a + f d c a b + f d c b a) := by
  have h' (a b c d) : I a b d c = I a b c d := by rw [k, h, k]
  trans Σ[a c < n] Σ[b < a+1] Σ[d < c+1] wt a b * wt c d * I a b c d * (f a b c d + f b a c d + f a b d c + f b a d c)
  --> ⊢ … = ∑ a ∈ range n, ∑ c ∈ range n, ∑ b ∈ range (a + 1), ∑ d ∈ range (c + 1), wt a b * wt c d * I a b c d * (f a b c d + f b a c d + f a b d c + f b a d c)
  · rw [tri_sum]; refine rc fun a _ => (pull1 fun b _ => ?_).symm
    --> a : ℕ;  x✝¹ : a < n;  b : ℕ;  x✝ : b ∈ range (a + 1)
    --> ⊢ ∑ b_1 ∈ range n, ∑ d ∈ range (b_1 + 1), wt a b * wt b_1 d * I a b b_1 d * (f a b b_1 d + f b a b_1 d + f a b d b_1 + f b a d b_1) = wt a b * (… + ∑ c ∈ range n, ∑ d ∈ range n, I b a c d * f b a c d)
    simp only [← sum_add_distrib]; rw [tri_sum]; simp only [mul_sum]
    --> ⊢ … = ∑ x ∈ range n, ∑ i ∈ range (x + 1), wt a b * (wt x i * (I a b x i * f a b x i + I b a x i * f b a x i + (I a b i x * f a b i x + I b a i x * f b a i x)))
    exact rc fun c _ => rc fun d _ => by simp only [h a b, h' a b c d]; /-> c : ℕ;  x✝¹ : c < n;  d : ℕ;  x✝ : d < c + 1  ⊢ wt a b * wt c d * I a b c d * (f a b c d + f b a c d + f a b d c + f b a d c) = wt a b * (wt c d * (I a b c d * f a b c d + I a b c d * f b a c d + (I a b c d * f a b d c + I a b c d * f b a d c))) -/ ring
  --> ⊢ ∑ a ∈ range n, ∑ c ∈ range n, ∑ b ∈ range (a + 1), ∑ d ∈ range (c + 1), wt a b * wt c d * I a b c d * (f a b c d + f b a c d + f a b d c + f b a d c) = …
  · rw [tri_sum, can]; refine rc fun a _ => ?_
    --> a : ℕ;  x✝ : a < n
    --> ⊢ ∑ b ∈ range (a + 1), wt a b * (∑ b_1 ∈ range (a + 1), ∑ d ∈ range (b + 1), wt a b_1 * wt b d * I a b_1 b d * (f a b_1 b d + f b_1 a b d + f a b_1 d b + f b_1 a d b) + ∑ b_1 ∈ range (b + 1), ∑ d ∈ range (a + 1), wt b b_1 * wt a d * I b b_1 a d * (f b b_1 a d + f b_1 b a d + f b b_1 d a + f b_1 b d a)) = ∑ b ∈ range (a + 1), wt a b * ∑ c ∈ range (a + 1), wt a c * ∑ d ∈ range (c + 1), wt c d * (I a b c d * (… + …))
    simp only [mul_sum]; refine (pull1 fun c _ => ?_).symm
    --> c : ℕ;  x✝ : c ∈ range (a + 1)  ⊢ (long)
    rw [sum_comm (s := range (c+1))]; simp only [← sum_add_distrib, mul_sum]
    --> ⊢ ∑ b ∈ range (a + 1), ∑ i ∈ range (c + 1), wt a b * (wt a c * (wt c i * (I a b c i * (f a b c i + f b a c i + f a b i c + f b a i c + (f c i a b + f c i b a + f i c a b + f i c b a))))) = ∑ x ∈ range (a + 1), ∑ i ∈ range (c + 1), wt a c * (wt a x * wt c i * I a x c i * (f a x c i + f x a c i + f a x i c + f x a i c) + wt c i * wt a x * I c i a x * (f c i a x + f i c a x + f c i x a + f i c x a))
    exact rc fun b _ => rc fun d _ => by rw [k a b c d]; /-> b : ℕ;  x✝¹ : b < a + 1;  d : ℕ;  x✝ : d < c + 1  ⊢ wt a b * (wt a c * (wt c d * (I a b c d * (f a b c d + f b a c d + f a b d c + f b a d c + (f c d a b + f c d b a + f d c a b + f d c b a))))) = wt a c * (wt a b * wt c d * I a b c d * (f a b c d + f b a c d + f a b d c + f b a d c) + wt c d * wt a b * I a b c d * (f c d a b + f d c a b + f c d b a + f d c b a)) -/ ring
lemma mm_eq {f : ℕ → ℕ → ℝ} (h : ∀ i j, f i j = f j i) (i j) : f (max i j) (min i j) = f i j := by
  rcases le_total i j with k | k <;> simp [k]; exact h _ _
section
variable {k : Space × Space → ℝ} (h : Adm2 k)
def E4 (a b c d : S) := B2 h (a ⊗ₜ c) (b ⊗ₜ d)
lemma E4_eq (a b c d) : E4 h a b c d = ∫ p, k p * ((a p.1 * b p.1) * (c p.2 * d p.2)) := by rw [E4, ← (B2_int h _ _).2]; /-> ⊢ ∫ (x : Space × Space), (fun p => k p * ((ev p) (a ⊗ₜ[ℝ] c) * (ev p) (b ⊗ₜ[ℝ] d))) x = … -/ simp only [ev_t, mul_mul_mul_comm]
lemma E4_1 (a b c d) : E4 h b a c d = E4 h a b c d := by simp only [E4_eq, mul_comm]
lemma E4_2 (a b c d) : E4 h a b d c = E4 h a b c d := by simp only [E4_eq, mul_comm]
lemma E4_3 (s : ∀ p, k p.swap = k p) (a b c d) : E4 h c d a b = E4 h a b c d := by
  rw [E4_eq, E4_eq]; refine (integral_prod_swap _).symm.trans ?_; simp only [s, Prod.fst_swap, Prod.snd_swap, mul_comm]; /-> ⊢ ∫ (z : Space × Space), k z * (a z.1 * b z.1 * (c z.2 * d z.2)) ∂volume.prod volume = ∫ (p : Space × Space), k p * (a p.1 * b p.1 * (c p.2 * d p.2)) -/ rfl
lemma E4_sum (n : ℕ) (g : ℕ → S) (x y z w : ℕ → ℝ) : E4 h (Σ[i < n] x i • g i) (Σ[i < n] y i • g i) (Σ[i < n] z i • g i) (Σ[i < n] w i • g i) = Σ[a b c d < n] E4 h (g a) (g b) (g c) (g d) * (x a * y b * z c * w d) := by
  simp only [E4, TensorProduct.sum_tmul, TensorProduct.tmul_sum, TensorProduct.smul_tmul_smul]; lsimp; /-> ⊢ ∑ x_1 ∈ range n, ∑ x_2 ∈ range n, y x_2 * w x_1 * ∑ x_3 ∈ range n, ∑ x_4 ∈ range n, x x_4 * z x_3 * ((B2 h) (g x_4 ⊗ₜ[ℝ] g x_3)) (g x_2 ⊗ₜ[ℝ] g x_1) = ∑ a ∈ range n, ∑ b ∈ range n, ∑ c ∈ range n, ∑ d ∈ range n, ((B2 h) (g a ⊗ₜ[ℝ] g c)) (g b ⊗ₜ[ℝ] g d) * (x a * y b * z c * w d) -/ sumring
variable (n : ℕ) (g : ℕ → S) (x : ℕ → ℝ) (a b c : S)
lemma E4_l1 : Σ[i < n] x i * E4 h (g i) a b c = E4 h (Σ[i < n] x i • g i) a b c := by simp only [E4, TensorProduct.sum_tmul, ← TensorProduct.smul_tmul']; /-> ⊢ ∑ i ∈ range n, x i * ((B2 h) (g i ⊗ₜ[ℝ] b)) (a ⊗ₜ[ℝ] c) = ((B2 h) (∑ a ∈ range n, x a • g a ⊗ₜ[ℝ] b)) (a ⊗ₜ[ℝ] c) -/ lsimp
lemma E4_l2 : Σ[i < n] x i * E4 h a (g i) b c = E4 h a (Σ[i < n] x i • g i) b c := by simp only [E4, TensorProduct.sum_tmul, ← TensorProduct.smul_tmul']; /-> ⊢ ∑ i ∈ range n, x i * ((B2 h) (a ⊗ₜ[ℝ] b)) (g i ⊗ₜ[ℝ] c) = ((B2 h) (a ⊗ₜ[ℝ] b)) (∑ a ∈ range n, x a • g a ⊗ₜ[ℝ] c) -/ lsimp
lemma E4_l3 : Σ[i < n] x i * E4 h a b (g i) c = E4 h a b (Σ[i < n] x i • g i) c := by simp only [E4, TensorProduct.tmul_sum, TensorProduct.tmul_smul]; /-> ⊢ ∑ i ∈ range n, x i * ((B2 h) (a ⊗ₜ[ℝ] g i)) (b ⊗ₜ[ℝ] c) = ((B2 h) (∑ x_1 ∈ range n, x x_1 • a ⊗ₜ[ℝ] g x_1)) (b ⊗ₜ[ℝ] c) -/ lsimp
lemma E4_l4 : Σ[i < n] x i * E4 h a b c (g i) = E4 h a b c (Σ[i < n] x i • g i) := by simp only [E4, TensorProduct.tmul_sum, TensorProduct.tmul_smul]; /-> ⊢ ∑ i ∈ range n, x i * ((B2 h) (a ⊗ₜ[ℝ] c)) (b ⊗ₜ[ℝ] g i) = ((B2 h) (a ⊗ₜ[ℝ] c)) (∑ x_1 ∈ range n, x x_1 • b ⊗ₜ[ℝ] g x_1) -/ lsimp
lemma foldL (B : Form) : Σ[i < n] x i * B (g i) a = B (Σ[i < n] x i • g i) a := by lsimp
lemma foldR (B : Form) : Σ[i < n] x i * B a (g i) = B a (Σ[i < n] x i • g i) := by lsimp
end
def kL (p : Space × Space) := Σ[t < nT] rco t * gf (rg t) p.2 p.1
def kU (p : Space × Space) := 1/‖p.1-p.2‖
lemma gf_bdd {a : ℝ} (h : 0 ≤ a) : Bdd fun p : Space × Space => gf a p.2 p.1 := ⟨by unfold gf; fun_prop, 1, by simp, fun p => by rw [abs_of_pos (gf_pos _)]; /-> ⊢ gf a p.2 p.1 ≤ 1 -/ exact gf_le h _⟩
lemma adU : Adm2 kU := adm2C
lemma adL : Adm2 kL := fun f g => by
  --> ⊢ Integrable (fun p => kL p * (f p.1 * g p.2)) volume
  simp only [kL, sum_mul, mul_assoc]
  --> ⊢ Integrable (fun p => ∑ x ∈ range nT, rco x * (gf (rg x) p.2 p.1 * (f p.1 * g p.2))) volume
  exact integrable_finset_sum _ fun t _ => ((gf_bdd (abs_nonneg _)).int (f.integrable.mul_prod g.integrable)).const_mul _
lemma swL (p) : kL p.swap = kL p := by simp [kL, gf, norm_sub_rev]
lemma swU (p) : kU p.swap = kU p := by simp [kU, norm_sub_rev]
lemma KL_int {a b : ℝ} (ha : 0 < a) (hb : 0 < b) (A B) : HasInt (fun p => kL p * (gf a A p.1 * gf b B p.2)) (vol a * vol b * KL (1/a+1/b) (‖A-B‖^2)) :=
  (HasInt.sum (range nT) fun t _ => (gk_int ha hb (g := rg t) (abs_nonneg _) A B).mul (rco t)).cv (fun p => by unfold kL; sumring) (by unfold KL gk1 gk p32; /-> ⊢ ∑ i ∈ range nT, rco i * (vol a * vol b * (1 / (1 + rg i * (1 / a + 1 / b)) * √(1 / (1 + rg i * (1 / a + 1 / b))) * rexp (-(rg i * (1 / (1 + rg i * (1 / a + 1 / b))) * ‖A - B‖ ^ 2)))) = vol a * vol b * ∑ t ∈ range nT, rco t * (1 / (1 + rg t * (1 / a + 1 / b)) * √(1 / (1 + rg t * (1 / a + 1 / b))) * rexp (-(rg t * (1 / (1 + rg t * (1 / a + 1 / b))) * ‖A - B‖ ^ 2))) -/ sumring)
lemma KU_int {a b : ℝ} (ha : 0 < a) (hb : 0 < b) (A B) : HasInt (fun p => kU p * (gf a A p.1 * gf b B p.2)) (vol a * vol b * KU (1/a+1/b) (‖A-B‖^2)) := by
  rw [KU, by0_eq]; /-> ⊢ HasInt … (vol a * vol b * (2 / √(π * (1 / a + 1 / b)) * boys 0 (‖A - B‖ ^ 2 / (1 / a + 1 / b)))) -/ exact ck_int ha hb A B

def JL (a b c d : ℕ) := E4 adL (gs (giL a)) (gs (giL b)) (gs (giL c)) (gs (giL d))
lemma I4L_eq (a b c d) : I4L a b c d = JL a b c d := by
  rw [JL, E4_eq]; simp only [gs_mul]
  --> ⊢ I4L a b c d = ∫ (p : Space × Space), kL p * (pK (giL a) (giL b) * gf (pA (giL a) (giL b)) (pP (giL a) (giL b)) p.1 * (pK (giL c) (giL d) * gf (pA (giL c) (giL d)) (pP (giL c) (giL d)) p.2))
  refine (((KL_int (pAp (giL a) (giL b)) (pAp (giL c) (giL d)) (pP (giL a) (giL b)) (pP (giL c) (giL d))).mul (pK (giL a) (giL b) * pK (giL c) (giL d))).cv (fun p => by ring) ?_).2.symm
  --> ⊢ pK (giL a) (giL b) * pK (giL c) (giL d) * (vol (pA (giL a) (giL b)) * vol (pA (giL c) (giL d)) * KL (1 / pA (giL a) (giL b) + 1 / pA (giL c) (giL d)) (‖pP (giL a) (giL b) - pP (giL c) (giL d)‖ ^ 2)) = I4L a b c d
  rw [nsq3, ← mul_assoc, mul_mul_mul_comm]; /-> ⊢ pK (giL a) (giL b) * vol (pA (giL a) (giL b)) * (pK (giL c) (giL d) * vol (pA (giL c) (giL d))) * KL … (sq3 ((pP (giL a) (giL b)).ofLp 0 - (pP (giL c) (giL d)).ofLp 0) ((pP (giL a) (giL b)).ofLp 1 - (pP (giL c) (giL d)).ofLp 1) ((pP (giL a) (giL b)).ofLp 2 - (pP (giL c) (giL d)).ofLp 2)) = I4L a b c d -/ rfl
lemma IcL_eq (h : Facts) {a b c d} (ha : a < nL) (hb : b < nL) (hc : c < nL) (hd : d < nL) : IcL (ixL a b) (ixL c d) = JL a b c d := by
  have s (p q) : I2L p q = I2L q p := by simp only [I2L, I4L_eq]; /-> ⊢ JL (paL p) (pbL p) (paL q) (pbL q) = JL (paL q) (pbL q) (paL p) (pbL p) -/ exact E4_3 _ swL ..
  have s1 (p q) : I1L p q = I1L q p := by simp only [I1L, s p q, add_comm]
  have A (p q) (l : p ≤ q) (k : q < npL) : IaL p q = I1L p q := by
    unfold IaL I0L; /-> ⊢ (if 2 * (q - p) ≤ npL then I1L p (if p + (q - p) < npL then p + (q - p) else p + (q - p) - npL) else I1L q (if q + (npL + p - q) < npL then q + (npL + p - q) else q + (npL + p - q) - npL)) = I1L p q -/ split_ifs <;> first | omega | (congr 1; omega) | (rw [s1 p q]; congr 1; omega)
  have B (p q) (l : p < npL) (k : q < npL) : IbL p q = I1L p q := by rw [IbL, A _ _ min_le_max (max_lt l k), s1, mm_eq s1]
  have C {a b c d} (ha : a < nL) (hb : b < nL) (hc : c < nL) (hd : d < nL) : I2L (ixL a b) (ixL c d) = I4L a b c d := by
    simp only [I2L, (f_ixL h a ha b hb).2, (f_ixL h c hc d hd).2, I4L_eq]
    --> ⊢ JL (max a b) (min a b) (max c d) (min c d) = JL a b c d
    exact (mm_eq (f := JL _ _) (fun _ _ => E4_2 ..) c d).trans (mm_eq (f := fun a b => JL a b c d) (fun _ _ => E4_1 ..) a b)
  rw [← I4L_eq, ← C ha hb hc hd]
  --> ⊢ IcL (ixL a b) (ixL c d) = I2L (ixL a b) (ixL c d)
  have hp := (f_ixL h a ha b hb).1; have hq := (f_ixL h c hc d hd).1
  --> hp : ixL a b < npL;  hq : ixL c d < npL
  generalize ixL a b = p at *; generalize ixL c d = q at *
  --> p : ℕ;  hp : p < npL;  q : ℕ;  hq : q < npL  ⊢ IcL p q = I2L p q
  unfold IcL; split_ifs with e
  --> e : p + q ≤ mpL p + mpL q  ⊢ IbL p q = I2L p q
  · rw [B p q hp hq, I1L, if_pos e]
  --> e : ¬p + q ≤ mpL p + mpL q  ⊢ IbL (mpL p) (mpL q) = I2L p q
  have m1 := f_miL h _ (f_paL h p hp).1; have m2 := f_miL h _ (f_paL h p hp).2; have m3 := f_miL h _ (f_paL h q hq).1; have m4 := f_miL h _ (f_paL h q hq).2
  --> m1 : miL (paL p) < nL ∧ gl (giL (miL (paL p))) = gl (giL (paL p)) ∧ gx (giL (miL (paL p))) = gx (giL (paL p)) ∧ gy (giL (miL (paL p))) = gy (giL (paL p)) ∧ gz (giL (miL (paL p))) = -gz (giL (paL p))
  --> m2 : miL (pbL p) < nL ∧ gl (giL (miL (pbL p))) = gl (giL (pbL p)) ∧ gx (giL (miL (pbL p))) = gx (giL (pbL p)) ∧ gy (giL (miL (pbL p))) = gy (giL (pbL p)) ∧ gz (giL (miL (pbL p))) = -gz (giL (pbL p))
  --> m3 : miL (paL q) < nL ∧ gl (giL (miL (paL q))) = gl (giL (paL q)) ∧ gx (giL (miL (paL q))) = gx (giL (paL q)) ∧ gy (giL (miL (paL q))) = gy (giL (paL q)) ∧ gz (giL (miL (paL q))) = -gz (giL (paL q))
  --> m4 : miL (pbL q) < nL ∧ gl (giL (miL (pbL q))) = gl (giL (pbL q)) ∧ gx (giL (miL (pbL q))) = gx (giL (pbL q)) ∧ gy (giL (miL (pbL q))) = gy (giL (pbL q)) ∧ gz (giL (miL (pbL q))) = -gz (giL (pbL q))
  rw [B (mpL p) (mpL q) (f_ixL h _ m1.1 _ m2.1).1 (f_ixL h _ m3.1 _ m4.1).1, I1L, f_mpL h p hp, f_mpL h q hq, if_pos (by omega), mpL, mpL, C m1.1 m2.1 m3.1 m4.1]
  --> ⊢ I4L (miL (paL p)) (miL (pbL p)) (miL (paL q)) (miL (pbL q)) = I2L p q
  have z (a b c d e : ℝ) : (a * -b + c * -d)/e = -((a*b+c*d)/e) := by ring
  have y (a b c d : ℝ) : sq3 a b (-c - -d) = sq3 a b (c-d) := by unfold sq3; /-> ⊢ a * a + b * b + (-c - -d) * (-c - -d) = a * a + b * b + (c - d) * (c - d) -/ ring
  simp only [I2L, I4L, SL, WL, XL, YL, ZL, ovl, pK, pA, pX, pY, pZ, gd, gn, ga, m1.2, m2.2, m3.2, m4.2, z, y]
def phL (p : ℕ) : S := Σ[i < nL] CL p i • gs (giL i)
lemma SCL_eq (p i) : SCL p i = ip (gs (giL i)) (phL p) := by simp only [SCL, SL, ovl_eq, foldR, phL]
lemma SSL_eq (p q) : SSL p q = ip (phL p) (phL q) := by rw [ip_symm]; simp only [SSL, SCL_eq, foldL]; /-> ⊢ (ip (∑ i ∈ range nL, CL q i • gs (giL i))) (phL p) = (ip (phL q)) (phL p) -/ rfl

def JU (a b c d : ℕ) := E4 adU (gs (giU a)) (gs (giU b)) (gs (giU c)) (gs (giU d))
lemma I4U_eq (a b c d) : I4U a b c d = JU a b c d := by
  rw [JU, E4_eq]; simp only [gs_mul]
  --> ⊢ I4U a b c d = ∫ (p : Space × Space), kU p * (pK (giU a) (giU b) * gf (pA (giU a) (giU b)) (pP (giU a) (giU b)) p.1 * (pK (giU c) (giU d) * gf (pA (giU c) (giU d)) (pP (giU c) (giU d)) p.2))
  refine (((KU_int (pAp (giU a) (giU b)) (pAp (giU c) (giU d)) (pP (giU a) (giU b)) (pP (giU c) (giU d))).mul (pK (giU a) (giU b) * pK (giU c) (giU d))).cv (fun p => by ring) ?_).2.symm
  --> ⊢ pK (giU a) (giU b) * pK (giU c) (giU d) * (vol (pA (giU a) (giU b)) * vol (pA (giU c) (giU d)) * KU (1 / pA (giU a) (giU b) + 1 / pA (giU c) (giU d)) (‖pP (giU a) (giU b) - pP (giU c) (giU d)‖ ^ 2)) = I4U a b c d
  rw [nsq3, ← mul_assoc, mul_mul_mul_comm]; /-> ⊢ pK (giU a) (giU b) * vol (pA (giU a) (giU b)) * (pK (giU c) (giU d) * vol (pA (giU c) (giU d))) * KU … (sq3 ((pP (giU a) (giU b)).ofLp 0 - (pP (giU c) (giU d)).ofLp 0) ((pP (giU a) (giU b)).ofLp 1 - (pP (giU c) (giU d)).ofLp 1) ((pP (giU a) (giU b)).ofLp 2 - (pP (giU c) (giU d)).ofLp 2)) = I4U a b c d -/ rfl
lemma IcU_eq (h : Facts) {a b c d} (ha : a < nU) (hb : b < nU) (hc : c < nU) (hd : d < nU) : IcU (ixU a b) (ixU c d) = JU a b c d := by
  have s (p q) : I2U p q = I2U q p := by simp only [I2U, I4U_eq]; /-> ⊢ JU (paU p) (pbU p) (paU q) (pbU q) = JU (paU q) (pbU q) (paU p) (pbU p) -/ exact E4_3 _ swU ..
  have s1 (p q) : I1U p q = I1U q p := by simp only [I1U, s p q, add_comm]
  have A (p q) (l : p ≤ q) (k : q < npU) : IaU p q = I1U p q := by
    unfold IaU I0U; /-> ⊢ (if 2 * (q - p) ≤ npU then I1U p (if p + (q - p) < npU then p + (q - p) else p + (q - p) - npU) else I1U q (if q + (npU + p - q) < npU then q + (npU + p - q) else q + (npU + p - q) - npU)) = I1U p q -/ split_ifs <;> first | omega | (congr 1; omega) | (rw [s1 p q]; congr 1; omega)
  have B (p q) (l : p < npU) (k : q < npU) : IbU p q = I1U p q := by rw [IbU, A _ _ min_le_max (max_lt l k), s1, mm_eq s1]
  have C {a b c d} (ha : a < nU) (hb : b < nU) (hc : c < nU) (hd : d < nU) : I2U (ixU a b) (ixU c d) = I4U a b c d := by
    simp only [I2U, (f_ixU h a ha b hb).2, (f_ixU h c hc d hd).2, I4U_eq]
    --> ⊢ JU (max a b) (min a b) (max c d) (min c d) = JU a b c d
    exact (mm_eq (f := JU _ _) (fun _ _ => E4_2 ..) c d).trans (mm_eq (f := fun a b => JU a b c d) (fun _ _ => E4_1 ..) a b)
  rw [← I4U_eq, ← C ha hb hc hd]
  --> ⊢ IcU (ixU a b) (ixU c d) = I2U (ixU a b) (ixU c d)
  have hp := (f_ixU h a ha b hb).1; have hq := (f_ixU h c hc d hd).1
  --> hp : ixU a b < npU;  hq : ixU c d < npU
  generalize ixU a b = p at *; generalize ixU c d = q at *
  --> p : ℕ;  hp : p < npU;  q : ℕ;  hq : q < npU  ⊢ IcU p q = I2U p q
  unfold IcU; split_ifs with e
  --> e : p + q ≤ mpU p + mpU q  ⊢ IbU p q = I2U p q
  · rw [B p q hp hq, I1U, if_pos e]
  --> e : ¬p + q ≤ mpU p + mpU q  ⊢ IbU (mpU p) (mpU q) = I2U p q
  have m1 := f_miU h _ (f_paU h p hp).1; have m2 := f_miU h _ (f_paU h p hp).2; have m3 := f_miU h _ (f_paU h q hq).1; have m4 := f_miU h _ (f_paU h q hq).2
  --> m1 : miU (paU p) < nU ∧ gl (giU (miU (paU p))) = gl (giU (paU p)) ∧ gx (giU (miU (paU p))) = gx (giU (paU p)) ∧ gy (giU (miU (paU p))) = gy (giU (paU p)) ∧ gz (giU (miU (paU p))) = -gz (giU (paU p))
  --> m2 : miU (pbU p) < nU ∧ gl (giU (miU (pbU p))) = gl (giU (pbU p)) ∧ gx (giU (miU (pbU p))) = gx (giU (pbU p)) ∧ gy (giU (miU (pbU p))) = gy (giU (pbU p)) ∧ gz (giU (miU (pbU p))) = -gz (giU (pbU p))
  --> m3 : miU (paU q) < nU ∧ gl (giU (miU (paU q))) = gl (giU (paU q)) ∧ gx (giU (miU (paU q))) = gx (giU (paU q)) ∧ gy (giU (miU (paU q))) = gy (giU (paU q)) ∧ gz (giU (miU (paU q))) = -gz (giU (paU q))
  --> m4 : miU (pbU q) < nU ∧ gl (giU (miU (pbU q))) = gl (giU (pbU q)) ∧ gx (giU (miU (pbU q))) = gx (giU (pbU q)) ∧ gy (giU (miU (pbU q))) = gy (giU (pbU q)) ∧ gz (giU (miU (pbU q))) = -gz (giU (pbU q))
  rw [B (mpU p) (mpU q) (f_ixU h _ m1.1 _ m2.1).1 (f_ixU h _ m3.1 _ m4.1).1, I1U, f_mpU h p hp, f_mpU h q hq, if_pos (by omega), mpU, mpU, C m1.1 m2.1 m3.1 m4.1]
  --> ⊢ I4U (miU (paU p)) (miU (pbU p)) (miU (paU q)) (miU (pbU q)) = I2U p q
  have z (a b c d e : ℝ) : (a * -b + c * -d)/e = -((a*b+c*d)/e) := by ring
  have y (a b c d : ℝ) : sq3 a b (-c - -d) = sq3 a b (c-d) := by unfold sq3; ring
  simp only [I2U, I4U, SU, WU, XU, YU, ZU, ovl, pK, pA, pX, pY, pZ, gd, gn, ga, m1.2, m2.2, m3.2, m4.2, z, y]
def phU (p : ℕ) : S := Σ[i < nU] CU p i • gs (giU i)
lemma SCU_eq (p i) : SCU p i = ip (gs (giU i)) (phU p) := by simp only [SCU, SU, ovl_eq, foldR, phU]
lemma SSU_eq (p q) : SSU p q = ip (phU p) (phU q) := by rw [ip_symm]; simp only [SSU, SCU_eq, foldL]; /-> ⊢ (ip (∑ i ∈ range nU, CU q i • gs (giU i))) (phU p) = (ip (phU q)) (phU p) -/ rfl

end BH
end

/-! ## Up -/
set_option autoImplicit false
set_option maxHeartbeats 800000
noncomputable section
namespace BH
open MeasureTheory Finset Real
open scoped RealInnerProductSpace Nat
open Numerics
def mo (p : ℕ) : S := Σ[i < nU] VU p i • gs (giU i)
lemma mo_on (h : Facts) : ∀ p < nU, ∀ q < nU, ip (mo p) (mo q) = dl p q :=
  (gram phU mo LcU (fun j i => by rw [LcU]; simp only [SSU_eq]) (by simpa only [SSU_eq] using f_lcU h) fun j => by
    --> ⊢ mo j = (LcU j j)⁻¹ • (phU j - ∑ k ∈ range j, LcU k j • mo k)
    ext x; simp only [mo, phU, SchwartzMap.smul_apply, SchwartzMap.sub_apply, Ssum, smul_eq_mul]
    --> x : Space
    --> ⊢ ∑ x_1 ∈ range nU, VU j x_1 * (gs (giU x_1)) x = (LcU j j)⁻¹ * (∑ x_1 ∈ range nU, CU j x_1 * (gs (giU x_1)) x - ∑ x_1 ∈ range j, LcU x_1 j * ∑ x_2 ∈ range nU, VU x_1 x_2 * (gs (giU x_2)) x)
    rw [rc fun i _ => by rw [VU]]; simp only [sub_div, sub_mul, mul_sub, sum_sub_distrib]; congr 1 <;> sumring).1
def Sp (w : X → ℤ) (k : ℤ) : Submodule ℝ FV where
  carrier := {u | ∀ l : List X, (l.map w).sum ≠ k → u.fn l = 0}
  zero_mem' _ _ := rfl
  add_mem' a b l h := by simp [a l h, b l h]
  smul_mem' c u a l h := by simp [a l h]
lemma Sp_a (w : Bool → ℤ) {k u} (s f) (h : u ∈ Sp (fun x => w x.2) (k + w s)) : car.a s f u ∈ Sp (fun x => w x.2) k := fun l hl => by
  --> ⊢ Fk.fn (((car.a s) f) u) l = 0
  simp [a_fn, fun r => h ((r,s) :: l) (by simp only [List.map_cons, List.sum_cons]; /-> r : Space  ⊢ w s + (List.map (fun x => w x.2) l).sum ≠ k + w s -/ omega)]
lemma Sp_c (w : Bool → ℤ) {k u} (s f) (h : u ∈ Sp (fun x => w x.2) (k - w s)) : car.c s f u ∈ Sp (fun x => w x.2) k := fun l hl => by
  --> ⊢ Fk.fn ((car.c s f) u) l = 0
  rw [c_fn0]; replace h : ∀ l : List X, (l.map fun x => w x.2).sum ≠ k - w s → u.fn l = 0 := h
  --> ⊢ cr (emb s f) (Fk.fn u) l = 0
  generalize u.fn = v at h
  --> v : List X → ℝ;  h : ∀ (l : List X), (List.map (fun x => w x.2) l).sum ≠ k - w s → v l = 0
  --> ⊢ cr (emb s f) v l = 0
  induction l generalizing k v with
  --> hl : (List.map (fun x => w x.2) []).sum ≠ k  ⊢ cr (emb s f) v [] = 0
  | nil => rfl
  | cons y l ih =>
    --> y : X
    --> ih : ∀ {k : ℤ}, (List.map (fun x => w x.2) l).sum ≠ k → ∀ (v : List X → ℝ), (∀ (l : List X), (List.map (fun x => w x.2) l).sum ≠ k - w s → v l = 0) → cr (emb s f) v l = 0
    --> hl : (List.map (fun x => w x.2) (y :: l)).sum ≠ k  ⊢ cr (emb s f) v (y :: l) = 0
    simp only [List.map_cons, List.sum_cons] at hl
    --> hl : w y.2 + (List.map (fun x => w x.2) l).sum ≠ k
    rw [cr, ih (k := k - w y.2) (by omega) _ fun l hl => h _ (by simp only [List.map_cons, List.sum_cons]; omega), emb]
    --> ⊢ (if y.2 = s then f y.1 else 0) * v l - 0 = 0
    split_ifs with e
    --> e : y.2 = s  ⊢ f y.1 * v l - 0 = 0
    · rw [h l (by subst e; omega)]; /-> ⊢ f y.1 * 0 - 0 = 0 -/ simp
    --> e : ¬y.2 = s  ⊢ 0 * v l - 0 = 0
    · simp
section
variable {n : ℕ} {f : ℕ → S}
inductive Gen (n : ℕ) (f : ℕ → S) : FV → Prop
  | vac : Gen n f Fk.vac
  | add {u v} : Gen n f u → Gen n f v → Gen n f (u+v)
  | smul {u} (c : ℝ) : Gen n f u → Gen n f (c • u)
  | cr {u p} (s) : p < n → Gen n f u → Gen n f (car.c s (f p) u)
lemma Gen.zero : Gen n f 0 := by simpa using Gen.vac.smul (n := n) (f := f) 0
lemma Gen.sum {ι : Type} {I : Finset ι} {u : ι → FV} (h : ∀ i ∈ I, Gen n f (u i)) : Gen n f (∑ i ∈ I, u i) := sum_induction _ _ (fun _ _ => .add) .zero h
lemma Gen.an {u} (s g) (h : Gen n f u) : Gen n f (car.a s g u) := by
  induction h with
  --> ⊢ Gen n f (((car.a s) g) Fk.vac)
  | vac => rw [Fk.vac_hom.a0]; /-> ⊢ Gen n f 0 -/ exact .zero
  --> a✝¹ : Gen n f u✝;  a✝ : Gen n f v✝;  a : Gen n f (((car.a s) g) u✝);  b : Gen n f (((car.a s) g) v✝)
  --> ⊢ Gen n f (((car.a s) g) (u✝ + v✝))
  | add _ _ a b => rw [map_add]; /-> ⊢ Gen n f (((car.a s) g) u✝ + ((car.a s) g) v✝) -/ exact a.add b
  --> c : ℝ;  a✝ : Gen n f u✝;  a : Gen n f (((car.a s) g) u✝)  ⊢ Gen n f (((car.a s) g) (c • u✝))
  | smul c _ a => rw [map_smul]; /-> ⊢ Gen n f (c • ((car.a s) g) u✝) -/ exact a.smul c
  --> t : Bool;  hp : p✝ < n;  h : Gen n f u✝;  a : Gen n f (((car.a s) g) u✝)
  --> ⊢ Gen n f (((car.a s) g) ((car.c t (f p✝)) u✝))
  | cr t hp h a => rw [car.ac, sub_eq_add_neg, ← neg_one_smul ℝ]; /-> ⊢ Gen n f ((if s = t then car.ip g (f p✝) else 0) • u✝ + -1 • (car.c t (f p✝)) (((car.a s) g) u✝)) -/ exact (h.smul _).add ((a.cr t hp).smul _)
lemma Gen.ex (on : ∀ p < n, ∀ q < n, car.ip (f p) (f q) = dl p q) {u} (h : Gen n f u) (k) : Ex n f k u := by
  induction k generalizing u with
  --> ⊢ Ex n f 0 u
  | zero => trivial
  | succ k ih =>
    --> ih : ∀ {u : FV}, Gen n f u → Ex n f k u  ⊢ Ex n f (k + 1) u
    refine ⟨fun s r => ?_, fun s p _ => ih (h.an _ _)⟩
    --> s : Bool;  r : Space
    --> ⊢ ∀ (l : List X), Fk.fn u ((r, s) :: l) = ∑ p ∈ range n, (f p) r * Fk.fn (((car.a s) (f p)) u) l
    induction h with
    --> ⊢ ∀ (l : List X), Fk.vac.fn ((r, s) :: l) = ∑ p ∈ range n, (f p) r * Fk.fn (((car.a s) (f p)) Fk.vac) l
    | vac => intro l; /-> l : List X -/ simp [Fk.vac_hom.a0, Fk.vac_hom ((r,s) :: l) (by simp)]
    --> a✝¹ : Gen n f u✝;  a✝ : Gen n f v✝
    --> a : ∀ (l : List X), Fk.fn u✝ ((r, s) :: l) = ∑ p ∈ range n, (f p) r * Fk.fn (((car.a s) (f p)) u✝) l
    --> b : ∀ (l : List X), Fk.fn v✝ ((r, s) :: l) = ∑ p ∈ range n, (f p) r * Fk.fn (((car.a s) (f p)) v✝) l
    --> ⊢ ∀ (l : List X), Fk.fn (u✝ + v✝) ((r, s) :: l) = ∑ p ∈ range n, (f p) r * Fk.fn (((car.a s) (f p)) (u✝ + v✝)) l
    | add _ _ a b => simp [a, b, mul_add, sum_add_distrib]
    --> c : ℝ;  a✝ : Gen n f u✝
    --> a : ∀ (l : List X), Fk.fn u✝ ((r, s) :: l) = ∑ p ∈ range n, (f p) r * Fk.fn (((car.a s) (f p)) u✝) l
    --> ⊢ ∀ (l : List X), Fk.fn (c • u✝) ((r, s) :: l) = ∑ p ∈ range n, (f p) r * Fk.fn (((car.a s) (f p)) (c • u✝)) l
    | smul c _ a => simp [a, mul_sum, mul_left_comm]
    | @cr u q t hq h a =>
      --> q : ℕ;  t : Bool;  hq : q < n
      --> a : ∀ (l : List X), Fk.fn u ((r, s) :: l) = ∑ p ∈ range n, (f p) r * Fk.fn (((car.a s) (f p)) u) l
      --> ⊢ ∀ (l : List X), Fk.fn ((car.c t (f q)) u) ((r, s) :: l) = ∑ p ∈ range n, (f p) r * Fk.fn (((car.a s) (f p)) ((car.c t (f q)) u)) l
      intro l
      --> l : List X
      have : (fun l => u.fn ((r,s) :: l)) = (Σ[p < n] f p r • car.a s (f p) u).fn := by ext l; /-> ⊢ Fk.fn u ((r, s) :: l) = Fk.fn (∑ p ∈ range n, (f p) r • ((car.a s) (f p)) u) l -/ simp [a]
      rw [c_fn0, BH.cr, this, ← c_fn0, rc (f := fun p => f p r * _) fun p hp => by rw [car.ac, on p hp q hq]]
      --> ⊢ emb t (f q) (r, s) * Fk.fn u l - Fk.fn ((car.c t (f q)) (∑ p ∈ range n, (f p) r • ((car.a s) (f p)) u)) l = ∑ i ∈ range n, (f i) r * Fk.fn ((if s = t then dl i q else 0) • u - (car.c t (f q)) (((car.a s) (f i)) u)) l
      by_cases e : s = t <;> simp [emb, e, dl, mul_sub, hq, -ite_smul]
end
lemma ref_ex {v : ℕ} (O : Orb FV (5+v)) (h0 : ∀ s p, O.a s p Fk.vac = 0) (P : ℕ → FV → Prop) (p0 : P 0 Fk.vac) (ps : ∀ k < 5, ∀ u, P k u → P (k+1) (O.c true k (O.c false k u))) (k) (hk : k ≤ 5) :
    ∃ F, P k F ∧ ⟪F, F⟫ = 1 ∧ (∀ s a, k ≤ a → a < 5+v → O.a s a F = 0) ∧ ∀ s i, i < k → O.c s i F = 0 := by
  induction k with
  --> hk : 0 ≤ 5
  --> ⊢ ∃ F, P 0 F ∧ ⟪F, F⟫ = 1 ∧ (∀ (s : Bool) (a : ℕ), 0 ≤ a → a < 5 + v → (O.a s a) F = 0) ∧ ∀ (s : Bool), ∀ i < 0, (O.c s i) F = 0
  | zero => exact ⟨_, p0, Fk.vac_inner, by simp [h0], by simp⟩
  | succ k ih =>
    --> ih : k ≤ 5 → ∃ F, P k F ∧ ⟪F, F⟫ = 1 ∧ (∀ (s : Bool) (a : ℕ), k ≤ a → a < 5 + v → (O.a s a) F = 0) ∧ ∀ (s : Bool), ∀ i < k, (O.c s i) F = 0
    --> hk : k + 1 ≤ 5
    --> ⊢ ∃ F, P (k + 1) F ∧ ⟪F, F⟫ = 1 ∧ (∀ (s : Bool) (a : ℕ), k + 1 ≤ a → a < 5 + v → (O.a s a) F = 0) ∧ ∀ (s : Bool), ∀ i < k + 1, (O.c s i) F = 0
    obtain ⟨F, p, n, a, c⟩ := ih (by omega)
    --> F : FV;  p : P k F;  n : ⟪F, F⟫ = 1;  a : ∀ (s : Bool) (a : ℕ), k ≤ a → a < 5 + v → (O.a s a) F = 0
    --> c : ∀ (s : Bool), ∀ i < k, (O.c s i) F = 0
    have l : k < 5+v := by omega
    refine ⟨_, ps k hk F p, ?_, fun s b h1 h2 => ?_, fun s i h => ?_⟩
    --> ⊢ ⟪(O.c true k) ((O.c false k) F), (O.c true k) ((O.c false k) F)⟫ = 1
    · wick [l, a _ k le_rfl l, n, dl]; /-> ⊢ 1 * (1 * 1 - 0) - (0 - 0) = 1 -/ simp
    --> s : Bool;  b : ℕ;  h1 : k + 1 ≤ b;  h2 : b < 5 + v  ⊢ (O.a s b) ((O.c true k) ((O.c false k) F)) = 0
    · simp [O.ac b k h2 l, a s b (by omega) h2, dl, show b ≠ k by omega]
    --> s : Bool;  i : ℕ;  h : i < k + 1  ⊢ (O.c s i) ((O.c true k) ((O.c false k) F)) = 0
    · by_cases e : i = k
      --> e : i = k
      · have z (s w) : O.c s k (O.c s k w) = 0 := by have := O.cc k k s s w; /-> this : (O.c s k) ((O.c s k) w) = -(O.c s k) ((O.c s k) w) -/ linear_combination (norm := module) (1/2:ℝ) • this
        subst e; cases s
        --> ih : i ≤ 5 → ∃ F, P i F ∧ ⟪F, F⟫ = 1 ∧ (∀ (s : Bool) (a : ℕ), i ≤ a → a < 5 + v → (O.a s a) F = 0) ∧ ∀ (s : Bool), ∀ i_1 < i, (O.c s i_1) F = 0
        --> hk : i + 1 ≤ 5;  p : P i F;  a : ∀ (s : Bool) (a : ℕ), i ≤ a → a < 5 + v → (O.a s a) F = 0
        --> c : ∀ (s : Bool), ∀ i_1 < i, (O.c s i_1) F = 0;  l : i < 5 + v;  h : i < i + 1
        --> z : ∀ (s : Bool) (w : FV), (O.c s i) ((O.c s i) w) = 0
        --> ⊢ (O.c false i) ((O.c true i) ((O.c false i) F)) = 0
        · rw [O.cc, z]; /-> ⊢ -(O.c true i) 0 = 0 -/ simp
        --> ih : i ≤ 5 → ∃ F, P i F ∧ ⟪F, F⟫ = 1 ∧ (∀ (s : Bool) (a : ℕ), i ≤ a → a < 5 + v → (O.a s a) F = 0) ∧ ∀ (s : Bool), ∀ i_1 < i, (O.c s i_1) F = 0
        --> hk : i + 1 ≤ 5;  p : P i F;  a : ∀ (s : Bool) (a : ℕ), i ≤ a → a < 5 + v → (O.a s a) F = 0
        --> c : ∀ (s : Bool), ∀ i_1 < i, (O.c s i_1) F = 0;  l : i < 5 + v;  h : i < i + 1
        --> z : ∀ (s : Bool) (w : FV), (O.c s i) ((O.c s i) w) = 0
        --> ⊢ (O.c true i) ((O.c true i) ((O.c false i) F)) = 0
        · exact z _ _
      --> e : ¬i = k
      · simp [O.cc i k, c s i (by omega)]
theorem upper_bound (h : Facts) {q : ℝ} (H : ∀ f, Mol.IsState f → q ≤ Mol.energy f) : q ≤ upper := by
  have on : ∀ p < 5+nV, ∀ q < 5+nV, car.ip (mo p) (mo q) = dl p q := by simp only [car_ip, ← f_nV h]; /-> ⊢ ∀ p < nU, ∀ q < nU, (ip (mo p)) (mo q) = dl p q -/ exact mo_on h
  obtain ⟨F, ⟨g, sp⟩, n, a, c⟩ := ref_ex (car.orb mo on) (fun s p => Fk.vac_hom.a0 _ _) (fun k u => Gen (5+nV) mo u ∧ ∀ w : Bool → ℤ, ∀ z, z = k*(w true + w false) → u ∈ Sp (fun x => w x.2) z)
    ⟨.vac, fun w z e l hl => Fk.vac_hom l (by cases l <;> simp_all)⟩ (fun k hk u ⟨a, b⟩ => ⟨(a.cr _ (by omega)).cr _ (by omega), fun w z e => Sp_c w _ _ (Sp_c w _ _ (b w _ (by rw [e]; push_cast; ring)))⟩) 5 le_rfl
  --> F : FV;  g : Gen (5 + nV) mo F
  --> sp : ∀ (w : Bool → ℤ) (z : ℤ), z = ↑5 * (w true + w false) → F ∈ Sp (fun x => w x.2) z
  --> n : ⟪F, F⟫ = 1;  a : ∀ (s : Bool) (a : ℕ), 5 ≤ a → a < 5 + nV → ((car.orb mo on).a s a) F = 0
  --> c : ∀ (s : Bool), ∀ i < 5, ((car.orb mo on).c s i) F = 0
  have G : Gen (5+nV) mo ((car.orb mo on).ci F tt) := g.add (.sum fun i _ => .sum fun j _ => .sum fun a ha => .sum fun b hb => .smul _ (.sum fun s _ => .sum fun r _ =>
    (((g.an _ _).an _ _).cr _ (by simpa using hb)).cr _ (by simpa using ha)))
  have SP (w : Bool → ℤ) : (car.orb mo on).ci F tt ∈ Sp (fun x => w x.2) (5*(w true + w false)) := add_mem (sp w _ rfl) (sum_mem fun _ _ => sum_mem fun _ _ => sum_mem fun _ _ => sum_mem fun _ _ => Submodule.smul_mem _ _ (sum_mem fun _ _ => sum_mem fun _ _ =>
    Sp_c w _ _ (Sp_c w _ _ (Sp_a w _ _ (Sp_a w _ _ (sp w _ (by push_cast; /-> w : Bool → ℤ;  x✝¹¹ : ℕ;  x✝¹⁰ : x✝¹¹ ∈ range 5;  x✝⁹ : ℕ;  x✝⁸ : x✝⁹ ∈ range 5;  x✝⁷ : ℕ;  x✝⁶ : x✝⁷ ∈ range nV;  x✝⁵ : ℕ;  x✝⁴ : x✝⁵ ∈ range nV;  x✝³ : Bool;  x✝² : x✝³ ∈ univ;  x✝¹ : Bool;  x✝ : x✝¹ ∈ univ  ⊢ 5 * (w true + w false) - w x✝³ - w x✝¹ + w x✝¹ + w x✝³ = 5 * (w true + w false) -/ ring)))))))
  have U := upper_of H (fun l hl => SP (fun _ => 1) l (by simp; omega)) (G.ex on 10) (SP fun s => if s then 1 else 0)
  have ts (i j a b) : tt j i b a = tt i j a b := add_comm _ _
  obtain ⟨e0, e1, e2⟩ := (car.orb mo on).ci_en F tt n (fun s b hb => a s _ (by omega) (by omega)) c ts (fun p q => h1 (mo p) (mo q)) (fun p q r u => E4 adU (mo p) (mo r) (mo q) (mo u))
    (fun _ _ _ _ => E4_3 _ swU ..) (fun _ _ _ _ => B2_symm ..) uN uP uH rfl (fun _ _ => rfl) (fun _ _ => rfl)
  --> e0 : ⟪(car.orb mo on).ci F tt, (car.orb mo on).ci F tt⟫ = uN
  --> e1 : ∑ p ∈ range (5 + nV), ∑ q ∈ range (5 + nV), (h1 (mo p)) (mo q) * (car.orb mo on).g ((car.orb mo on).ci F tt) p q = ∑ i ∈ range 5, ∑ j ∈ range 5, (h1 (mo i)) (mo j) * (2 * uN * dl i j - uH j i) + ∑ a ∈ range nV, ∑ b ∈ range nV, (h1 (mo (5 + a))) (mo (5 + b)) * uP a b
  rw [e0] at U
  replace U := U.trans_eq (congrArg₂ (fun a b => a + b/2 + nuclearRepulsion nuclei * uN) e1 e2)
  clear e0 e1 e2 SP G a c sp
  have fm (p) : Σ[i < nU] VU p i • gs (giU i) = mo p := rfl
  have hh (p q) : h1 (mo p) (mo q) = uh p q := by simp only [uh, uh1, uh0, kin_eq, att_eq, ← h1_eq, foldR, foldL, fm]
  have q1 (a b l j) (ha : a ∈ range nU) (hb : b ∈ range nU) (hl : l ∈ range nU) : uq1 (ixU a b) l j = E4 adU (gs (giU a)) (gs (giU b)) (mo j) (gs (giU l)) := by
    rw [mem_range] at ha hb hl
    --> ha : a < nU;  hb : b < nU;  hl : l < nU
    rw [uq1, rc fun k hk => by rw [IcU_eq h ha hb hk hl]]; /-> ⊢ ∑ i ∈ range nU, VU j i * JU a b i l = E4 adU (gs (giU a)) (gs (giU b)) (mo j) (gs (giU l)) -/ simp only [JU, E4_l3, fm]
  have hK (i j p q) : uK i j p q = E4 adU (mo i) (mo p) (mo j) (mo q) := by simp +contextual only [uK, uK3, uK2, q1, E4_l1, E4_l2, E4_l4, fm]
  have hJ (i j p q) : uJ i j p q = E4 adU (mo p) (mo q) (mo i) (mo j) := by simp +contextual only [uJ, uJ3, uJ2, q1, E4_l1, E4_l2, E4_l4, fm]
  have ta (i j k l) : tA k l i j = Σ[a b < nV] tt i j a b * (VU (5+a) k * VU (5+b) l) := by unfold tA tA1; /-> ⊢ ∑ a ∈ range nV, VU (5 + a) k * ∑ b ∈ range nV, tt i j a b * VU (5 + b) l = … -/ sumring
  have ua (i j k l) : uA k l i j = Σ[a b < nV] ut i j a b * (VU (5+a) k * VU (5+b) l) := by simp only [uA, ta, ut, sub_mul, sum_sub_distrib]; /-> ⊢ 2 * ∑ a ∈ range nV, ∑ b ∈ range nV, tt i j a b * (VU (5 + a) k * VU (5 + b) l) - ∑ a ∈ range nV, ∑ b ∈ range nV, tt i j a b * (VU (5 + a) l * VU (5 + b) k) = ∑ x ∈ range nV, ∑ x_1 ∈ range nV, 2 * tt i j x x_1 * (VU (5 + x) k * VU (5 + x_1) l) - ∑ x ∈ range nV, ∑ x_1 ∈ range nV, tt i j x_1 x * (VU (5 + x) k * VU (5 + x_1) l) -/ congr 1 <;> sumring
  have tr (t : ℕ → ℕ → ℝ) : Σ[a b < nV] t a b • (mo (5+a) ⊗ₜ[ℝ] mo (5+b)) = Σ[k l < nU] (Σ[a b < nV] t a b * (VU (5+a) k * VU (5+b) l)) • (gs (giU k) ⊗ₜ[ℝ] gs (giU l)) := by
    simp only [mo, TensorProduct.sum_tmul, TensorProduct.tmul_sum, TensorProduct.smul_tmul_smul, smul_sum, sum_smul, smul_smul]; /-> ⊢ ∑ x ∈ range nV, ∑ x_1 ∈ range nV, ∑ x_2 ∈ range nU, ∑ x_3 ∈ range nU, (t x x_1 * (VU (5 + x) x_3 * VU (5 + x_1) x_2)) • gs (giU x_3) ⊗ₜ[ℝ] gs (giU x_2) = ∑ x ∈ range nU, ∑ x_1 ∈ range nU, ∑ x_2 ∈ range nV, ∑ i ∈ range nV, (t x_2 i * (VU (5 + x_2) x * VU (5 + i) x_1)) • gs (giU x) ⊗ₜ[ℝ] gs (giU x_1) -/ sumby with_reducible rfl
  have h4 : Σ[a b c d < nV] E4 adU (mo (5+a)) (mo (5+c)) (mo (5+b)) (mo (5+d)) * (2 * Σ[i j < 5] tt i j a b * ut i j c d) = 8 * u4 := by
    trans 2 * Σ[i j < 5] B2 adU (Σ[a b < nV] tt i j a b • (mo (5+a) ⊗ₜ[ℝ] mo (5+b))) (Σ[a b < nV] ut i j a b • (mo (5+a) ⊗ₜ[ℝ] mo (5+b)))
    --> ⊢ … = 2 * ∑ i ∈ range 5, ∑ j ∈ range 5, ((B2 adU) (∑ a ∈ range nV, ∑ b ∈ range nV, tt i j a b • mo (5 + a) ⊗ₜ[ℝ] mo (5 + b))) (∑ a ∈ range nV, ∑ b ∈ range nV, ut i j a b • mo (5 + a) ⊗ₜ[ℝ] mo (5 + b))
    · unfold E4; lsimp; /-> ⊢ ∑ a ∈ range nV, ∑ b ∈ range nV, ∑ c ∈ range nV, ∑ d ∈ range nV, ((B2 adU) (mo (5 + a) ⊗ₜ[ℝ] mo (5 + b))) (mo (5 + c) ⊗ₜ[ℝ] mo (5 + d)) * … = 2 * ∑ x ∈ range 5, ∑ x_1 ∈ range 5, ∑ x_2 ∈ range nV, ∑ x_3 ∈ range nV, ut x x_1 x_2 x_3 * ∑ x_4 ∈ range nV, ∑ x_5 ∈ range nV, tt x x_1 x_4 x_5 * ((B2 adU) (mo (5 + x_4) ⊗ₜ[ℝ] mo (5 + x_5))) (mo (5 + x_2) ⊗ₜ[ℝ] mo (5 + x_3)) -/ sumring
    --> ⊢ 2 * ∑ i ∈ range 5, ∑ j ∈ range 5, ((B2 adU) (∑ a ∈ range nV, ∑ b ∈ range nV, tt i j a b • mo (5 + a) ⊗ₜ[ℝ] mo (5 + b))) (∑ a ∈ range nV, ∑ b ∈ range nV, ut i j a b • mo (5 + a) ⊗ₜ[ℝ] mo (5 + b)) = 8 * u4
    simp only [tr, ← ta, ← ua]
    --> ⊢ 2 * ∑ x ∈ range 5, ∑ x_1 ∈ range 5, ((B2 adU) (∑ x_2 ∈ range nU, ∑ x_3 ∈ range nU, tA x_2 x_3 x x_1 • gs (giU x_2) ⊗ₜ[ℝ] gs (giU x_3))) (∑ x_2 ∈ range nU, ∑ x_3 ∈ range nU, uA x_2 x_3 x x_1 • gs (giU x_2) ⊗ₜ[ℝ] gs (giU x_3)) = 8 * u4
    trans 2 * Σ[a b c d < nU] JU a b c d * uG a b c d
    --> ⊢ … = 2 * ∑ a ∈ range nU, ∑ b ∈ range nU, ∑ c ∈ range nU, ∑ d ∈ range nU, JU a b c d * uG a b c d
    · unfold JU E4 uG; lsimp; sumring
    --> ⊢ 2 * ∑ a ∈ range nU, ∑ b ∈ range nU, ∑ c ∈ range nU, ∑ d ∈ range nU, JU a b c d * uG a b c d = 8 * u4
    have t2 (i j k l) : tA l k j i = tA k l i j := by simp only [ta]; /-> ⊢ ∑ a ∈ range nV, ∑ b ∈ range nV, tt j i a b * (VU (5 + a) l * VU (5 + b) k) = ∑ a ∈ range nV, ∑ b ∈ range nV, tt i j a b * (VU (5 + a) k * VU (5 + b) l) -/ exact pull1 fun _ _ => pull0 fun _ _ => by rw [ts]; /-> x✝² : x✝³ ∈ range nV;  x✝ : x✝¹ ∈ range nV  ⊢ tt i j x✝³ x✝¹ * (VU (5 + x✝¹) l * VU (5 + x✝³) k) = tt i j x✝³ x✝¹ * (VU (5 + x✝³) k * VU (5 + x✝¹) l) -/ ring
    have g1 (a b c d) : uG c d a b = uG a b c d := pull1 fun i _ => pull0 fun j _ => by simp only [uA, t2 i j]
    have g2 (a b c d) : uG b a d c = uG a b c d := by
      simp only [uG, uA, mul_sub, sum_sub_distrib]; congr 1
      --> ⊢ ∑ x ∈ range 5, ∑ x_1 ∈ range 5, tA b d x x_1 * (2 * tA a c x x_1) = ∑ x ∈ range 5, ∑ x_1 ∈ range 5, tA a c x x_1 * (2 * tA b d x x_1)
      · sumring
      --> ⊢ ∑ x ∈ range 5, ∑ x_1 ∈ range 5, tA b d x x_1 * tA c a x x_1 = ∑ x ∈ range 5, ∑ x_1 ∈ range 5, tA a c x x_1 * tA d b x x_1
      · exact pull1 fun i _ => pull0 fun j _ => by simp only [t2 i j]; /-> i : ℕ;  x✝¹ : i ∈ range 5;  j : ℕ;  x✝ : j ∈ range 5  ⊢ tA d b i j * tA a c i j = tA a c i j * tA d b i j -/ ring
    rw [can_sum _ JU _ (fun _ _ _ _ => E4_1 ..) fun _ _ _ _ => E4_3 _ swU ..]; simp only [can, u4, mul_sum]
    refine rc fun a _ => rc fun b _ => rc fun c _ => rc fun d _ => ?_
    --> a : ℕ;  x✝³ : a < nU;  b : ℕ;  x✝² : b < a + 1;  c : ℕ;  x✝¹ : c < a + 1;  d : ℕ;  x✝ : d < c + 1
    --> ⊢ 2 * (wt a b * (wt a c * (wt c d * (JU a b c d * (uG a b c d + uG b a c d + uG a b d c + uG b a d c + (uG c d a b + uG c d b a + uG d c a b + uG d c b a)))))) = 8 * (wt a b * (wt a c * (wt c d * (IcU (ixU a b) (ixU c d) * (uG a b c d + uG a b d c)))))
    rw [IcU_eq h (by omega) (by omega) (by omega) (by omega), g1 a b c d, g1 b a c d, g1 a b d c, g1 b a d c, g2 a b c d, g2 a b d c]; /-> ⊢ 2 * (wt a b * (wt a c * (wt c d * (JU a b c d * (uG a b c d + uG a b d c + uG a b d c + uG a b c d + (uG a b c d + uG a b d c + uG a b d c + uG a b c d)))))) = 8 * (wt a b * (wt a c * (wt c d * (JU a b c d * (uG a b c d + uG a b d c))))) -/ ring
  have h3 : u3 = Σ[a < nV] Σ[i j < 5] Σ[b < nV] E4 adU (mo (5+a)) (mo j) (mo i) (mo (5+b)) * (-dl i j * uP a b + 2 * Σ[k < 5] Σ[c < nV] ut j k a c * ut i k b c) :=
    rc fun a _ => rc fun i _ => rc fun j _ => rc fun b _ => by rw [hK, E4_1]; /-> a : ℕ;  x✝³ : a < nV;  i : ℕ;  x✝² : i < 5;  j : ℕ;  x✝¹ : j < 5;  b : ℕ;  x✝ : b < nV  ⊢ E4 adU (mo (5 + a)) (mo j) (mo i) (mo (5 + b)) * (-de i j * uP a b + 2 * ∑ k ∈ range 5, ∑ c ∈ range nV, ut j k a c * ut i k b c) = E4 adU (mo (5 + a)) (mo j) (mo i) (mo (5 + b)) * (-dl i j * uP a b + 2 * ∑ k ∈ range 5, ∑ c ∈ range nV, ut j k a c * ut i k b c) -/ rfl
  have : q * uN ≤ uE + enn * uN := U.trans_eq (by simp only [uE, ← h4, h3, u0, u1, u2, hK, hJ, hh, enn_eq, de_eq, show uu tt = ut from rfl])
  have p := f_uN h
  --> p : 0 < uN
  rw [upper, div_add' _ _ _ p.ne', le_div_iff₀ p]; /-> ⊢ q * uN ≤ uE + enn * uN -/ exact this
end BH
end

/-! ## Crude -/
set_option autoImplicit false
set_option maxHeartbeats 800000
noncomputable section
namespace BH
open MeasureTheory Finset Real
open scoped RealInnerProductSpace Nat
open Numerics
lemma rl {n : ℕ} {f g : ℕ → ℝ} (h : ∀ i < n, f i ≤ g i) : Σ[i < n] f i ≤ Σ[i < n] g i := sum_le_sum fun i hi => h i (mem_range.1 hi)
lemma cover (g : ℕ → ℝ) {s} (h : g 0 ≤ s) (n) : g n ≤ s ∨ ∃ i < n, g i ≤ s ∧ s ≤ g (i+1) := by
  induction n with
  | zero => exact .inl h
  | succ n ih => grind
lemma exp_lo (n : ℕ) (c g : ℕ → ℝ) (hg : ∀ t, 0 ≤ g t) {a b s : ℝ} (h : a ≤ s) (k : s ≤ b) :
    Σ[t < n] c t * rexp (-g t*a) - |Σ[t < n] c t * rexp (-g t*a) * g t| * (b-a) - (Σ[t < n] |c t * rexp (-g t*a)| * g t * g t) * (b-a) * (b-a) ≤ Σ[t < n] c t * rexp (-g t*s) := by
  have e : (Σ[t < n] c t * rexp (-g t*a) * g t) * (s-a) ≤ |Σ[t < n] c t * rexp (-g t*a) * g t| * (b-a) := mul_le_mul (le_abs_self _) (by linarith) (by linarith) (abs_nonneg _)
  grw [← e]; simp only [sum_mul, ← sum_sub_distrib]; refine rl fun t _ => ?_
  --> t : ℕ;  x✝ : t < n
  --> ⊢ c t * rexp (-g t * a) - c t * rexp (-g t * a) * g t * (s - a) - |c t * rexp (-g t * a)| * g t * g t * (b - a) * (b - a) ≤ c t * rexp (-g t * s)
  have p := mul_nonneg (hg t) (sub_nonneg.2 h)
  --> p : 0 ≤ g t * (s - a)
  have q : g t*(s-a) ≤ g t*(b-a) := mul_le_mul_of_nonneg_left (by linarith) (hg t)
  rw [show -g t*s = -g t*a + -(g t*(s-a)) by ring, exp_add, ← mul_assoc]
  --> ⊢ … ≤ c t * rexp (-g t * a) * rexp (-(g t * (s - a)))
  generalize c t * rexp (-g t*a) = y
  --> y : ℝ  ⊢ y - y * g t * (s - a) - |y| * g t * g t * (b - a) * (b - a) ≤ y * rexp (-(g t * (s - a)))
  have l1 := add_one_le_exp (-(g t*(s-a)))
  --> l1 : -(g t * (s - a)) + 1 ≤ rexp (-(g t * (s - a)))
  have l2 : rexp (-(g t*(s-a))) ≤ 1 - g t*(s-a) + (g t*(b-a))^2 := by
    generalize g t*(s-a) = u at *
    --> u : ℝ;  p : 0 ≤ u;  q : u ≤ g t * (b - a);  l1 : -u + 1 ≤ rexp (-u)
    --> ⊢ rexp (-u) ≤ 1 - u + (g t * (b - a)) ^ 2
    rw [exp_neg]; refine (inv_anti₀ (by linarith) (add_one_le_exp u)).trans (le_trans (b := 1-u+u^2) ?_ (by gcongr))
    --> ⊢ (u + 1)⁻¹ ≤ 1 - u + u ^ 2
    rw [inv_le_iff_one_le_mul₀ (by linarith)]; /-> ⊢ 1 ≤ (1 - u + u ^ 2) * (u + 1) -/ nlinarith [pow_nonneg p 3]
  nlinarith [neg_abs_le y, abs_nonneg y]
lemma exp_tail (n : ℕ) (c g : ℕ → ℝ) (hg : ∀ t, 0 ≤ g t) {a s : ℝ} (h : a ≤ s) : Σ[t < n] (if g t = 0 then c t else -|c t| * rexp (-g t*a)) ≤ Σ[t < n] c t * rexp (-g t*s) := rl fun t _ => by
  --> ⊢ (if g t = 0 then c t else -|c t| * rexp (-g t * a)) ≤ c t * rexp (-g t * s)
  split_ifs with e; /-> e : g t = 0  ⊢ c t ≤ c t * rexp (-g t * s) -/ simp [e]
  --> e : ¬g t = 0  ⊢ -|c t| * rexp (-g t * a) ≤ c t * rexp (-g t * s)
  have : rexp (-g t*s) ≤ rexp (-g t*a) := exp_le_exp.2 (by nlinarith [hg t])
  nlinarith [neg_abs_le (c t), abs_nonneg (c t), exp_pos (-g t*s)]
lemma yuk_ok (h : Facts) (p) (hp : 0 ≤ p) : 1 ≤ (Σ[j < nJ] yc j * rexp (-yt j*p)) * (2*p+kap) := by
  have k := (f_Y2 h).1
  --> k : 0 < kap
  have g (i) : 0 ≤ gr2 i := mul_nonneg (by norm_num) (sub_nonneg.2 (one_le_exp (by positivity)))
  have m (i) (l : gr2 i ≤ p) : 1/(2*p+kap) ≤ 1/(2*gr2 i+kap) := by have := g i; /-> this : 0 ≤ gr2 i -/ gcongr
  rw [← div_le_iff₀ (by positivity)]
  --> ⊢ 1 / (2 * p + kap) ≤ ∑ j ∈ range nJ, yc j * rexp (-yt j * p)
  rcases cover gr2 (s := p) (by simpa [gr2]) n2 with a | ⟨i, hi, a, b⟩
  --> a : gr2 n2 ≤ p
  · exact (m _ a).trans ((f_Y2 h).2.trans (exp_tail nJ yc yt (fun _ => abs_nonneg _) a))
  --> i : ℕ;  hi : i < n2;  a : gr2 i ≤ p;  b : p ≤ gr2 (i + 1)
  · exact (m _ a).trans ((f_Y1 h i hi).trans (exp_lo nJ yc yt (fun _ => abs_nonneg _) a b))
lemma ker_ok (h : Facts) (x y : Space) (ne : x ≠ y) (a b : ℝ) : (wf (‖x-y‖^2) - c0) * a^2 + 2*(b*a) - kL (x,y) * b^2 ≤ 1/‖x-y‖ * a^2 := by
  have r : 0 < ‖x-y‖ := norm_pos_iff.2 (sub_ne_zero.2 ne)
  have m {s t : ℝ} (l : s ≤ t) : wf t ≤ wf s := rl fun i hi => mul_le_mul_of_nonneg_left (exp_le_exp.2 (by nlinarith [show 0 < wg i from exp_pos _])) (f_wc h i hi)
  obtain ⟨R, p, l, e⟩ : ∃ R, 0 < R ∧ R ≤ kL (x,y) ∧ 1/R + wf (‖x-y‖^2) - c0 ≤ 1/‖x-y‖ := by
    rcases cover gr1 (s := ‖x-y‖^2) (by simp [gr1]) n1 with a | ⟨i, hi, a, b⟩
    --> a : gr1 n1 ≤ ‖x - y‖ ^ 2
    · exact ⟨Rinf, (f_R2 h).1, exp_tail nT rco rg (fun _ => abs_nonneg _) a, by linarith [(f_R2 h).2, m a, one_div_pos.2 r]⟩
    --> i : ℕ;  hi : i < n1;  a : gr1 i ≤ ‖x - y‖ ^ 2;  b : ‖x - y‖ ^ 2 ≤ gr1 (i + 1)
    · have := f_R1 h i hi
      --> this : ok1 (Rlo (gr1 i) (gr1 (i + 1) - gr1 i)) (gr1 i) √(gr1 (i + 1)) = 1
      unfold ok1 at this; split_ifs at this with e
      --> e : 0 < Rlo (gr1 i) (gr1 (i + 1) - gr1 i) ∧ (1 / Rlo (gr1 i) (gr1 (i + 1) - gr1 i) + wf (gr1 i) - c0) * √(gr1 (i + 1)) ≤ 1
      --> this : 1 = 1
      refine ⟨_, e.1, exp_lo nT rco rg (fun _ => abs_nonneg _) a b, ?_⟩
      --> ⊢ 1 / Rlo (gr1 i) (gr1 (i + 1) - gr1 i) + wf (‖x - y‖ ^ 2) - c0 ≤ 1 / ‖x - y‖
      have s := le_sqrt_of_sq_le b
      --> s : ‖x - y‖ ≤ √(gr1 (i + 1))
      linarith [m a, (le_div_iff₀ (r.trans_le s)).2 e.2, one_div_le_one_div_of_le r s]
  have : 2*(b*a) ≤ 1/R*a^2 + R*b^2 := by field_simp; /-> ⊢ 2 * b * a * R ≤ a ^ 2 + b ^ 2 * R ^ 2 -/ nlinarith [sq_nonneg (a-R*b)]
  nlinarith [sq_nonneg a, sq_nonneg b]
lemma cell {K : ℕ} (hK : 0 < K) {l s x : ℝ} (hs : 0 < s) (a : l ≤ x) (b : x ≤ l + K*s) : ∃ i < K, ∃ t : ℝ, 0 ≤ t ∧ t ≤ 1 ∧ x = l + (i+t)*s := by
  rcases cover (fun i => l+i*s) (s := x) (by simpa) K with c | ⟨i, hi, c, d⟩
  --> c : l + ↑K * s ≤ x
  · exact ⟨K-1, by omega, 1, by simp, le_rfl, by rw [Nat.cast_pred hK]; /-> ⊢ x = l + (↑K - 1 + 1) * s -/ linarith⟩
  --> i : ℕ;  hi : i < K;  c : l + ↑i * s ≤ x;  d : x ≤ l + ↑(i + 1) * s
  · push_cast at d; /-> d : x ≤ l + (↑i + 1) * s -/ exact ⟨i, hi, (x-l-i*s)/s, div_nonneg (by linarith) hs.le, (div_le_one hs).2 (by linarith), by field_simp; /-> ⊢ x = l + (↑i * s + (x - l - ↑i * s)) -/ ring⟩
lemma near {K : ℕ} (hK : 0 < K) {l s x : ℝ} (hs : 0 < s) (a : l ≤ x) (b : x ≤ l + K*s) : ∃ i < K+1, (x - (l + i*s))^2 ≤ s^2/4 := by
  obtain ⟨i, hi, t, a, b, rfl⟩ := cell hK hs a b
  --> i : ℕ;  hi : i < K;  t : ℝ;  a✝ : 0 ≤ t;  b✝ : t ≤ 1;  a : l ≤ l + (↑i + t) * s
  --> b : l + (↑i + t) * s ≤ l + ↑K * s
  --> ⊢ ∃ i_1 < K + 1, (l + (↑i + t) * s - (l + ↑i_1 * s)) ^ 2 ≤ s ^ 2 / 4
  rcases le_total t (1/2) with c | c
  --> c : t ≤ 1 / 2
  · exact ⟨i, by omega, by nlinarith [sq_nonneg s, show t^2 ≤ 1/4 by nlinarith]⟩
  --> c : 1 / 2 ≤ t
  · exact ⟨i+1, by omega, by push_cast; /-> ⊢ (l + (↑i + t) * s - (l + (↑i + 1) * s)) ^ 2 ≤ s ^ 2 / 4 -/ nlinarith [sq_nonneg s, show (1-t)^2 ≤ 1/4 by nlinarith]⟩
lemma g1p (a d) : 0 < g1 a d := exp_pos _
lemma vert {K : ℕ} (hK : 0 < K) {l s x : ℝ} (hs : 0 < s) (h1 : l ≤ x) (h2 : x ≤ l + K*s) (n : ℕ) (w a A : ℕ → ℝ) (hw : ∀ j < n, 0 ≤ w j) (ha : ∀ j, 0 < a j) :
    ∃ i < K+1, Σ[j < n] w j * g1 (a j) (x - A j) ≤ Σ[j < n] w j * (rexp (a j*s*s/4) * g1 (a j) (l + i*s - A j)) := by
  obtain ⟨i, hi, t, t0, t1, rfl⟩ := cell hK hs h1 h2
  --> i : ℕ;  hi : i < K;  t : ℝ;  t0 : 0 ≤ t;  t1 : t ≤ 1;  h1 : l ≤ l + (↑i + t) * s
  --> h2 : l + (↑i + t) * s ≤ l + ↑K * s
  --> ⊢ ∃ i_1 < K + 1, ∑ j ∈ range n, w j * g1 (a j) (l + (↑i + t) * s - A j) ≤ ∑ j ∈ range n, w j * (rexp (a j * s * s / 4) * g1 (a j) (l + ↑i_1 * s - A j))
  by_contra! c
  --> c : ∀ i_1 < K + 1, ∑ j ∈ range n, w j * (rexp (a j * s * s / 4) * g1 (a j) (l + ↑i_1 * s - A j)) < ∑ j ∈ range n, w j * g1 (a j) (l + (↑i + t) * s - A j)
  --> ⊢ False
  have c1 := c i (by omega); have c2 := c (i+1) (by omega)
  --> c1 : ∑ j ∈ range n, w j * (rexp (a j * s * s / 4) * g1 (a j) (l + ↑i * s - A j)) < ∑ j ∈ range n, w j * g1 (a j) (l + (↑i + t) * s - A j)
  --> c2 : ∑ j ∈ range n, w j * (rexp (a j * s * s / 4) * g1 (a j) (l + ↑(i + 1) * s - A j)) < ∑ j ∈ range n, w j * g1 (a j) (l + (↑i + t) * s - A j)
  have : Σ[j < n] w j * g1 (a j) (l + (i+t)*s - A j) ≤ (1-t) * Σ[j < n] w j * (rexp (a j*s*s/4) * g1 (a j) (l + i*s - A j)) + t * Σ[j < n] w j * (rexp (a j*s*s/4) * g1 (a j) (l + (i+1:ℕ)*s - A j)) := by
    simp only [mul_sum, ← sum_add_distrib, mul_left_comm _ (w _), ← mul_add, g1, ← exp_add]
    --> ⊢ ∑ j ∈ range n, w j * rexp (-a j * ((l + (↑i + t) * s - A j) * (l + (↑i + t) * s - A j))) ≤ ∑ x ∈ range n, w x * ((1 - t) * rexp (a x * s * s / 4 + -a x * ((l + ↑i * s - A x) * (l + ↑i * s - A x))) + t * rexp (a x * s * s / 4 + -a x * ((l + ↑(i + 1) * s - A x) * (l + ↑(i + 1) * s - A x))))
    refine rl fun j hj => mul_le_mul_of_nonneg_left (le_trans (exp_le_exp.2 ?_) (convexOn_exp.2 trivial trivial (sub_nonneg.2 t1) t0 (by ring))) (hw j hj)
    --> j : ℕ;  hj : j < n
    --> ⊢ -a j * … ≤ (1 - t) • (a j * s * s / 4 + -a j * ((l + ↑i * s - A j) * (l + ↑i * s - A j))) + t • (a j * s * s / 4 + -a j * ((l + ↑(i + 1) * s - A j) * (l + ↑(i + 1) * s - A j)))
    simp only [smul_eq_mul]; push_cast; /-> ⊢ … ≤ (1 - t) * … + t * (a j * s * s / 4 + -a j * ((l + (↑i + 1) * s - A j) * (l + (↑i + 1) * s - A j))) -/ linarith [mul_nonneg (ha j).le (sq_nonneg (s*(t-1/2)))]
  rcases le_total t (1/2) with e | e <;> nlinarith
lemma cou_tan (x c A : Space) {r : ℝ} (h : ‖x-c‖ ≤ r) : min (1/‖x-A‖) cap ≤ cv ‖c-A‖ r - cs ‖c-A‖ r * ⟪c-A, x-c⟫ := by
  unfold cv cs; split_ifs with e; swap; /-> e : ¬(1.1 * r < ‖c - A‖ ∧ 1 < cap * ‖c - A‖)  ⊢ min (1 / ‖x - A‖) cap ≤ cap - 0 * ⟪c - A, x - c⟫ -/ simp
  --> e : 1.1 * r < ‖c - A‖ ∧ 1 < cap * ‖c - A‖
  --> ⊢ min (1 / ‖x - A‖) cap ≤ 1 / ‖c - A‖ + r * r / (‖c - A‖ * ‖c - A‖ * (‖c - A‖ - r)) - 1 / (‖c - A‖ * ‖c - A‖ * ‖c - A‖) * ⟪c - A, x - c⟫
  have r0 := (norm_nonneg _).trans h
  --> r0 : 0 ≤ r
  have t := abs_le.1 ((abs_norm_sub_norm_le (x-A) (c-A)).trans (by simpa using h : _ ≤ r))
  --> t : -r ≤ ‖x - A‖ - ‖c - A‖ ∧ ‖x - A‖ - ‖c - A‖ ≤ r
  have i : ⟪c-A, x-c⟫ ≤ ‖c-A‖*‖x-A‖ - ‖c-A‖^2 := by rw [show x-c = (x-A)-(c-A) by abel, inner_sub_right _ (x-A), real_inner_self_eq_norm_sq]; /-> ⊢ ⟪c - A, x - A⟫ - ‖c - A‖ ^ 2 ≤ ‖c - A‖ * ‖x - A‖ - ‖c - A‖ ^ 2 -/ linarith [real_inner_le_norm (c-A) (x-A)]
  generalize ‖c-A‖ = d at *; generalize ‖x-A‖ = u at *
  --> d : ℝ;  e : 1.1 * r < d ∧ 1 < cap * d;  u : ℝ;  t : -r ≤ u - d ∧ u - d ≤ r
  --> i : ⟪c - A, x - c⟫ ≤ d * u - d ^ 2
  --> ⊢ min (1 / u) cap ≤ 1 / d + r * r / (d * d * (d - r)) - 1 / (d * d * d) * ⟪c - A, x - c⟫
  have p : 0 < d-r := by linarith [e.1]
  have pd : 0 < d := by linarith
  have pu : 0 < u := by linarith [t.1]
  calc _ ≤ 1/u := min_le_left _ _
    _ = 1/d + (u-d)^2/(d*d*u) - 1/(d*d*d)*(d*u-d^2) := by field_simp; /-> ⊢ d ^ 2 = u * d + (u - d) ^ 2 - u * (u - d) -/ ring
    _ ≤ _ := sub_le_sub (add_le_add le_rfl (div_le_div₀ (by positivity) (by nlinarith [t.1, t.2]) (by positivity) (mul_le_mul_of_nonneg_left (by linarith [t.1]) (by positivity)))) (mul_le_mul_of_nonneg_left i (by positivity))
lemma gf_tan (x c A : Space) {r a : ℝ} (ha : 0 < a) (h : ‖x-c‖ ≤ r) : gf a A c * (1 - a*r*r - 2*a*⟪c-A, x-c⟫) ≤ gf a A x := by
  have : gf a A x = gf a A c * rexp (-a*‖x-c‖^2 - 2*a*⟪c-A, x-c⟫) := by rw [gf, gf, ← exp_add, show x-A = (c-A)+(x-c) by abel, norm_add_sq_real]; congr 1; /-> ⊢ -a * (‖c - A‖ ^ 2 + 2 * ⟪c - A, x - c⟫ + ‖x - c‖ ^ 2) = -a * ‖c - A‖ ^ 2 + … -/ ring
  rw [this]; refine mul_le_mul_of_nonneg_left (le_trans ?_ (add_one_le_exp _)) (gf_pos _).le
  --> ⊢ 1 - a * r * r - 2 * a * ⟪c - A, x - c⟫ ≤ -a * ‖x - c‖ ^ 2 - 2 * a * ⟪c - A, x - c⟫ + 1
  nlinarith [pow_le_pow_left₀ (norm_nonneg _) h 2]
lemma gf3 (a k) (x : Space) : gf a (gP k) x = g1 a (x 0 - gx k) * g1 a (x 1 - gy k) * g1 a (x 2 - gz k) := by simp only [gf, g1, ← exp_add, nsq]; congr 1; simp [gP]; /-> ⊢ -(a * ((x.ofLp 0 - gx k) ^ 2 + (x.ofLp 1 - gy k) ^ 2 + (x.ofLp 2 - gz k) ^ 2)) = -(a * ((x.ofLp 0 - gx k) * (x.ofLp 0 - gx k))) + -(a * ((x.ofLp 1 - gy k) * (x.ofLp 1 - gy k))) + -(a * ((x.ofLp 2 - gz k) * (x.ofLp 2 - gz k))) -/ ring
def Good (x : Space) := Σ[a < 7] (1+eta) * nZ a * min (1/‖x - (nuc a).2‖) cap ≤ nu0 + Σ[k < nK] cw k * gf (ga (oG+k)) (gP (oG+k)) x ∧ Σ[k < nK] hw k * gf (ga (oG+k)) (gP (oG+k)) x ≤ hmax
def InB (b : ℕ) (x : Space) := (bx b ≤ x 0 ∧ x 0 ≤ bx b + bs b) ∧ (byy b ≤ x 1 ∧ x 1 ≤ byy b + bs b) ∧ bz b ≤ x 2 ∧ x 2 ≤ bz b + bs b
lemma nZp (a) : 0 < nZ a := by unfold nZ; split_ifs <;> simp
lemma nZs : Σ[a < 7] nZ a = 11 := by norm_num [sum_range_succ, nZ]
lemma leaf_ok (h : Facts) {b} (hb : b < nN) (K : 0 < bk b) (L : leaf b = 0) {x} (I : InB b x) : Good x := by
  obtain ⟨s0, ls⟩ := f_lst h b hb
  --> s0 : 0 < bs b;  ls : ∀ j < bn b, lk b j < nK ∧ ∀ i < j, lk b i < lk b j
  have sub (f : ℕ → ℝ) (p : ∀ k < nK, 0 ≤ f k) : Σ[j < bn b] f (lk b j) ≤ Σ[k < nK] f k := by
    rw [← sum_image (StrictMonoOn.injOn fun i _ j hj l => (ls j (by simpa using hj)).2 i l)]
    --> ⊢ ∑ x ∈ image (lk b) (range (bn b)), f x ≤ ∑ k ∈ range nK, f k
    exact sum_le_sum_of_subset_of_nonneg (image_subset_iff.2 fun j hj => mem_range.2 (ls j (mem_range.1 hj)).1) fun k hk _ => p k (mem_range.1 hk)
  simp only [leaf, sum_eq_zero_iff, mem_range, ite_eq_left_iff, one_ne_zero, imp_false, not_not] at L
  have hs : 0 < bs b / bk b := by positivity
  have I' := I
  --> I' : InB b x
  rw [InB, show bs b = bk b * (bs b / bk b) by field_simp] at I'
  --> I' : (bx b ≤ x.ofLp 0 ∧ x.ofLp 0 ≤ bx b + ↑(bk b) * (bs b / ↑(bk b))) ∧ (byy b ≤ x.ofLp 1 ∧ x.ofLp 1 ≤ byy b + ↑(bk b) * (bs b / ↑(bk b))) ∧ bz b ≤ x.ofLp 2 ∧ x.ofLp 2 ≤ bz b + ↑(bk b) * (bs b / ↑(bk b))
  generalize bs b / bk b = s at *
  --> s : ℝ;  hs : 0 < s
  --> I' : (bx b ≤ x.ofLp 0 ∧ x.ofLp 0 ≤ bx b + ↑(bk b) * s) ∧ (byy b ≤ x.ofLp 1 ∧ x.ofLp 1 ≤ byy b + ↑(bk b) * s) ∧ bz b ≤ x.ofLp 2 ∧ x.ofLp 2 ≤ bz b + ↑(bk b) * s
  obtain ⟨⟨x1, x2⟩, ⟨y1, y2⟩, z1, z2⟩ := I'
  --> x1 : bx b ≤ x.ofLp 0;  x2 : x.ofLp 0 ≤ bx b + ↑(bk b) * s;  y1 : byy b ≤ x.ofLp 1
  --> y2 : x.ofLp 1 ≤ byy b + ↑(bk b) * s;  z1 : bz b ≤ x.ofLp 2;  z2 : x.ofLp 2 ≤ bz b + ↑(bk b) * s
  constructor
  --> ⊢ ∑ a ∈ range 7, (1 + eta) * nZ a * min (1 / ‖x - (nuc a).2‖) cap ≤ nu0 + ∑ k ∈ range nK, cw k * gf (ga (oG + k)) (gP (oG + k)) x
  · obtain ⟨i, hi, di⟩ := near K hs x1 x2
    --> i : ℕ;  hi : i < bk b + 1;  di : (x.ofLp 0 - (bx b + ↑i * s)) ^ 2 ≤ s ^ 2 / 4
    obtain ⟨k, hk, dk⟩ := near K hs y1 y2
    --> k : ℕ;  hk : k < bk b + 1;  dk : (x.ofLp 1 - (byy b + ↑k * s)) ^ 2 ≤ s ^ 2 / 4
    obtain ⟨l, hl, dl⟩ := near K hs z1 z2
    --> l : ℕ;  hl : l < bk b + 1;  dl : (x.ofLp 2 - (bz b + ↑l * s)) ^ 2 ≤ s ^ 2 / 4
    replace L := (L i hi k hk l hl).2
    obtain ⟨c, c0, c1, c2⟩ : ∃ c : Space, bx b + i*s = c 0 ∧ byy b + k*s = c 1 ∧ bz b + l*s = c 2 := ⟨!₂[_, _, _], rfl, rfl, rfl⟩
    simp only [c0, c1, c2] at L di dk dl
    --> di : (x.ofLp 0 - c.ofLp 0) ^ 2 ≤ s ^ 2 / 4;  dk : (x.ofLp 1 - c.ofLp 1) ^ 2 ≤ s ^ 2 / 4
    --> dl : (x.ofLp 2 - c.ofLp 2) ^ 2 ≤ s ^ 2 / 4
    have hr : ‖x-c‖ ≤ 0.867*s := le_of_sq_le_sq (by simp only [nsq, PiLp.sub_apply]; linarith only [di, dk, dl, sq_nonneg s]) (by positivity)
    generalize 0.867*s = r at *
    --> r : ℝ;  hr : ‖x - c‖ ≤ r
    have et := (f_par h).1
    --> et : 0 < eta
    have A := rl fun a (_ : a < 7) => mul_le_mul_of_nonneg_left (cou_tan x c (nuc a).2 hr) (show 0 ≤ (1+eta)*nZ a by have := nZp a; /-> this : 0 < nZ a -/ positivity)
    --> A : ∑ i ∈ range 7, (1 + eta) * nZ i * min (1 / ‖x - (nuc i).2‖) cap ≤ ∑ i ∈ range 7, (1 + eta) * nZ i * (cv ‖c - (nuc i).2‖ r - cs ‖c - (nuc i).2‖ r * ⟪c - (nuc i).2, x - c⟫)
    have B := (rl fun j hj => mul_le_mul_of_nonneg_left (gf_tan x c (gP (oG+lk b j)) (gap (oG+lk b j)) hr) (f_cw h _ (ls j hj).1).1).trans
      (sub (fun k => cw k * gf (ga (oG+k)) (gP (oG+k)) x) fun k hk => mul_nonneg (f_cw h k hk).1 (gf_pos _).le)
    --> B : ∑ i ∈ range (bn b), cw (lk b i) * (gf (ga (oG + lk b i)) (gP (oG + lk b i)) c * (1 - ga (oG + lk b i) * r * r - 2 * ga (oG + lk b i) * ⟪c - gP (oG + lk b i), x - c⟫)) ≤ ∑ k ∈ range nK, cw k * gf (ga (oG + k)) (gP (oG + k)) x
    obtain ⟨g, hg⟩ : ∃ g : Space, g = Σ[j < bn b] (cw (lk b j)*2*ga (oG+lk b j)*gf (ga (oG+lk b j)) (gP (oG+lk b j)) c) • (c - gP (oG+lk b j)) - Σ[a < 7] ((1+eta)*nZ a*cs ‖c-(nuc a).2‖ r) • (c-(nuc a).2) := ⟨_, rfl⟩
    have C : ⟪g, x-c⟫ ≤ r * ‖g‖ := (real_inner_le_norm _ _).trans (by rw [mul_comm]; /-> ⊢ ‖x - c‖ * ‖g‖ ≤ r * ‖g‖ -/ gcongr)
    have n (a) (ha : a < 7) : nd a (c 0) (c 1) (c 2) = ‖c-(nuc a).2‖ := by rw [← sqrt_sq (norm_nonneg _), nsq3, nuc_eq ha]; /-> ⊢ … = √(sq3 (c.ofLp 0 - (nZ a, !₂[nx a, ny a, nz a]).2.ofLp 0) (c.ofLp 1 - (nZ a, !₂[nx a, ny a, nz a]).2.ofLp 1) (c.ofLp 2 - (nZ a, !₂[nx a, ny a, nz a]).2.ofLp 2)) -/ rfl
    have D : Σ[a < 7] (1+eta)*nZ a*cv ‖c-(nuc a).2‖ r + r * ‖g‖ ≤ nu0 + Σ[j < bn b] cw (lk b j) * (gf (ga (oG+lk b j)) (gP (oG+lk b j)) c * (1 - ga (oG+lk b j)*r*r)) := by
      refine le_of_eq_of_le ?_ (L.trans_eq (congrArg _ (rc fun j _ => by rw [gf3]; ring)))
      refine congrArg₂ (fun a b => a + r*b) (rc fun a ha => by rw [n a ha]) ?_
      rw [← sqrt_sq (norm_nonneg g), show ‖g‖^2 = sq3 (g 0) (g 1) (g 2) by rw [nsq, sq3]; /-> ⊢ g.ofLp 0 ^ 2 + g.ofLp 1 ^ 2 + g.ofLp 2 ^ 2 = g.ofLp 0 * g.ofLp 0 + g.ofLp 1 * g.ofLp 1 + g.ofLp 2 * g.ofLp 2 -/ ring]
      congr 2 <;> simp only [hg, PiLp.sub_apply, WithLp.ofLp_sum, Finset.sum_apply, PiLp.smul_apply, smul_eq_mul] <;>
        exact congrArg₂ (·-·) (rc fun j _ => by rw [gf3]; simp only [show ∀ k, gP k 0 = gx k from fun _ => rfl, show ∀ k, gP k 1 = gy k from fun _ => rfl, show ∀ k, gP k 2 = gz k from fun _ => rfl]; ring) (rc fun a ha => by rw [n a ha, nuc_eq ha]; rfl)
    nth_rw 1 [hg] at C; rw [inner_sub_left] at C; simp only [sum_inner, real_inner_smul_left] at C
    --> C : ∑ x_1 ∈ range (bn b), cw (lk b x_1) * 2 * ga (oG + lk b x_1) * gf (ga (oG + lk b x_1)) (gP (oG + lk b x_1)) c * ⟪c - gP (oG + lk b x_1), x - c⟫ - ∑ x_1 ∈ range 7, (1 + eta) * nZ x_1 * cs ‖c - (nuc x_1).2‖ r * ⟪c - (nuc x_1).2, x - c⟫ ≤ r * ‖g‖
    simp only [mul_sub _ (cv _ _), sum_sub_distrib, ← mul_assoc] at A
    --> A : … ≤ ∑ x ∈ range 7, (1 + eta) * nZ x * cv ‖c - (nuc x).2‖ r - ∑ x_1 ∈ range 7, (1 + eta) * nZ x_1 * cs ‖c - (nuc x_1).2‖ r * ⟪c - (nuc x_1).2, x - c⟫
    simp only [show ∀ w e p a i : ℝ, w*(e*(p-2*a*i)) = w*(e*p) - w*2*a*e*i from by intros; ring, sum_sub_distrib] at B
    --> B : ∑ x ∈ range (bn b), cw (lk b x) * (gf (ga (oG + lk b x)) (gP (oG + lk b x)) c * (1 - ga (oG + lk b x) * r * r)) - ∑ x_1 ∈ range (bn b), cw (lk b x_1) * 2 * ga (oG + lk b x_1) * gf (ga (oG + lk b x_1)) (gP (oG + lk b x_1)) c * ⟪c - gP (oG + lk b x_1), x - c⟫ ≤ …
    linarith only [A, B, C, D]
  --> ⊢ ∑ k ∈ range nK, hw k * gf (ga (oG + k)) (gP (oG + k)) x ≤ hmax
  · have w (j) (hj : j < bn b) := (f_cw h _ (ls j hj).1).2
    --> w : ∀ j < bn b, 0 ≤ hw (lk b j)
    let a (j) := ga (oG+lk b j)
    obtain ⟨i, hi, di⟩ := vert K hs x1 x2 (bn b) (fun j => hw (lk b j) * g1 (a j) (x 1 - gy (oG+lk b j)) * g1 (a j) (x 2 - gz (oG+lk b j))) a (fun j => gx (oG+lk b j)) (fun j hj => by have := w j hj; unfold g1; positivity) fun _ => gap _
    --> i : ℕ;  hi : i < bk b + 1
    --> di : ∑ j ∈ range (bn b), hw (lk b j) * g1 (a j) (x.ofLp 1 - gy (oG + lk b j)) * g1 (a j) (x.ofLp 2 - gz (oG + lk b j)) * g1 (a j) (x.ofLp 0 - gx (oG + lk b j)) ≤ ∑ j ∈ range (bn b), hw (lk b j) * g1 (a j) (x.ofLp 1 - gy (oG + lk b j)) * g1 (a j) (x.ofLp 2 - gz (oG + lk b j)) * (rexp (a j * s * s / 4) * g1 (a j) (bx b + ↑i * s - gx (oG + lk b j)))
    obtain ⟨k, hk, dk⟩ := vert K hs y1 y2 (bn b) (fun j => hw (lk b j) * rexp (a j*s*s/4) * g1 (a j) (bx b + i*s - gx (oG+lk b j)) * g1 (a j) (x 2 - gz (oG+lk b j))) a (fun j => gy (oG+lk b j)) (fun j hj => by have := w j hj; unfold g1; positivity) fun _ => gap _
    --> k : ℕ;  hk : k < bk b + 1
    --> dk : ∑ j ∈ range (bn b), hw (lk b j) * rexp (a j * s * s / 4) * g1 (a j) (bx b + ↑i * s - gx (oG + lk b j)) * g1 (a j) (x.ofLp 2 - gz (oG + lk b j)) * g1 (a j) (x.ofLp 1 - gy (oG + lk b j)) ≤ ∑ j ∈ range (bn b), hw (lk b j) * rexp (a j * s * s / 4) * g1 (a j) (bx b + ↑i * s - gx (oG + lk b j)) * g1 (a j) (x.ofLp 2 - gz (oG + lk b j)) * (rexp (a j * s * s / 4) * g1 (a j) (byy b + ↑k * s - gy (oG + lk b j)))
    obtain ⟨l, hl, dl⟩ := vert K hs z1 z2 (bn b) (fun j => hw (lk b j) * rexp (a j*s*s/4)^2 * g1 (a j) (bx b + i*s - gx (oG+lk b j)) * g1 (a j) (byy b + k*s - gy (oG+lk b j))) a (fun j => gz (oG+lk b j)) (fun j hj => by have := w j hj; unfold g1; positivity) fun _ => gap _
    --> l : ℕ;  hl : l < bk b + 1
    have B := sub (fun k => fb b k - hw k * gf (ga (oG+k)) (gP (oG+k)) x) fun k hk => sub_nonneg.2 (mul_le_mul_of_nonneg_left (exp_le_exp.2 (by
      --> hk✝ : k✝ < bk b + 1
      --> dk : … ≤ ∑ j ∈ range (bn b), … * (rexp (a j * s * s / 4) * g1 (a j) (byy b + ↑k✝ * s - gy (oG + lk b j)))
      --> hk : k < nK
      --> ⊢ -ga (oG + k) * ‖x - gP (oG + k)‖ ^ 2 ≤ -ga (oG + k) * sq3 (gap1 (bx b) (bs b) (gx (oG + k))) (gap1 (byy b) (bs b) (gy (oG + k))) (gap1 (bz b) (bs b) (gz (oG + k)))
      have this {l s x : ℝ} (A : ℝ) (h : l ≤ x ∧ x ≤ l+s) : gap1 l s A * gap1 l s A ≤ (x-A)*(x-A) := by
        rw [← abs_mul_abs_self (x-A)]; /-> ⊢ gap1 l s A * gap1 l s A ≤ |x - A| * |x - A| -/ exact mul_self_le_mul_self (le_max_left _ _) (max_le (abs_nonneg _) (max_le (by linarith [le_abs_self (x-A), h.1]) (by linarith [neg_abs_le (x-A), h.2])))
      rw [nsq3]; exact mul_le_mul_of_nonpos_left (add_le_add (add_le_add (this _ I.1) (this _ I.2.1)) (this _ I.2.2)) (neg_nonpos.2 (gap _).le))) (f_cw h k hk).2)
    --> B : ∑ j ∈ range (bn b), (fb b (lk b j) - hw (lk b j) * gf (ga (oG + lk b j)) (gP (oG + lk b j)) x) ≤ ∑ k ∈ range nK, (fb b k - hw k * gf (ga (oG + k)) (gP (oG + k)) x)
    simp only [sum_sub_distrib] at B
    --> B : ∑ x ∈ range (bn b), fb b (lk b x) - ∑ x_1 ∈ range (bn b), hw (lk b x_1) * gf (ga (oG + lk b x_1)) (gP (oG + lk b x_1)) x ≤ ∑ x ∈ range nK, fb b x - ∑ x_1 ∈ range nK, hw x_1 * gf (ga (oG + x_1)) (gP (oG + x_1)) x
    refine le_trans (le_trans (b := Σ[j < bn b] hw (lk b j) * gf (ga (oG+lk b j)) (gP (oG+lk b j)) x + (Σ[k < nK] fb b k - Σ[j < bn b] fb b (lk b j))) (by linarith only [B]) (add_le_add ?_ le_rfl)) (L i hi k hk l hl).1
    --> ⊢ ∑ j ∈ range (bn b), hw (lk b j) * gf (ga (oG + lk b j)) (gP (oG + lk b j)) x ≤ ∑ x ∈ range (bn b), hw (lk b x) * rexp (ga (oG + lk b x) * s * s / 4) ^ 3 * g1 (ga (oG + lk b x)) (bx b + ↑i * s - gx (oG + lk b x)) * g1 (ga (oG + lk b x)) (byy b + ↑k * s - gy (oG + lk b x)) * g1 (ga (oG + lk b x)) (bz b + ↑l * s - gz (oG + lk b x))
    exact (rc fun j _ => by rw [gf3]; ring).trans_le (di.trans ((rc fun j _ => by ring).trans_le (dk.trans ((rc fun j _ => by ring).trans_le (dl.trans_eq (rc fun j _ => by ring))))))
lemma good (h : Facts) (x) : Good x := by
  have this (n b) (hb : b < nN) (l : nN ≤ b+n) (I : InB b x) : Good x := by
    induction n generalizing b with
    --> l : nN ≤ b + 0
    | zero => omega
    | succ n ih =>
      --> ih : ∀ b < nN, nN ≤ b + n → InB b x → Good x;  l : nN ≤ b + (n + 1)
      rcases f_tree h b hb with ⟨K, L⟩ | ⟨l, c⟩
      --> K : 0 < bk b;  L : leaf b = 0
      · exact leaf_ok h hb K L I
      --> l : b < chd b
      --> c : ∀ i < 2, ∀ j < 2, ∀ k < 2, chd b + (4 * i + 2 * j + k) < nN ∧ bs (chd b + (4 * i + 2 * j + k)) = bs b / 2 ∧ bx (chd b + (4 * i + 2 * j + k)) = bx b + ↑i * (bs b / 2) ∧ byy (chd b + (4 * i + 2 * j + k)) = byy b + ↑j * (bs b / 2) ∧ bz (chd b + (4 * i + 2 * j + k)) = bz b + ↑k * (bs b / 2)
      have hf {l s x : ℝ} (h : l ≤ x ∧ x ≤ l+s) : ∃ i : ℕ, i < 2 ∧ l + i*(s/2) ≤ x ∧ x ≤ l + i*(s/2) + s/2 := by
        rcases le_total x (l+s/2) with e | e
        --> e : x ≤ l + s / 2
        · exact ⟨0, by simp [h.1, e]⟩
        --> e : l + s / 2 ≤ x
        · exact ⟨1, by simp [e]; /-> ⊢ x ≤ l + s / 2 + s / 2 -/ linarith [h.2]⟩
      obtain ⟨i, hi, di⟩ := hf I.1; obtain ⟨j, hj, dj⟩ := hf I.2.1; obtain ⟨k, hk, dk⟩ := hf I.2.2
      --> i : ℕ;  hi : i < 2
      --> di : bx b + ↑i * (bs b / 2) ≤ x.ofLp 0 ∧ x.ofLp 0 ≤ bx b + ↑i * (bs b / 2) + bs b / 2;  j : ℕ
      --> hj : j < 2;  dj : byy b + ↑j * (bs b / 2) ≤ x.ofLp 1 ∧ x.ofLp 1 ≤ byy b + ↑j * (bs b / 2) + bs b / 2
      --> k : ℕ;  hk : k < 2
      --> dk : bz b + ↑k * (bs b / 2) ≤ x.ofLp 2 ∧ x.ofLp 2 ≤ bz b + ↑k * (bs b / 2) + bs b / 2
      obtain ⟨a, e⟩ := c i hi j hj k hk
      --> a : chd b + (4 * i + 2 * j + k) < nN
      --> e : bs (chd b + (4 * i + 2 * j + k)) = bs b / 2 ∧ bx (chd b + (4 * i + 2 * j + k)) = bx b + ↑i * (bs b / 2) ∧ byy (chd b + (4 * i + 2 * j + k)) = byy b + ↑j * (bs b / 2) ∧ bz (chd b + (4 * i + 2 * j + k)) = bz b + ↑k * (bs b / 2)
      exact ih _ a (by omega) (by simp only [InB, e]; /-> ⊢ (bx b + ↑i * (bs b / 2) ≤ x.ofLp 0 ∧ x.ofLp 0 ≤ bx b + ↑i * (bs b / 2) + bs b / 2) ∧ (byy b + ↑j * (bs b / 2) ≤ x.ofLp 1 ∧ x.ofLp 1 ≤ byy b + ↑j * (bs b / 2) + bs b / 2) ∧ bz b + ↑k * (bs b / 2) ≤ x.ofLp 2 ∧ x.ofLp 2 ≤ bz b + ↑k * (bs b / 2) + bs b / 2 -/ exact ⟨di, dj, dk⟩)
  obtain ⟨r0, r⟩ := f_root h
  --> r0 : 0 < nN;  r : bx 0 = -128 ∧ byy 0 = -128 ∧ bz 0 = -128 ∧ bs 0 = 256
  by_cases I : InB 0 x
  --> I : InB 0 x
  · exact this nN 0 r0 (by omega) I
  --> I : ¬InB 0 x
  obtain ⟨i, hi⟩ : ∃ i, 128 ≤ |x i| := by
    by_contra! c; simp only [abs_lt] at c; apply I; simp only [InB, r]; have := c 0; have := c 1; have := c 2; /-> c : ∀ (i : Fin 3), -128 < x.ofLp i ∧ x.ofLp i < 128;  this✝¹ : -128 < x.ofLp 0 ∧ x.ofLp 0 < 128;  this✝ : -128 < x.ofLp 1 ∧ x.ofLp 1 < 128;  this : -128 < x.ofLp 2 ∧ x.ofLp 2 < 128  ⊢ (-128 ≤ x.ofLp 0 ∧ x.ofLp 0 ≤ -128 + 256) ∧ (-128 ≤ x.ofLp 1 ∧ x.ofLp 1 ≤ -128 + 256) ∧ -128 ≤ x.ofLp 2 ∧ x.ofLp 2 ≤ -128 + 256 -/ refine ⟨⟨?_, ?_⟩, ⟨?_, ?_⟩, ?_, ?_⟩ <;> linarith
  have far (A : Space) : 128 - |A i| ≤ ‖x-A‖ := by have : |x i - A i| ≤ _ := PiLp.norm_apply_le (x-A) i; /-> this : |x.ofLp i - A.ofLp i| ≤ ‖x - A‖ -/ linarith [abs_sub_abs_le_abs_sub (x i) (A i)]
  obtain ⟨et, -, -, -, -, p⟩ := f_par h
  --> et : 0 < eta;  p : (1 + eta) * 11 / 124 ≤ nu0
  constructor
  --> ⊢ ∑ a ∈ range 7, (1 + eta) * nZ a * min (1 / ‖x - (nuc a).2‖) cap ≤ nu0 + ∑ k ∈ range nK, cw k * gf (ga (oG + k)) (gP (oG + k)) x
  · refine le_add_of_le_of_nonneg (le_trans (b := Σ[a < 7] (1+eta)*nZ a*(1/124)) (rl fun a ha => mul_le_mul_of_nonneg_left ((min_le_left _ _).trans (one_div_le_one_div_of_le (by norm_num) (le_trans ?_ (far _)))) (by have := nZp a; positivity)) (by rw [← sum_mul, ← mul_sum, nZs]; /-> ⊢ (1 + eta) * 11 * (1 / 124) ≤ nu0 -/ linarith))
      (sum_nonneg fun k hk => mul_nonneg (f_cw h k (mem_range.1 hk)).1 (gf_pos _).le)
    --> a : ℕ;  ha : a < 7  ⊢ 124 ≤ 128 - |(nuc a).2.ofLp i|
    clear * - ha; interval_cases a <;> fin_cases i <;> norm_num [nuc, nuclei, abs_of_pos]
  --> ⊢ ∑ k ∈ range nK, hw k * gf (ga (oG + k)) (gP (oG + k)) x ≤ hmax
  · refine le_trans (rl fun k hk => mul_le_mul_of_nonneg_left (exp_le_exp.2 (mul_le_mul_of_nonpos_left ?_ (neg_nonpos.2 (gap _).le))) (f_cw h k hk).2) (f_far h).2
    --> k : ℕ;  hk : k < nK  ⊢ 10000 ≤ ‖x - gP (oG + k)‖ ^ 2
    have : |gP (oG+k) i| ≤ 28 := by obtain ⟨a, b, c⟩ := (f_far h).1 k hk; /-> a : |gx (oG + k)| ≤ 28;  b : |gy (oG + k)| ≤ 28;  c : |gz (oG + k)| ≤ 28 -/ fin_cases i <;> assumption
    nlinarith [far (gP (oG+k))]
def Af (k : ℕ) : S := fa k • gs (oF+k)
lemma Af_ap (k x) : Af k x = wc (ft k) * gf (ga (oF+k)) (gP (oF+k)) x := by have := gnp (oF+k); simp [Af, gs_ap, fa]; /-> this : 0 < gn (oF + k)  ⊢ wc (ft k) / gn (oF + k) * (gn (oF + k) * gf (ga (oF + k)) (gP (oF + k)) x) = … -/ field_simp
def vH : S := Σ[k < nR] rho k • Af k
def Uf : Form := Σ[a < 7] nZ a • Cou (nuc a).2
lemma Uf_eq (f g) : Uf f g = Σ[a < 7] nZ a * Cou (nuc a).2 f g := by simp [Uf]
lemma Uf_eq' (f g) : Σ[a < 7] (nuc a).1 * Cou (nuc a).2 f g = Uf f g := by rw [Uf_eq]; /-> ⊢ ∑ a ∈ range 7, (nuc a).1 * ((Cou (nuc a).2) f) g = ∑ a ∈ range 7, nZ a * ((Cou (nuc a).2) f) g -/ exact rc fun a ha => by rw [nuc_eq ha]
lemma crude (h : Facts) (f : S) : (1+eta) * Uf f f ≤ Bw (admS vH) f f + nu0 * ip f f + eps * Tk f f + Σ[k < nG] ccg k * ip (gs (oG+k)) f^2 := by
  obtain ⟨et, -, c, -, p, -⟩ := f_par h
  --> et : 0 < eta;  c : 0 < cap;  p : 2 * hmax + (1 + eta) * 22 / cap ≤ eps
  have A : (1+eta) * Uf f f ≤ Σ[a < 7] (1+eta)*nZ a*Bw (admCap (nuc a).2 c) f f + (1+eta)*11*(2/cap*Tk f f) := by
    rw [← nZs, Uf_eq]; simp only [mul_sum, sum_mul, ← sum_add_distrib, ← mul_add, ← mul_assoc _ (nZ _)]
    --> ⊢ ∑ x ∈ range 7, (1 + eta) * nZ x * ((Cou (nuc x).2) f) f ≤ ∑ x ∈ range 7, (1 + eta) * nZ x * (((Bw ⋯) f) f + 2 / cap * (Tk f) f)
    exact rl fun a _ => mul_le_mul_of_nonneg_left (hardy _ f c) (by have := nZp a; /-> a : ℕ;  x✝ : a < 7;  this : 0 < nZ a  ⊢ 0 ≤ (1 + eta) * nZ a -/ positivity)
  have gb (k) : Bdd (gf (ga k) (gP k)) := funext (G_ap (A := gP k) (gap k)) ▸ bddS _
  have B := (HasInt.sum (range 7) fun a _ => (Bw_int (admCap (nuc a).2 c) f f).mul ((1+eta)*nZ a)).le
    (((Bw_int (admS vH) f f).add ((ip_int f f).mul nu0)).add (HasInt.sum (range nG) fun k _ => (HasInt.of ((gb (oG+k)).int (ip_int f f).1)).mul (cgd k))) fun x => by
      --> x : Space
      --> ⊢ ∑ i ∈ range 7, (1 + eta) * nZ i * (min (1 / ‖x - (nuc i).2‖) cap * (f x * f x)) ≤ vH x * (f x * f x) + nu0 * (f x * f x) + ∑ i ∈ range nG, cgd i * (gf (ga (oG + i)) (gP (oG + i)) x * (f x * f x))
      have := (good h x).1
      --> this : ∑ a ∈ range 7, (1 + eta) * nZ a * min (1 / ‖x - (nuc a).2‖) cap ≤ nu0 + ∑ k ∈ range nK, cw k * gf (ga (oG + k)) (gP (oG + k)) x
      rw [nK, sum_range_add _ nG, rc (n := nG) fun k hk => by rw [cw, if_pos hk]] at this
      --> this : … ≤ nu0 + (∑ i ∈ range nG, cgd i * gf (ga (oG + i)) (gP (oG + i)) x + ∑ x_1 ∈ range nR, cw (nG + x_1) * gf (ga (oG + (nG + x_1))) (gP (oG + (nG + x_1))) x)
      simp only [← mul_assoc _ _ (f x * f x), ← sum_mul, ← add_mul]
      --> ⊢ (∑ i ∈ range 7, (1 + eta) * nZ i * min (1 / ‖x - (nuc i).2‖) cap) * (f x * f x) ≤ (vH x + nu0 + ∑ i ∈ range nG, cgd i * gf (ga (oG + i)) (gP (oG + i)) x) * (f x * f x)
      refine mul_le_mul_of_nonneg_right (this.trans_eq ?_) (mul_self_nonneg _)
      --> ⊢ nu0 + (… + ∑ x_1 ∈ range nR, cw (nG + x_1) * gf (ga (oG + (nG + x_1))) (gP (oG + (nG + x_1))) x) = vH x + nu0 + ∑ i ∈ range nG, cgd i * gf (ga (oG + i)) (gP (oG + i)) x
      simp [vH, Af_ap, cw, oF, add_assoc, mul_assoc]; /-> ⊢ nu0 + (… + ∑ x_1 ∈ range nR, rho x_1 * (wc (ft x_1) * …)) = ∑ x_1 ∈ range nR, rho x_1 * (wc (ft x_1) * gf (ga (oG + (nG + x_1))) (gP (oG + (nG + x_1))) x) + (nu0 + …) -/ ring
  --> B : ∑ i ∈ range 7, (1 + eta) * nZ i * ((Bw ⋯) f) f ≤ ((Bw ⋯) f) f + nu0 * (ip f) f + ∑ i ∈ range nG, cgd i * ∫ (x : Space), gf (ga (oG + i)) (gP (oG + i)) x * (f x * f x)
  have C := (HasInt.sum (range nG) fun k _ => (HasInt.of ((gb (oG+k)).int ((HasInt.sum univ fun i _ => ip_int (Dv i f) (Dv i f)).mul (1/(2*ga (oG+k)))).1)).mul (cgd k)).le ((Tk_int f f).mul (2*hmax)) fun x => by
    --> x : Space
    --> ⊢ ∑ i ∈ range nG, cgd i * (gf (ga (oG + i)) (gP (oG + i)) x * (1 / (2 * ga (oG + i)) * ∑ i, ((Dv i) f) x * ((Dv i) f) x)) ≤ 2 * hmax * (1 / 2 * ∑ k, ((Dv k) f) x * ((Dv k) f) x)
    have := mul_le_mul_of_nonneg_right (good h x).2 (sum_nonneg (s := univ) fun i _ => mul_self_nonneg (Dv i f x))
    --> this : (∑ k ∈ range nK, hw k * gf (ga (oG + k)) (gP (oG + k)) x) * ∑ i, ((Dv i) f) x * ((Dv i) f) x ≤ hmax * ∑ i, ((Dv i) f) x * ((Dv i) f) x
    refine le_of_eq_of_le ?_ (this.trans_eq (by ring))
    --> ⊢ … = (∑ k ∈ range nK, hw k * gf (ga (oG + k)) (gP (oG + k)) x) * ∑ i, ((Dv i) f) x * ((Dv i) f) x
    rw [nK, sum_range_add, sum_eq_zero (s := range nR) (by simp [hw]), add_zero, sum_mul]
    --> ⊢ … = ∑ i ∈ range nG, hw i * gf (ga (oG + i)) (gP (oG + i)) x * ∑ i, ((Dv i) f) x * ((Dv i) f) x
    exact rc fun k hk => by rw [hw, if_pos hk]; /-> k : ℕ;  hk : k < nG  ⊢ cgd k * (gf (ga (oG + k)) (gP (oG + k)) x * (1 / (2 * ga (oG + k)) * ∑ i, ((Dv i) f) x * ((Dv i) f) x)) = cgd k / (2 * ga (oG + k)) * gf (ga (oG + k)) (gP (oG + k)) x * ∑ i, ((Dv i) f) x * ((Dv i) f) x -/ ring
  --> C : ∑ i ∈ range nG, cgd i * ∫ (x : Space), gf (ga (oG + i)) (gP (oG + i)) x * (1 / (2 * ga (oG + i)) * ∑ i, ((Dv i) f) x * ((Dv i) f) x) ≤ 2 * hmax * (Tk f) f
  have e (k) : cgd k = ccg k * (gn (oG+k)^2 * vol (ga (oG+k))) := (div_mul_cancel₀ _ (mul_pos (pow_pos (gnp _) 2) (vol_pos (gap _))).ne').symm
  have D := rl fun k (hk : k < nG) => mul_le_mul_of_nonneg_left (poinc (gap (oG+k)) (gP (oG+k)) f) (show 0 ≤ cgd k by have := f_cc h k hk; have := vol_pos (gap (oG+k)); rw [e]; /-> this✝ : 0 < ccg k;  this : 0 < vol (ga (oG + k))  ⊢ 0 ≤ ccg k * (gn (oG + k) ^ 2 * vol (ga (oG + k))) -/ positivity)
  --> D : ∑ i ∈ range nG, cgd i * ∫ (x : Space), gf (ga (oG + i)) (gP (oG + i)) x * (f x * f x) ≤ ∑ i ∈ range nG, cgd i * ((ip (G (ga (oG + i)) (gP (oG + i)))) f ^ 2 / vol (ga (oG + i)) + ∫ (x : Space), gf (ga (oG + i)) (gP (oG + i)) x * (1 / (2 * ga (oG + i)) * ∑ k, ((Dv k) f) x * ((Dv k) f) x))
  have e2 (k) : cgd k * (ip (G (ga (oG+k)) (gP (oG+k))) f^2 / vol (ga (oG+k))) = ccg k * ip (gs (oG+k)) f^2 := by have := vol_pos (gap (oG+k)); rw [e, gs]; lsimp; /-> this : 0 < vol (ga (oG + k))  ⊢ ccg k * (gn (oG + k) ^ 2 * vol (ga (oG + k))) * … = ccg k * (gn (oG + k) * (ip (G (ga (oG + k)) (gP (oG + k)))) f) ^ 2 -/ field_simp
  simp only [mul_add, sum_add_distrib, e2] at D
  --> D : … ≤ ∑ x ∈ range nG, ccg x * (ip (gs (oG + x))) f ^ 2 + ∑ x ∈ range nG, cgd x * ∫ (x_1 : Space), gf (ga (oG + x)) (gP (oG + x)) x_1 * (1 / (2 * ga (oG + x)) * ∑ k, ((Dv k) f) x_1 * ((Dv k) f) x_1)
  linear_combination A + B + C + D + mul_le_mul_of_nonneg_right p (Tk_nn f)
end BH
end

/-! ## One -/
set_option autoImplicit false
set_option maxHeartbeats 800000
noncomputable section
namespace BH
open MeasureTheory Finset Real
open scoped RealInnerProductSpace Nat
open Numerics
def lc (n : ℕ) (x : ℕ → ℝ) (f : ℕ → S) : S := Σ[i < n] x i • f i
def qf (n : ℕ) (x : ℕ → ℝ) (E : ℕ → ℕ → ℝ) := Σ[j k < n] x j * E j k * x k
section
variable (n : ℕ) (x : ℕ → ℝ) (E F : ℕ → ℕ → ℝ) (f g : ℕ → S) (B : Form)
lemma qf_add : qf n x (fun j k => E j k + F j k) = qf n x E + qf n x F := by simp only [qf, mul_add, add_mul, sum_add_distrib]
lemma qf_sub : qf n x (fun j k => E j k - F j k) = qf n x E - qf n x F := by simp only [qf, mul_sub, sub_mul, sum_sub_distrib]
lemma qf_mul (c : ℝ) : qf n x (fun j k => c * E j k) = c * qf n x E := by unfold qf; sumring
lemma qf_sum (m) (E : ℕ → ℕ → ℕ → ℝ) : qf n x (fun j k => Σ[a < m] E a j k) = Σ[a < m] qf n x (E a) := by unfold qf; sumring
lemma qf_B : qf n x (fun j k => B (f j) (g k)) = B (lc n x f) (lc n x g) := by unfold qf lc; lsimp; /-> ⊢ ∑ x_1 ∈ range n, ∑ x_2 ∈ range n, x x_1 * (B (f x_1)) (g x_2) * x x_2 = ∑ x_1 ∈ range n, x x_1 * ∑ x_2 ∈ range n, x x_2 * (B (f x_2)) (g x_1) -/ sumring
lemma lcL (a) : Σ[i < n] x i * B (f i) a = B (lc n x f) a := foldL ..
lemma lcR (a) : Σ[i < n] x i * B a (f i) = B a (lc n x f) := foldR ..
lemma lc_int {w : Space → ℝ} (y) (h : ∀ j k, HasInt (fun r => w r * (f j r * g k r)) (E j k)) : HasInt (fun r => w r * (lc n x f r * lc n y g r)) (Σ[j < n] x j * Σ[k < n] y k * E j k) :=
  (HasInt.sum _ fun j _ => (HasInt.sum _ fun k _ => (h j k).mul _).mul _).cv (fun r => by simp only [lc, Ssum, SchwartzMap.smul_apply, smul_eq_mul]; sumring) rfl
end
lemma boys_d (x : ℝ) : HasDerivAt (Numerics.boys 0) (-Numerics.boys 1 x) x := …  -- left out, as it's proved elsewhere
lemma boys_r (x : ℝ) : Numerics.boys 0 x - 2*x*Numerics.boys 1 x = rexp (-x) := …  -- left out, as it's proved elsewhere
lemma r_int {p : ℝ} (hp : 0 < p) (A C : Space) : HasInt (fun x => ‖x-C‖ * gf p A x) (2*π/p*((‖A-C‖^2+1/p)*Numerics.boys 0 (p*‖A-C‖^2) - ‖A-C‖^2*Numerics.boys 1 (p*‖A-C‖^2))) := by
  obtain ⟨I, D⟩ := hasDerivAt_integral_of_dominated_loc_of_deriv_le (μ := volume) (x₀ := (0:ℝ)) (F := fun (e : ℝ) (x : Space) => 1/‖x-C‖ * (gf p A x * gf (-e) C x)) (F' := fun e x => ‖x-C‖ * gf p A x * rexp (e*‖x-C‖^2))
    (Iio_mem_nhds (show 0 < p/4 by positivity)) (.of_forall fun _ => Measurable.aestronglyMeasurable (by unfold gf; fun_prop)) (cg_int (by linarith) A C C).1 (Measurable.aestronglyMeasurable (by unfold gf; /-> ⊢ Measurable fun x => ‖x - C‖ * rexp (-p * ‖x - A‖ ^ 2) * rexp (0 * ‖x - C‖ ^ 2) -/ fun_prop))
    (bound := fun x => 4/p * (1/‖x-C‖ * (gf p A x * gf (-(p/4+p/4)) C x))) (ae_of_all _ fun x e (he : e < p/4) => by
      --> x : Space;  e : ℝ;  he : e < p / 4
      --> ⊢ ‖‖x - C‖ * gf p A x * rexp (e * ‖x - C‖ ^ 2)‖ ≤ 4 / p * (1 / ‖x - C‖ * (gf p A x * gf (-(p / 4 + p / 4)) C x))
      have g := gf_pos (a := p) (A := A) x
      --> g : 0 < gf p A x
      rw [norm_of_nonneg (by positivity), gf.eq_1 _ C, neg_neg, add_mul, exp_add]
      --> ⊢ … ≤ 4 / p * (1 / ‖x - C‖ * (gf p A x * (rexp (p / 4 * ‖x - C‖ ^ 2) * rexp (p / 4 * ‖x - C‖ ^ 2))))
      calc _ ≤ ‖x-C‖ * gf p A x * rexp (p/4*‖x-C‖^2) := by gcongr
        _ = 4/p * (1/‖x-C‖ * (gf p A x * ((p/4*‖x-C‖^2) * rexp (p/4*‖x-C‖^2)))) := by
          by_cases z : ‖x-C‖ = 0
          --> z : ‖x - C‖ = 0
          · simp [z]
          --> z : ¬‖x - C‖ = 0
          · field_simp
        _ ≤ _ := by
          have : p/4*‖x-C‖^2 ≤ rexp (p/4*‖x-C‖^2) := by linarith [add_one_le_exp (p/4*‖x-C‖^2)]
          gcongr)
    ((cg_int (by linarith) A C C).1.const_mul _) (ae_of_all _ fun x e _ => by
      --> x : Space;  e : ℝ;  x✝ : e ∈ Set.Iio (p / 4)
      --> ⊢ HasDerivAt (fun x_1 => 1 / ‖x - C‖ * (gf p A x * gf (-x_1) C x)) (‖x - C‖ * gf p A x * rexp (e * ‖x - C‖ ^ 2)) e
      simp only [gf.eq_1 _ C, neg_neg]
      --> ⊢ HasDerivAt (fun x_1 => 1 / ‖x - C‖ * (gf p A x * rexp (x_1 * ‖x - C‖ ^ 2))) … e
      refine (((((hasDerivAt_id' e).mul_const (‖x-C‖^2)).exp).const_mul (gf p A x)).const_mul (1/‖x-C‖)).congr_deriv ?_
      --> ⊢ 1 / ‖x - C‖ * (gf p A x * (rexp (e * ‖x - C‖ ^ 2) * (1 * ‖x - C‖ ^ 2))) = ‖x - C‖ * gf p A x * rexp (e * ‖x - C‖ ^ 2)
      by_cases z : ‖x-C‖ = 0
      --> z : ‖x - C‖ = 0
      · simp [z]
      --> z : ¬‖x - C‖ = 0
      · field_simp)
  --> I : Integrable (fun x => ‖x - C‖ * gf p A x * rexp (0 * ‖x - C‖ ^ 2)) volume
  --> D : HasDerivAt (fun n => ∫ (a : Space), 1 / ‖a - C‖ * (gf p A a * gf (-n) C a)) (∫ (a : Space), ‖a - C‖ * gf p A a * rexp (0 * ‖a - C‖ ^ 2)) 0
  simp only [zero_mul, exp_zero, mul_one] at I D
  --> I : Integrable (fun x => ‖x - C‖ * gf p A x) volume
  --> D : HasDerivAt … (∫ (a : Space), ‖a - C‖ * gf p A a) 0
  refine ⟨I, ?_⟩
  --> ⊢ ∫ (x : Space), (fun x => ‖x - C‖ * gf p A x) x = 2 * π / p * …
  have q : HasDerivAt (fun e : ℝ => (p-e)⁻¹) _ 0 := ((hasDerivAt_id' (0:ℝ)).const_sub p).inv (by simpa using hp.ne')
  --> q : HasDerivAt (fun e => (p - e)⁻¹) (- -1 / (p - 0) ^ 2) 0
  have E : HasDerivAt (fun e : ℝ => rexp (p*‖A-C‖^2*(e*(p-e)⁻¹)) * (2*π*(p-e)⁻¹ * Numerics.boys 0 (p^2*‖A-C‖^2*(p-e)⁻¹))) _ 0 :=
    ((((hasDerivAt_id' (0:ℝ)).fun_mul q).const_mul (p*‖A-C‖^2)).exp).fun_mul ((q.const_mul (2*π)).fun_mul ((boys_d _).comp 0 (q.const_mul (p^2*‖A-C‖^2))))
  refine (D.unique (E.congr_of_eventuallyEq ?_)).trans ?_
  --> ⊢ (fun n => ∫ (a : Space), 1 / ‖a - C‖ * (gf p A a * gf (-n) C a)) =ᶠ[nhds 0] fun e => rexp (p * ‖A - C‖ ^ 2 * (e * (p - e)⁻¹)) * (2 * π * (p - e)⁻¹ * boys 0 (p ^ 2 * ‖A - C‖ ^ 2 * (p - e)⁻¹))
  · filter_upwards [Iio_mem_nhds hp] with e (he : e < p)
    --> e : ℝ;  he : e < p  ⊢ ∫ (a : Space), 1 / ‖a - C‖ * (gf p A a * gf (-e) C a) = …
    have l : 0 < p + -e := by linarith
    have : (p + -e) * ‖mid p (-e) A C - C‖^2 = p^2*‖A-C‖^2*(p + -e)⁻¹ := by simp only [nsq, mid]; simp; field_simp; /-> ⊢ (p * A.ofLp 0 + -(e * C.ofLp 0) - (p + -e) * C.ofLp 0) ^ 2 + (p * A.ofLp 1 + -(e * C.ofLp 1) - (p + -e) * C.ofLp 1) ^ 2 + (p * A.ofLp 2 + -(e * C.ofLp 2) - (p + -e) * C.ofLp 2) ^ 2 = p ^ 2 * ((A.ofLp 0 - C.ofLp 0) ^ 2 + (A.ofLp 1 - C.ofLp 1) ^ 2 + (A.ofLp 2 - C.ofLp 2) ^ 2) -/ ring
    rw [(cg_int l A C C).2, cg, this, pre, ← sub_eq_add_neg]; congr 2; /-> ⊢ -(p * -e / (p - e) * ‖A - C‖ ^ 2) = p * ‖A - C‖ ^ 2 * (e * (p - e)⁻¹) -/ ring
  --> ⊢ rexp (p * ‖A - C‖ ^ 2 * (0 * (p - 0)⁻¹)) * (p * ‖A - C‖ ^ 2 * (1 * (p - 0)⁻¹ + 0 * (- -1 / (p - 0) ^ 2))) * (2 * π * (p - 0)⁻¹ * boys 0 (p ^ 2 * ‖A - C‖ ^ 2 * (p - 0)⁻¹)) + rexp (p * ‖A - C‖ ^ 2 * (0 * (p - 0)⁻¹)) * (2 * π * (- -1 / (p - 0) ^ 2) * boys 0 (p ^ 2 * ‖A - C‖ ^ 2 * (p - 0)⁻¹) + 2 * π * (p - 0)⁻¹ * (-boys 1 (p ^ 2 * ‖A - C‖ ^ 2 * (p - 0)⁻¹) * (p ^ 2 * ‖A - C‖ ^ 2 * (- -1 / (p - 0) ^ 2)))) = …
  · have : p^2*‖A-C‖^2*p⁻¹ = p*‖A-C‖^2 := by field_simp
    simp only [Function.comp_apply, sub_zero, zero_mul, mul_zero, exp_zero, this]; field_simp; /-> ⊢ p * ‖A - C‖ ^ 2 * (1 + p * 0) * boys 0 (p * ‖A - C‖ ^ 2) + (boys 0 (p * ‖A - C‖ ^ 2) + -(p * ‖A - C‖ ^ 2 * boys 1 (p * ‖A - C‖ ^ 2))) = boys 0 (p * ‖A - C‖ ^ 2) * (p * ‖A - C‖ ^ 2 + 1) - p * ‖A - C‖ ^ 2 * boys 1 (p * ‖A - C‖ ^ 2) -/ ring
def rw1 (a : ℕ) (x : Space) := ‖x-(nuc a).2‖
lemma by2_eq (x : ℝ) : by2 x (boys 0 x) = boys 1 x := by
  unfold by2; split_ifs with h; /-> h : x < 1234567e-9  ⊢ boys 1 x = boys 1 x -/ rfl
  --> h : ¬x < 1234567e-9  ⊢ (boys 0 x - rexp (-x)) / (2 * x) = boys 1 x
  have p : 0 < x := by linarith
  rw [← boys_r, div_eq_iff (by positivity)]; /-> ⊢ boys 0 x - (boys 0 x - 2 * x * boys 1 x) = boys 1 x * (2 * x) -/ ring
lemma rad_int {a} (ha : a < 7) (i j) (l : ee < pA i j) : HasInt (fun x => rw1 a x * (gs i x * gs j x)) (rad a i j) :=
  ((r_int (pAp i j) (pP i j) (nuc a).2).mul (pK i j)).cv (fun x => by rw [gs_mul, rw1]; ring) (by simp only [rad, ru0, by0_eq, by2_eq, pD_eq i j ha])
def fm (f j : ℕ) : S := lc nB (fit f j) gs
def bf (j : ℕ) : S := lc nB (bb j) gs
def zf (q : ℕ) : S := if q < MM then Σ[k < nA] Σ[p < MM] BB k p q • mulS (Af k) (phL p) else 0
def Df (a : ℕ) : S := if a < nL then phL a else gs (oE+(a-nL))
def ef (v : ℕ) : S := if v < mX+nL then lc nB (ed v) gs else gs (ei v)
lemma SD_eq (a b) : SD a b = ip (Df a) (Df b) := by unfold SD Df; /-> ⊢ (if a < nL then if b < nL then SSL a b else SCL a (oE + (b - nL)) else if b < nL then SCL b (oE + (a - nL)) else ovl (oE + (a - nL)) (oE + (b - nL))) = (ip (if a < nL then phL a else gs (oE + (a - nL)))) (if b < nL then phL b else gs (oE + (b - nL))) -/ split_ifs <;> simp only [SSL_eq, SCL_eq, ovl_eq, giL, ip_symm]
lemma fm_eq (f j) : lc nB (fit f j) gs = fm f j := rfl
lemma SX_eq (j i) : SX j i = ip (gs i) (fm 7 j) := by simp only [SX, Stb, ovl_eq, lcR, fm_eq]
def Hf : Form := Bw (admS vH)
def H2f : Form := Bw (admS (mulS vH vH))
lemma o3_int (i j k) : HasInt (fun x => gs i x * gs j x * gs k x) (o3 i j k) :=
  ((gg_int (add_pos (pAp i j) (gap k)) (pP i j) (gP k)).mul (pK i j * gn k)).cv (fun x => by rw [gs_mul, gs_ap]; ring) (by rw [nsq3]; /-> ⊢ pK i j * gn k * (pre (pA i j) (ga k) (sq3 ((pP i j).ofLp 0 - (gP k).ofLp 0) ((pP i j).ofLp 1 - (gP k).ofLp 1) ((pP i j).ofLp 2 - (gP k).ofLp 2)) * vol (pA i j + ga k)) = o3 i j k -/ rfl)
lemma o4_int (i j k l) : HasInt (fun x => gs i x * gs j x * (gs k x * gs l x)) (pK i j * pK k l * o2 (pA i j) (pA k l) (sq3 (pX i j - pX k l) (pY i j - pY k l) (pZ i j - pZ k l))) :=
  ((gg_int (add_pos (pAp i j) (pAp k l)) (pP i j) (pP k l)).mul (pK i j * pK k l)).cv (fun x => by rw [gs_mul, gs_mul]; ring) (by rw [nsq3]; /-> ⊢ pK i j * pK k l * (pre (pA i j) (pA k l) (sq3 ((pP i j).ofLp 0 - (pP k l).ofLp 0) ((pP i j).ofLp 1 - (pP k l).ofLp 1) ((pP i j).ofLp 2 - (pP k l).ofLp 2)) * vol (pA i j + pA k l)) = pK i j * pK k l * o2 (pA i j) (pA k l) (sq3 (pX i j - pX k l) (pY i j - pY k l) (pZ i j - pZ k l)) -/ rfl)
lemma XX_eq (j k) : XX j k = Hf (fm 7 j) (fm 7 k) + (mu-kap-eps/th*kap) * ip (fm 7 j) (fm 7 k) - eps/th * Tk (fm 7 j) (fm 7 k) - (1+1/eta) * Uf (fm 7 j) (fm 7 k) - 1/dlt * H2f (fm 7 j) (fm 7 k)
    + ip (fm 7 j) (zf k) + Σ[a < 7] nZ a/eta * (2 * ip (fm a j) (fm 7 k) - xR a j k) + 1/dlt * (2 * Hf (fm 8 j) (fm 7 k) - ip (fm 8 j) (fm 8 k)) + 1/(4*dlt) * (2 * ip (fm 9 j) (zf k) - ip (fm 9 j) (fm 9 k) - ip (zf j) (zf k)) := by
  have v1 (i j) : vh1 i j = Hf (gs i) (gs j) := ((HasInt.sum (range nR) fun k _ => (o3_int i j (oF+k)).mul (rho k * fa k)).cv (g := fun x => vH x * (gs i x * gs j x))
    (fun x => by simp only [vH, Af, Ssum, SchwartzMap.smul_apply, smul_eq_mul]; sumring) rfl).2.symm
  have v2 (i j) : vh2 i j = H2f (gs i) (gs j) := ((HasInt.sum (range nR) fun k _ => HasInt.sum (range nR) fun l _ => (o4_int i j (oF+k) (oF+l)).mul (rho k * fa k * rho l * fa l)).cv (g := fun x => mulS vH vH x * (gs i x * gs j x))
    (fun x => by simp only [mulS_ap, vH, Af, Ssum, SchwartzMap.smul_apply, smul_eq_mul]; sumring) (by simp only [vh2, fK, fA, fX, fY, fZ]; sumring)).2.symm
  have t1 (i j) : H1tb (max i j) (min i j) = Hf (gs i) (gs j) := by rw [H1tb, if_pos min_le_max, v1]; /-> ⊢ (Hf (gs (max i j))) (gs (min i j)) = (Hf (gs i)) (gs j) -/ exact mm_eq (f := fun i j => Hf (gs i) (gs j)) (fun _ _ => Bw_symm ..) i j
  have t2 (i j) : H2tb (max i j) (min i j) = H2f (gs i) (gs j) := by rw [H2tb, if_pos min_le_max, v2]; /-> ⊢ (H2f (gs (max i j))) (gs (min i j)) = (H2f (gs i)) (gs j) -/ exact mm_eq (f := fun i j => H2f (gs i) (gs j)) (fun _ _ => Bw_symm ..) i j
  have t3 (i j) : Atb (max i j) (min i j) = Uf (gs i) (gs j) := by rw [Atb, if_pos min_le_max, mm_eq (f := att) (fun i j => by simp only [att_eq, Cou, Bw_symm _ (gs i)]), att_eq, Uf_eq']
  have q (i j) : Qtb i j = (Hf + (mu-kap-eps/th*kap) • ip - (eps/th) • Tk - (1+1/eta) • Uf - (1/dlt) • H2f) (gs i) (gs j) := by rw [Qtb, t1, t2, t3, Stb, Ttb, ovl_eq, kin_eq]; /-> ⊢ (Hf (gs i)) (gs j) + (mu - kap - eps / th * kap) * (ip (gs i)) (gs j) - eps / th * (Tk (gs i)) (gs j) - (1 + 1 / eta) * (Uf (gs i)) (gs j) - 1 / dlt * (H2f (gs i)) (gs j) = … -/ rfl
  have z (q) (h : q < MM) (f) : Σ[k < nA] Σ[i < nL] ZC q k i * ip f (mulS (gs (oF+k)) (gs i)) = ip f (zf q) := by
    have this (k g) : mulS (Af k) g = fa k • mulS (gs (oF+k)) g := by ext; /-> x✝ : Space  ⊢ ((mulS (Af k)) g) x✝ = (fa k • (mulS (gs (oF + k))) g) x✝ -/ simp [Af, mul_assoc]
    simp only [zf, h, if_true, this, phL, giL, ZC]; lsimp; /-> ⊢ ∑ k ∈ range nA, ∑ i ∈ range nL, (fa k * ∑ p ∈ range MM, BB k p q * CL p i) * … = ∑ x ∈ range nA, ∑ x_1 ∈ range MM, BB x x_1 q * (fa x * ∑ x_2 ∈ range nL, CL x_1 x_2 * (ip f) ((mulS (gs (oF + x))) (gs x_2))) -/ sumring
  have z0 (k i l j) : ZZ0 k i l j = ip (mulS (gs (oF+k)) (gs i)) (mulS (gs (oF+l)) (gs j)) := by rw [← (ip_int _ _).2]; simp only [mulS_ap]; /-> ⊢ ZZ0 k i l j = ∫ (x : Space), (gs (oF + k)) x * (gs i) x * ((gs (oF + l)) x * (gs j) x) -/ exact (o4_int ..).2.symm
  have z1 (j k i) : ZG0 j k i = ip (gs j) (mulS (gs (oF+k)) (gs i)) := by rw [ip_symm, ← (ip_int _ _).2]; simp only [mulS_ap]; /-> ⊢ ZG0 j k i = ∫ (x : Space), (gs (oF + k)) x * (gs i) x * (gs j) x -/ exact (o3_int ..).2.symm
  have zg (q j) : ZG q j = ip (gs j) (zf q) := by
    unfold ZG; split_ifs with h
    --> h : q < MM  ⊢ ∑ k ∈ range nA, ∑ i ∈ range nL, ZC q k i * ZG0 j k i = (ip (gs j)) (zf q)
    · simp only [z1, z q h]
    --> h : ¬q < MM  ⊢ 0 = (ip (gs j)) (zf q)
    · simp [zf, h]
  have zz : ZZ j k = ip (zf j) (zf k) := by
    unfold ZZ; split_ifs with h
    --> h : j < MM ∧ k < MM
    --> ⊢ ∑ k_1 ∈ range nA, ∑ i ∈ range nL, ZC j k_1 i * ZZ1 k_1 i k = (ip (zf j)) (zf k)
    · simp only [ZZ1, z0, z k h.2, ip_symm _ (zf k), z j h.1]
    --> h : ¬(j < MM ∧ k < MM)  ⊢ 0 = (ip (zf j)) (zf k)
    · rcases not_and_or.1 h with h | h <;> simp [zf, h]
  simp only [XX, xQ, xZ, xS, xH, xF, QX, HX, SF, H1fl, t1, q, zg, zz, SX_eq, Stb, ovl_eq, lcL, lcR, fm_eq]; /-> ⊢ ((Hf + (mu - kap - eps / th * kap) • ip - (eps / th) • Tk - (1 + 1 / eta) • Uf - (1 / dlt) • H2f) (fm 7 j)) (fm 7 k) + (ip (fm 7 j)) (zf k) + ∑ x ∈ range 7, nZ x / eta * (2 * (ip (fm x j)) (fm 7 k) - xR x j k) + 1 / dlt * (2 * (Hf (fm 8 j)) (fm 7 k) - (ip (fm (8 + 0) j)) (fm (8 + 0) k)) + 1 / (4 * dlt) * (2 * (ip (fm 9 j)) (zf k) - (ip (fm (8 + 1) j)) (fm (8 + 1) k) - (ip (zf j)) (zf k)) = … -/ rfl
lemma resid (h : Facts) (x : ℕ → ℝ) (f : S) : qf mX x XX + 2 * ip (Σ[a < 7] nZ a • lc mX x (fm a) - lc mX x (fm 8) - (1/2:ℝ) • lc mX x (fm 9)) f * (-1) ≤
    Hf (lc mX x (fm 7)) (lc mX x (fm 7)) + (mu-kap-eps/th*kap) * ip (lc mX x (fm 7)) (lc mX x (fm 7)) - eps/th * Tk (lc mX x (fm 7)) (lc mX x (fm 7)) - Uf (lc mX x (fm 7)) (lc mX x (fm 7))
    + ip (lc mX x (fm 7)) (lc mX x zf) + ip f (lc mX x zf) + 2 * Hf (lc mX x (fm 7)) f - 2 * Uf (lc mX x (fm 7)) f + eta * Uf f f + 2*dlt * ip f f := by
  obtain ⟨et, dp, -⟩ := f_par h
  --> et : 0 < eta;  dp : 0 < dlt
  rw [show XX = _ from funext₂ XX_eq]; simp only [qf_add, qf_sub, qf_mul, qf_sum, qf_B]
  generalize lc mX x (fm 7) = c; generalize lc mX x (fm 8) = b; generalize lc mX x (fm 9) = y; generalize lc mX x zf = z
  --> c b y z : S  ⊢ (long)
  have A := ((((((Bw_int (admS (mulS vH vH)) c c).sub ((Bw_int (admS vH) b c).mul 2)).add (ip_int b b)).mul (1/dlt)).add (((Bw_int (admS vH) c f).sub (ip_int b f)).mul 2)).add ((ip_int f f).mul dlt)).nn fun r =>
    (show 0 ≤ (vH r*c r - b r + dlt*f r)^2/dlt by positivity).trans_eq (by rw [mulS_ap]; field_simp; /-> r : Space  ⊢ (vH r * c r - b r + dlt * f r) ^ 2 = vH r * c r * (vH r * c r - b r * 2) + b r ^ 2 + (vH r * c r - b r) * dlt * f r * 2 + dlt ^ 2 * f r ^ 2 -/ ring)
  --> A : 0 ≤ 1 / dlt * (((Bw ⋯) c) c - 2 * ((Bw ⋯) b) c + (ip b) b) + 2 * (((Bw ⋯) c) f - (ip b) f) + dlt * (ip f) f
  --> ⊢ (long)
  have B := ((((((ip_int z z).sub ((ip_int y z).mul 2)).add (ip_int y y)).mul (1/(4*dlt))).add ((ip_int f z).sub (ip_int y f))).add ((ip_int f f).mul dlt)).nn fun r =>
    (show 0 ≤ (z r - y r + 2*dlt*f r)^2/(4*dlt) by positivity).trans_eq (by field_simp; /-> r : Space  ⊢ (z r - y r + 2 * dlt * f r) ^ 2 = z r * (z r - y r * 2) + y r ^ 2 + (z r - y r) * dlt * f r * 4 + dlt ^ 2 * f r ^ 2 * 4 -/ ring)
  --> B : 0 ≤ 1 / (4 * dlt) * ((ip z) z - 2 * (ip y) z + (ip y) y) + ((ip f) z - (ip y) f) + dlt * (ip f) f
  --> ⊢ (long)
  have C : Σ[a < 7] nZ a/eta * (2 * ip (lc mX x (fm a)) c - qf mX x (xR a)) - 2 * Σ[a < 7] nZ a * ip (lc mX x (fm a)) f ≤ 1/eta * Uf c c - 2 * Uf c f + eta * Uf f f := by
    simp only [Uf_eq, mul_sum, ← sum_sub_distrib, ← sum_add_distrib]; refine rl fun a ha => ?_
    --> a : ℕ;  ha : a < 7
    --> ⊢ … - 2 * (nZ a * (ip (lc mX x (fm a))) f) ≤ 1 / eta * (nZ a * ((Cou (nuc a).2) c) c) - 2 * (nZ a * ((Cou (nuc a).2) c) f) + eta * (nZ a * ((Cou (nuc a).2) f) f)
    have R0 (j k) : HasInt (fun r => rw1 a r * (fm a j r * fm a k r)) (xR a j k) := by
      refine (HasInt.sum (range nB) fun i hi => (HasInt.sum (range nB) fun l hl => HasInt.mul (fit a k l) (f := fun r => rw1 a r * (gs i r * gs l r)) (u := Rfl a i l) ?_).mul (fit a j i)).cv (fun r => by simp only [fm, lc, Ssum, SchwartzMap.smul_apply, smul_eq_mul]; sumring) rfl
      --> i : ℕ;  hi : i ∈ range nB;  l : ℕ;  hl : l ∈ range nB
      --> ⊢ HasInt (fun r => rw1 a r * ((gs i) r * (gs l) r)) (Rfl a i l)
      rw [Rfl, Rtb, if_pos min_le_max]
      --> ⊢ HasInt (fun r => rw1 a r * ((gs i) r * (gs l) r)) (rad a (max i l) (min i l))
      exact (rad_int ha _ _ (lt_add_of_lt_of_pos (f_ee h _ (max_lt (mem_range.1 hi) (mem_range.1 hl))) (gap _))).cv (fun r => congrArg _ (mm_eq (f := fun i j => gs i r * gs j r) (fun _ _ => mul_comm _ _) i l)) rfl
    have R := (lc_int mX x _ _ _ x R0).cv (v := qf mX x (xR a)) (fun _ => rfl) (by unfold qf; /-> ⊢ ∑ j ∈ range mX, x j * ∑ k ∈ range mX, x k * xR a j k = ∑ j ∈ range mX, ∑ k ∈ range mX, x j * xR a j k * x k -/ sumring)
    --> R : HasInt (fun x_1 => rw1 a x_1 * ((lc mX x (fm a)) x_1 * (lc mX x (fm a)) x_1)) (qf mX x (xR a))
    generalize lc mX x (fm a) = b at *
    --> A : 0 ≤ 1 / dlt * (((Bw ⋯) c) c - 2 * ((Bw ⋯) b✝) c + (ip b✝) b✝) + 2 * (((Bw ⋯) c) f - (ip b✝) f) + dlt * (ip f) f
    --> R : HasInt (fun x => rw1 a x * (b x * b x)) (qf mX x (xR a))
    --> ⊢ nZ a / eta * (2 * (ip b) c - qf mX x (xR a)) - 2 * (nZ a * (ip b) f) ≤ …
    have I := Bw_int (admC (nuc a).2)
    --> I : ∀ (f g : S), HasInt (fun x => 1 / ‖x - (nuc a).2‖ * (f x * g x)) (((Bw ⋯) f) g)
    have := ((((((I c c).sub ((ip_int b c).mul 2)).add R).mul (1/eta)).add (((ip_int b f).sub (I c f)).mul 2)).add ((I f f).mul eta))
    --> this : HasInt (fun x => 1 / eta * (1 / ‖x - (nuc a).2‖ * (c x * c x) - 2 * (b x * c x) + rw1 a x * (b x * b x)) + 2 * (b x * f x - 1 / ‖x - (nuc a).2‖ * (c x * f x)) + eta * (1 / ‖x - (nuc a).2‖ * (f x * f x))) (1 / eta * (((Bw ⋯) c) c - 2 * (ip b) c + qf mX x (xR a)) + 2 * ((ip b) f - ((Bw ⋯) c) f) + eta * ((Bw ⋯) f) f)
    have := this.2 ▸ integral_nonneg_of_ae ((Measure.ae_ne volume (nuc a).2).mono fun r hr => by
      --> r : Space;  hr : r ≠ (nuc a).2
      --> ⊢ 0 r ≤ 1 / eta * (1 / ‖r - (nuc a).2‖ * (c r * c r) - 2 * (b r * c r) + rw1 a r * (b r * b r)) + 2 * (b r * f r - 1 / ‖r - (nuc a).2‖ * (c r * f r)) + eta * (1 / ‖r - (nuc a).2‖ * (f r * f r))
      have p : 0 < ‖r-(nuc a).2‖ := norm_pos_iff.2 (sub_ne_zero.2 hr)
      have ep : 0 < ee := by norm_num [ee]
      have : ‖r-(nuc a).2‖ ≤ rw1 a r := le_rfl
      have q := mul_self_nonneg (b r)
      --> q : 0 ≤ b r * b r
      change (0:ℝ) ≤ _; beta_reduce; grw [← this]
      --> ⊢ 0 ≤ 1 / eta * (… + ‖r - (nuc a).2‖ * (b r * b r)) + … + …
      exact (show 0 ≤ (c r - ‖r-(nuc a).2‖*b r - eta*f r)^2/(eta*‖r-(nuc a).2‖) by positivity).trans_eq (by field_simp; /-> ⊢ (c r - ‖r - (nuc a).2‖ * b r - eta * f r) ^ 2 = c r * (c r - ‖r - (nuc a).2‖ * b r * 2) + ‖r - (nuc a).2‖ ^ 2 * b r ^ 2 + eta * f r * 2 * (‖r - (nuc a).2‖ * b r - c r) + eta ^ 2 * f r ^ 2 -/ ring))
    --> this : 0 ≤ … + eta * ((Bw ⋯) f) f
    unfold Cou; /-> ⊢ … ≤ 1 / eta * (nZ a * ((Bw ⋯) c) c) - 2 * (nZ a * ((Bw ⋯) c) f) + eta * (nZ a * ((Bw ⋯) f) f) -/ linear_combination mul_nonneg (nZp a).le this
  simp only [map_sub, LinearMap.sub_apply]; lsimp; unfold Hf H2f
  linear_combination A + B + C
lemma pad (h : Facts) (p) : lc nB (Cp p) gs = phL p := by simp only [lc, Cp, ite_smul, zero_smul]; /-> ⊢ (∑ i ∈ range nB, if i < nL then CL p i • gs i else 0) = phL p -/ exact sum_lt (f_dim h).2.2.2.1 _
lemma sum_nv {R : Type*} [AddCommMonoid R] (f : ℕ → R) : Σ[v < nv] f v = Σ[v < mX] f v + Σ[v < nD] f (mX+v) + Σ[v < nG] f (mX+nD+v) := by rw [nv, sum_range_add, sum_range_add]
lemma ef2 (h : Facts) {a} (ha : a < nD) : ef (mX+a) = Df a := by
  unfold ef Df; simp only [add_lt_add_iff_left]; split_ifs
  --> h✝ : a < nL  ⊢ lc nB (ed (mX + a)) gs = phL a
  · rw [← pad h]; congr 1; ext i; /-> i : ℕ  ⊢ ed (mX + a) i = Cp a i -/ simp [ed]
  --> h✝ : ¬a < nL  ⊢ gs (ei (mX + a)) = gs (oE + (a - nL))
  · simp [ei, ha]
lemma blk_eq (h : Facts) (y) : qf nv y blk = qf mX y XX - qf MM y hd + (2 * Σ[a < nD] y (mX+a) * Σ[p < MM] pp a p * y p - 2 * ip (lc nD (fun a => y (mX+a)) Df) (lc mX y (fm 7)) + (1-dN) * qf nD (fun a => y (mX+a)) NN) + Σ[k < nG] y (mX+nD+k)^2/ccg k := by
  have l := (f_dim h).2.1
  --> l : MM ≤ mX
  have n1 (a) : ¬ mX+a < mX := by omega
  have n2 (a) : ¬ mX+nD+a < mX := by omega
  have n3 (a) : ¬ mX+nD+a < mX+nD := by omega
  rw [qf, sum_nv]; congr 1; congr 1
  --> ⊢ ∑ v ∈ range mX, ∑ k ∈ range nv, y v * blk v k * y k = qf mX y XX - qf MM y hd
  · trans qf mX y fun v w => XX v w - if v < MM ∧ w < MM then hd v w else 0
    --> ⊢ … = qf mX y fun v w => XX v w - if v < MM ∧ w < MM then hd v w else 0
    · refine rc fun v hv => ?_
      --> v : ℕ;  hv : v < mX
      --> ⊢ ∑ k ∈ range nv, y v * blk v k * y k = ∑ k ∈ range mX, y v * (fun v w => …) v k * y k
      simp only [sum_nv, blk, hv, n1, n2, if_true, if_false, mul_zero, zero_mul, sum_const_zero, add_zero]
      --> ⊢ ∑ v_1 ∈ range mX, (y v * if v_1 < mX then XX v v_1 - if v < MM ∧ v_1 < MM then hd v v_1 else 0 else 0) * y v_1 = ∑ x ∈ range mX, y v * (XX v x - if v < MM ∧ x < MM then hd v x else 0) * y x
      exact rc fun w hw => by rw [if_pos hw]
    --> ⊢ (qf mX y fun v w => XX v w - if v < MM ∧ w < MM then hd v w else 0) = qf mX y XX - qf MM y hd
    · rw [qf_sub]; congr 1; /-> ⊢ (qf mX y fun v w => if v < MM ∧ w < MM then hd v w else 0) = qf MM y hd -/ simp only [qf, ite_and, mul_ite, ite_mul, mul_zero, zero_mul, sum_ite_irrel, sum_const_zero, sum_lt l]
  --> ⊢ ∑ v ∈ range nD, ∑ k ∈ range nv, y (mX + v) * blk (mX + v) k * y k = … + …
  · trans Σ[a < nD] (Σ[w < mX] ((if w < MM then y (mX+a) * (2 * pp a w) * y w else 0) - y (mX+a) * (2 * ip (Df a) (fm 7 w)) * y w) + Σ[w < nD] y (mX+a) * ((1-dN) * NN a w) * y (mX+w))
    --> ⊢ … = ∑ a ∈ range nD, (∑ w ∈ range mX, ((if w < MM then y (mX + a) * (2 * pp a w) * y w else 0) - y (mX + a) * (2 * (ip (Df a)) (fm 7 w)) * y w) + ∑ w ∈ range nD, y (mX + a) * ((1 - dN) * NN a w) * y (mX + w))
    · refine rc fun a ha => ?_
      --> a : ℕ;  ha : a < nD  ⊢ ∑ k ∈ range nv, y (mX + a) * blk (mX + a) k * y k = … + …
      simp only [sum_nv, blk, add_lt_add_iff_left, ha, n1, n2, n3, if_true, if_false, mul_zero, zero_mul, sum_const_zero, add_zero, Nat.add_sub_cancel_left]
      --> ⊢ ∑ v ∈ range mX, (y (mX + a) * if v < mX then (2 * if v < MM then pp a v else 0) - 2 * SEX (mX + a) v else if v < mX + nD then (1 - dN) * NN a (v - mX) else 0) * y v + ∑ x ∈ range nD, (y (mX + a) * if x < nD then (1 - dN) * NN a x else 0) * y (mX + x) = …
      congr 1 <;> refine rc fun w hw => ?_ <;> rw [if_pos hw]
      --> w : ℕ;  hw : w < mX
      --> ⊢ y (mX + a) * ((2 * if w < MM then pp a w else 0) - 2 * SEX (mX + a) w) * y w = … - …
      rw [← ef2 h ha, SEX, ef]; simp only [SX_eq, lcL]; /-> ⊢ y (mX + a) * ((2 * if w < MM then pp a w else 0) - 2 * if mX + a < mX + nL then (ip (lc nB (ed (mX + a)) gs)) (fm 7 w) else (ip (gs (ei (mX + a)))) (fm 7 w)) * y w = … - y (mX + a) * (2 * (ip (if mX + a < mX + nL then lc nB (ed (mX + a)) gs else gs (ei (mX + a)))) (fm 7 w)) * y w -/ split_ifs <;> ring
    --> ⊢ ∑ a ∈ range nD, (∑ w ∈ range mX, ((if w < MM then y (mX + a) * (2 * pp a w) * y w else 0) - y (mX + a) * (2 * (ip (Df a)) (fm 7 w)) * y w) + ∑ w ∈ range nD, y (mX + a) * ((1 - dN) * NN a w) * y (mX + w)) = …
    · simp only [sum_add_distrib, sum_sub_distrib, sum_lt l, lc, qf]; lsimp; congr 1; congr 1; /-> ⊢ ∑ x ∈ range nD, ∑ i ∈ range MM, y (mX + x) * (2 * pp x i) * y i = … -/ all_goals sumring
  --> ⊢ ∑ v ∈ range nG, ∑ k ∈ range nv, y (mX + nD + v) * blk (mX + nD + v) k * y k = …
  · refine rc fun k hk => ?_
    --> k : ℕ;  hk : k < nG
    --> ⊢ ∑ k_1 ∈ range nv, y (mX + nD + k) * blk (mX + nD + k) k_1 * y k_1 = y (mX + nD + k) ^ 2 / ccg k
    simp [blk, n2, nv, hk]; /-> ⊢ y (mX + nD + k) * (ccg k)⁻¹ * y (mX + nD + k) = y (mX + nD + k) ^ 2 / ccg k -/ ring
theorem one_body (h : Facts) (f : S) (s : ℕ → ℝ) : qf MM (fun p => ip (phL p) f) hd + 2 * Σ[a < nD] s a * ip (Df a - lc MM (pp a) phL) f ≤
    h1 f f + Hf f f + mu * ip f f + Σ[q < MM] ip (zf q) f * ip (phL q) f + (1-dN) * qf nD s NN := by
  obtain ⟨Γ, gs', gd', gg⟩ := dual nJ yc yt (f_Y2 h).1 (fun _ => abs_nonneg _) (yuk_ok h)
  --> Γ : Form;  gs' : ∀ (f g : S), (Γ f) g = (Γ g) f
  --> gd' : ∀ (f g : S), 2 * (ip f) g ≤ (Γ f) f + (Tk g) g + kap * (ip g) g
  --> gg : ∀ (a b : ℝ) (A B : Space), 0 < a → 0 < b → (Γ (G a A)) (G b B) = vol a * vol b * ∑ j ∈ range nJ, yc j * hk (1 / a + 1 / b + yt j) (‖A - B‖ ^ 2)
  have g0 (i j) : Gs i j = Γ (gs i) (gs j) := by
    rw [← mm_eq (f := fun i j => Γ (gs i) (gs j)) fun _ _ => gs' _ _, Gs, Gtb, if_pos min_le_max]; unfold gs; lsimp
    --> ⊢ gam0 (max i j) (min i j) = gn (min i j) * (gn (max i j) * (Γ (G (ga (max i j)) (gP (max i j)))) (G (ga (min i j)) (gP (min i j))))
    rw [gg _ _ _ _ (gap _) (gap _), ← gd_eq]; simp only [gam0, Gf, hk1, hk, p32, vol]; ring
  have E (B : Form) (v a) : (if v < mX+nL then B (lc nB (ed v) gs) a else B (gs (ei v)) a) = B (ef v) a := by unfold ef; /-> ⊢ … = (B (if v < mX + nL then lc nB (ed v) gs else gs (ei v))) a -/ split_ifs <;> rfl
  have g1 (v i) : Numerics.GE v i = Γ (gs i) (ef v) := by simp only [Numerics.GE, GE0, Gfl, g0, lcR, ef]; /-> ⊢ (if v < mX + nL then (Γ (gs i)) (lc nB (ed v) gs) else (Γ (gs i)) (gs (ei v))) = (Γ (gs i)) (if v < mX + nL then lc nB (ed v) gs else gs (ei v)) -/ split_ifs <;> rfl
  have g2 (v w) : GEs (max v w) (min v w) = Γ (ef v) (ef w) := by
    rw [GEs, if_pos min_le_max]; simp only [GEE, g1, lcL, E]; /-> ⊢ (Γ (ef (max v w))) (ef (min v w)) = (Γ (ef v)) (ef w) -/ exact mm_eq (f := fun i j => Γ (ef i) (ef j)) (fun _ _ => gs' _ _) v w
  have g3 (j i) : GB j i = Γ (gs i) (bf j) := by simp only [GB, Gfl, g0, lcR, bf]
  obtain ⟨-, l, -⟩ := f_dim h
  --> l : MM ≤ mX
  have tp : 0 < th := sub_pos.2 (f_par h).2.2.2.1
  obtain ⟨c, hc⟩ : ∃ c, lc mX (fun j => ip (bf j) f) (fm 7) = c := ⟨_, rfl⟩
  obtain ⟨y, y1, y2, y3⟩ : ∃ y : ℕ → ℝ, (∀ j < mX, y j = ip (bf j) f) ∧ (∀ a < nD, y (mX+a) = s a) ∧ ∀ k, y (mX+nD+k) = ccg k * ip (gs (oG+k)) (f-c) :=
    ⟨fun v => if v < mX then ip (bf v) f else if v < mX+nD then s (v-mX) else ccg (v-(mX+nD)) * ip (gs (oG+(v-(mX+nD)))) (f-c), fun j hj => if_pos hj, fun a ha => by simp [ha], fun k => by simp [show ¬ mX+nD+k < mX by omega]⟩
  replace hc : lc mX y (fm 7) = c := hc ▸ rc fun j hj => by rw [y1 j hj]
  have y0 (p) (hp : p < MM) : y p = ip (phL p) f := by rw [y1 p (by omega), ← pad h, bf]; congr 3; ext i; /-> i : ℕ  ⊢ bb p i = Cp p i -/ exact if_pos hp
  obtain ⟨e, he⟩ : ∃ e, lc nv y ef = e := ⟨_, rfl⟩
  obtain ⟨b, hb⟩ : ∃ b, lc mX (fun j => Σ[v < nv] y v * Ld v j) bf = b := ⟨_, rfl⟩
  have P : 0 ≤ qf nv y blk + 2/th * ip e c - 1/th * Γ e e + (2 * ip b f + (2/th-2) * ip b c - 2/th * Γ b e - 1/th * Γ b b) := by
    have mn : mX ≤ nv := by unfold nv; /-> ⊢ mX ≤ mX + nD + nG -/ omega
    refine (f_big h y).trans_eq ?_
    --> ⊢ ∑ i ∈ range nv, ∑ j ∈ range nv, y i * (fun v w => big v w) i j * y j = …
    change qf nv y (fun v w => big v w) = _
    --> ⊢ (qf nv y fun v w => big v w) = …
    simp only [big, qf_add, qf_sub, g2]; congr 1; congr 1; congr 1
    --> ⊢ (qf nv y fun j k => if k < mX then 2 / th * SEX j k else 0) = 2 / th * (ip e) c
    · simp only [qf, SEX, SX_eq, lcL, E]; simp only [mul_ite, ite_mul, mul_zero, zero_mul, sum_lt mn, ← he, ← hc, lc]; lsimp; /-> ⊢ ∑ x ∈ range nv, ∑ i ∈ range mX, y x * (2 / th * (ip (ef x)) (fm 7 i)) * y i = 2 / th * ∑ x ∈ range mX, y x * ∑ x_1 ∈ range nv, y x_1 * (ip (ef x_1)) (fm 7 x) -/ sumring
    --> ⊢ (qf nv y fun j k => (Γ (ef j)) (ef k) / th) = 1 / th * (Γ e) e
    · rw [← he, ← qf_B]; unfold qf; /-> ⊢ ∑ j ∈ range nv, ∑ k ∈ range nv, y j * (fun j k => (Γ (ef j)) (ef k) / th) j k * y k = 1 / th * ∑ j ∈ range nv, ∑ k ∈ range nv, y j * (fun j k => (Γ (ef j)) (ef k)) j k * y k -/ sumring
    --> ⊢ (qf nv y fun j k => ∑ j_1 ∈ range mX, Ld j j_1 * LW k j_1) = … - 1 / th * (Γ b) b
    have this (j) (hj : j < mX) : Σ[w < nv] y w * LW w j = 2 * ip (bf j) f + (2/th-2) * ip (bf j) c - 2/th * Γ (bf j) e - 1/th * Γ (bf j) b := by
      simp only [LW, GEB, GBB, SBX, g3, SX_eq, lcL, E]; simp only [show ∀ j, lc nB (bb j) gs = bf j from fun _ => rfl, gs' (ef _)]
      --> ⊢ ∑ x ∈ range nv, y x * ((if x < mX then 2 * de j x + (2 / th - 2) * (ip (bf j)) (fm 7 x) else 0) - (2 * (Γ (bf j)) (ef x) + ∑ x_1 ∈ range mX, Ld x x_1 * (Γ (bf j)) (bf x_1)) / th) = …
      simp only [mul_sub (y _), add_div, mul_ite, mul_zero, mul_add, sum_sub_distrib, sum_lt mn, sum_add_distrib, ← sub_sub]
      --> ⊢ ∑ x ∈ range mX, y x * (2 * de j x) + ∑ x ∈ range mX, y x * ((2 / th - 2) * (ip (bf j)) (fm 7 x)) - ∑ x ∈ range nv, y x * (2 * (Γ (bf j)) (ef x) / th) - ∑ x ∈ range nv, y x * ((∑ x_1 ∈ range mX, Ld x x_1 * (Γ (bf j)) (bf x_1)) / th) = …
      rw [← y1 j hj, ← he, ← hc, ← hb]; unfold lc; lsimp; congr 1; congr 1; congr 1
      --> ⊢ ∑ x ∈ range mX, y x * (2 * de j x) = 2 * y j
      · simp [de, hj, mul_comm]
      --> ⊢ … = (2 / th - 2) * ∑ x ∈ range mX, y x * (ip (bf j)) (fm 7 x)
      all_goals sumring
    trans Σ[j < mX] (Σ[v < nv] y v * Ld v j) * Σ[w < nv] y w * LW w j
    --> ⊢ … = ∑ j ∈ range mX, (∑ v ∈ range nv, y v * Ld v j) * ∑ w ∈ range nv, y w * LW w j
    · unfold qf; /-> ⊢ ∑ j ∈ range nv, ∑ k ∈ range nv, y j * (fun j k => …) j k * y k = … -/ sumring
    --> ⊢ ∑ j ∈ range mX, (∑ v ∈ range nv, y v * Ld v j) * ∑ w ∈ range nv, y w * LW w j = …
    rw [rc fun j hj => by rw [this j hj]]
    --> ⊢ ∑ i ∈ range mX, (∑ v ∈ range nv, y v * Ld v i) * (2 * (ip (bf i)) f + (2 / th - 2) * (ip (bf i)) c - 2 / th * (Γ (bf i)) e - 1 / th * (Γ (bf i)) b) = …
    simp only [mul_sub (Finset.sum _ _), mul_add, mul_left_comm (Finset.sum _ _), sum_add_distrib, sum_sub_distrib, ← mul_sum, lcL, hb]
  have ee : e = Σ[a < 7] nZ a • lc mX y (fm a) - lc mX y (fm 8) - (1/2:ℝ) • lc mX y (fm 9) - (mu-kap) • c + lc nD s Df + Σ[k < nG] y (mX+nD+k) • gs (oG+k) := by
    rw [← he, lc, sum_nv]; congr 1; congr 1
    --> ⊢ ∑ v ∈ range mX, y v • ef v = …
    · have this (v) (hv : v < mX) : ef v = Σ[a < 7] nZ a • fm a v - fm 8 v - (1/2:ℝ) • fm 9 v - (mu-kap) • fm 7 v := by
        rw [ef, if_pos (by omega), sub_right_comm]; simp only [fm, lc, ed, hv, if_true, rr, sub_smul _ _ (gs _), sum_sub_distrib, sum_smul, smul_sum, mul_smul]; /-> ⊢ ∑ x ∈ range nB, ∑ x_1 ∈ range 7, nZ x_1 • fit x_1 v x • gs x - ∑ x ∈ range nB, fit 8 v x • gs x - ∑ x ∈ range nB, (mu - kap) • fit 7 v x • gs x - ∑ x ∈ range nB, (1 / 2) • fit 9 v x • gs x = ∑ a ∈ range 7, ∑ x ∈ range nB, nZ a • fit a v x • gs x - ∑ i ∈ range nB, fit 8 v i • gs i - ∑ x ∈ range nB, (mu - kap) • fit 7 v x • gs x - ∑ x ∈ range nB, (1 / 2) • fit 9 v x • gs x -/ rw [sum_comm]
      rw [rc fun v hv => by rw [this v hv], ← hc]; simp only [lc, smul_sub, sum_sub_distrib, smul_sum, smul_comm (y _)]; /-> ⊢ ∑ x ∈ range mX, ∑ x_1 ∈ range 7, nZ x_1 • y x • fm x_1 x - ∑ x ∈ range mX, y x • fm 8 x - ∑ x ∈ range mX, (1 / 2) • y x • fm 9 x - ∑ x ∈ range mX, (mu - kap) • y x • fm 7 x = ∑ a ∈ range 7, ∑ x ∈ range mX, nZ a • y x • fm a x - ∑ i ∈ range mX, y i • fm 8 i - ∑ x ∈ range mX, (1 / 2) • y x • fm 9 x - ∑ x ∈ range mX, (mu - kap) • y x • fm 7 x -/ rw [sum_comm]
    --> ⊢ ∑ v ∈ range nD, y (mX + v) • ef (mX + v) = lc nD s Df
    · exact rc fun a ha => by rw [y2 a ha, ef2 h ha]
    --> ⊢ ∑ v ∈ range nG, y (mX + nD + v) • ef (mX + nD + v) = ∑ k ∈ range nG, y (mX + nD + k) • gs (oG + k)
    · exact rc fun k _ => by rw [ef, if_neg (by unfold nD; omega)]; /-> k : ℕ;  x✝ : k < nG  ⊢ y (mX + nD + k) • gs (ei (mX + nD + k)) = y (mX + nD + k) • gs (oG + k) -/ simp [ei]
  have R := resid h y (f-c)
  have C := crude h (f-c)
  --> C : (1 + eta) * (Uf (f - c)) (f - c) ≤ ((Bw ⋯) (f - c)) (f - c) + nu0 * (ip (f - c)) (f - c) + eps * (Tk (f - c)) (f - c) + ∑ k ∈ range nG, ccg k * (ip (gs (oG + k))) (f - c) ^ 2
  have D := gd' (e+b) (th • (f-c) + c)
  --> D : 2 * (ip (e + b)) (th • (f - c) + c) ≤ (Γ (e + b)) (e + b) + (Tk (th • (f - c) + c)) (th • (f - c) + c) + kap * (ip (th • (f - c) + c)) (th • (f - c) + c)
  rw [blk_eq h, hc] at P; rw [hc] at R
  --> P : 0 ≤ qf mX y XX - qf MM y hd + (2 * ∑ a ∈ range nD, y (mX + a) * ∑ p ∈ range MM, pp a p * y p - 2 * (ip (lc nD (fun a => y (mX + a)) Df)) c + (1 - dN) * qf nD (fun a => y (mX + a)) NN) + ∑ k ∈ range nG, y (mX + nD + k) ^ 2 / ccg k + 2 / th * (ip e) c - 1 / th * (Γ e) e + …
  --> R : qf mX y XX + 2 * (ip (∑ a ∈ range 7, nZ a • lc mX y (fm a) - lc mX y (fm 8) - (1 / 2) • lc mX y (fm 9))) (f - c) * -1 ≤ (Hf c) c + (mu - kap - eps / th * kap) * (ip c) c - eps / th * (Tk c) c - (Uf c) c + (ip c) (lc mX y zf) + (ip (f - c)) (lc mX y zf) + 2 * (Hf c) (f - c) - 2 * (Uf c) (f - c) + eta * (Uf (f - c)) (f - c) + 2 * dlt * (ip (f - c)) (f - c)
  generalize Σ[a < 7] nZ a • lc mX y (fm a) - lc mX y (fm 8) - (1/2:ℝ) • lc mX y (fm 9) = r at *
  --> r : S;  ee : e = r - (mu - kap) • c + lc nD s Df + ∑ k ∈ range nG, y (mX + nD + k) • gs (oG + k)
  --> R : qf mX y XX + 2 * (ip r) (f - c) * -1 ≤ …
  have e1 : ip e (f-c) = ip r (f-c) - (mu-kap) * ip c (f-c) + ip (lc nD s Df) (f-c) + Σ[k < nG] ccg k * ip (gs (oG+k)) (f-c)^2 := by
    rw [ee]; simp only [map_add, map_sub ip, LinearMap.add_apply, LinearMap.sub_apply, y3]; lsimp; /-> ⊢ … + ∑ x ∈ range nG, ccg x * (ip (gs (oG + x))) (f - c) * (ip (gs (oG + x))) (f - c) = (ip r) (f - c) - (mu - kap) * (ip c) (f - c) + (ip (lc nD s Df)) (f - c) + … -/ simp only [pow_two, mul_assoc]
  have e2 : Σ[k < nG] y (mX+nD+k)^2/ccg k = Σ[k < nG] ccg k * ip (gs (oG+k)) (f-c)^2 := rc fun k hk => by have := f_cc h k hk; rw [y3]; /-> k : ℕ;  hk : k < nG;  this : 0 < ccg k  ⊢ (ccg k * (ip (gs (oG + k))) (f - c)) ^ 2 / ccg k = ccg k * (ip (gs (oG + k))) (f - c) ^ 2 -/ field_simp
  have e3 : qf MM y hd = qf MM (fun p => ip (phL p) f) hd := rc fun p hp => rc fun q hq => by rw [y0 p hp, y0 q hq]
  have e4 : qf nD (fun a => y (mX+a)) NN = qf nD s NN := rc fun p hp => rc fun q hq => by simp only [y2 p hp, y2 q hq]
  have e5 : lc nD (fun a => y (mX+a)) Df = lc nD s Df := rc fun p hp => by simp only [y2 p hp]
  have e6 : Σ[a < nD] s a * ip (Df a - lc MM (pp a) phL) f = ip (lc nD s Df) f - Σ[a < nD] y (mX+a) * Σ[p < MM] pp a p * y p := by
    simp only [map_sub, LinearMap.sub_apply, ← lcL, mul_sub, sum_sub_distrib]; congr 1
    --> ⊢ ∑ x ∈ range nD, s x * ∑ i ∈ range MM, pp x i * (ip (phL i)) f = …
    exact rc fun a ha => by rw [y2 a ha]; congr 1; /-> a : ℕ;  ha : a < nD  ⊢ ∑ i ∈ range MM, pp a i * (ip (phL i)) f = ∑ p ∈ range MM, pp a p * y p -/ exact rc fun p hp => by rw [y0 p hp]
  have e7 : Σ[q < MM] ip (zf q) f * ip (phL q) f = ip f (lc mX y zf) := by
    rw [← lcR, ← sum_lt l]; refine rc fun q _ => ?_
    --> q : ℕ;  x✝ : q < mX  ⊢ (if q < MM then (ip (zf q)) f * (ip (phL q)) f else 0) = y q * (ip f) (zf q)
    split_ifs with k
    --> k : q < MM  ⊢ (ip (zf q)) f * (ip (phL q)) f = y q * (ip f) (zf q)
    · rw [y0 q k, ip_symm f, mul_comm]
    --> k : ¬q < MM  ⊢ 0 = y q * (ip f) (zf q)
    · simp [zf, k]
  rw [e2, e3, e4, e5] at P; rw [e6, e7, h1_eq, Uf_eq']
  --> P : 0 ≤ qf mX y XX - qf MM (fun p => (ip (phL p)) f) hd + (… - 2 * (ip (lc nD s Df)) c + (1 - dN) * qf nD s NN) + ∑ k ∈ range nG, ccg k * (ip (gs (oG + k))) (f - c) ^ 2 + 2 / th * (ip e) c - 1 / th * (Γ e) e + …
  --> ⊢ qf MM (fun p => (ip (phL p)) f) hd + 2 * ((ip (lc nD s Df)) f - ∑ a ∈ range nD, y (mX + a) * ∑ p ∈ range MM, pp a p * y p) ≤ (Tk f) f - (Uf f) f + (Hf f) f + mu * (ip f) f + (ip f) (lc mX y zf) + (1 - dN) * qf nD s NN
  have us : Uf f c = Uf c f := by simp only [Uf_eq, Cou, Bw_symm _ f]
  have ep : eps = 1-th := by unfold th; /-> ⊢ eps = 1 - (1 - eps) -/ ring
  generalize Σ[k < nG] ccg k * ip (gs (oG+k)) (f-c)^2 = F at *
  --> F : ℝ;  P : 0 ≤ … + F + 2 / th * (ip e) c - 1 / th * (Γ e) e + …
  --> C : (1 + eta) * (Uf (f - c)) (f - c) ≤ … + F
  --> e1 : (ip e) (f - c) = (ip r) (f - c) - (mu - kap) * (ip c) (f - c) + (ip (lc nD s Df)) (f - c) + F
  --> e2 : ∑ k ∈ range nG, y (mX + nD + k) ^ 2 / ccg k = F
  simp only [map_add, map_sub, map_smul, LinearMap.add_apply, LinearMap.sub_apply, LinearMap.smul_apply, smul_eq_mul, us, ip_symm f c, Tk_symm f c, Bw_symm _ f c, gs' e b, Hf, nu0, ep] at R C D e1 ⊢
  --> R : qf mX y XX + 2 * ((ip r) f - (ip r) c) * -1 ≤ ((Bw ⋯) c) c + (mu - kap - (1 - th) / th * kap) * (ip c) c - (1 - th) / th * (Tk c) c - (Uf c) c + (ip c) (lc mX y zf) + ((ip f) (lc mX y zf) - (ip c) (lc mX y zf)) + 2 * (((Bw ⋯) c) f - ((Bw ⋯) c) c) - 2 * ((Uf c) f - (Uf c) c) + eta * ((Uf f) f - (Uf c) f - ((Uf c) f - (Uf c) c)) + 2 * dlt * ((ip f) f - (ip c) f - ((ip c) f - (ip c) c))
  --> C : (1 + eta) * ((Uf f) f - (Uf c) f - ((Uf c) f - (Uf c) c)) ≤ ((Bw ⋯) f) f - ((Bw ⋯) c) f - (((Bw ⋯) c) f - ((Bw ⋯) c) c) + (mu - kap + (1 - th) * kap - 2 * dlt) * ((ip f) f - (ip c) f - ((ip c) f - (ip c) c)) + (1 - th) * ((Tk f) f - (Tk c) f - ((Tk c) f - (Tk c) c)) + F
  --> D : 2 * (th * ((ip e) f + (ip b) f - ((ip e) c + (ip b) c)) + ((ip e) c + (ip b) c)) ≤ (Γ e) e + (Γ b) e + ((Γ b) e + (Γ b) b) + (th * (th * ((Tk f) f - (Tk c) f) + (Tk c) f - (th * ((Tk c) f - (Tk c) c) + (Tk c) c)) + (th * ((Tk c) f - (Tk c) c) + (Tk c) c)) + kap * (th * (th * ((ip f) f - (ip c) f) + (ip c) f - (th * ((ip c) f - (ip c) c) + (ip c) c)) + (th * ((ip c) f - (ip c) c) + (ip c) c))
  --> e1 : (ip e) f - (ip e) c = (ip r) f - (ip r) c - (mu - kap) * ((ip c) f - (ip c) c) + ((ip (lc nD s Df)) f - (ip (lc nD s Df)) c) + F
  --> ⊢ … ≤ (Tk f) f - (Uf f) f + ((Bw ⋯) f) f + mu * (ip f) f + (ip f) (lc mX y zf) + (1 - dN) * qf nD s NN
  linear_combination (norm := skip) R + C + P + mul_le_mul_of_nonneg_left D (one_div_pos.2 tp).le - 2 * e1
  apply le_of_eq; field_simp; ring
end BH
end

/-! ## Gem -/
set_option autoImplicit false
set_option maxHeartbeats 800000
noncomputable section
namespace BH
open MeasureTheory Finset Real
open scoped RealInnerProductSpace Nat
open Numerics
def vq (n : ℕ) (Z : ℕ → ℕ → ℝ) (v : ℕ → FV) := Σ[i j < n] Z i j * ⟪v i, v j⟫
lemma vq_nn {n Z} (h : psd n Z) (v) : 0 ≤ vq n Z v := PSD.vec h v
lemma vq_tri {n Z} (h : psd n Z) (v w : ℕ → FV) (a b : ℝ) {t : ℝ} (p : 0 < t) : vq n Z (fun i => a • v i + b • w i) ≤ (1+t) * a^2 * vq n Z v + (1+1/t) * b^2 * vq n Z w := by
  refine (le_add_of_nonneg_right (mul_nonneg (one_div_pos.2 p).le (vq_nn h fun i => (t*a) • v i - b • w i))).trans_eq ?_
  --> ⊢ ((vq n Z fun i => a • v i + b • w i) + 1 / t * vq n Z fun i => (t * a) • v i - b • w i) = …
  simp only [vq, mul_sum, ← sum_add_distrib]; refine rc fun i _ => rc fun j _ => ?_
  --> i : ℕ;  x✝¹ : i < n;  j : ℕ;  x✝ : j < n
  --> ⊢ Z i j * ⟪a • v i + b • w i, a • v j + b • w j⟫ + 1 / t * (Z i j * ⟪(t * a) • v i - b • w i, (t * a) • v j - b • w j⟫) = (1 + t) * a ^ 2 * (Z i j * ⟪v i, v j⟫) + (1 + 1 / t) * b ^ 2 * (Z i j * ⟪w i, w j⟫)
  wick []; field_simp; /-> ⊢ Z i j * ((a * (a * ⟪v i, v j⟫ + b * ⟪w i, v j⟫) + b * (a * ⟪v i, w j⟫ + b * ⟪w i, w j⟫)) * t + (a * t * (a * ⟪v i, v j⟫ * t - b * ⟪w i, v j⟫) - b * (a * ⟪v i, w j⟫ * t - b * ⟪w i, w j⟫))) = Z i j * (a ^ 2 * ⟪v i, v j⟫ * t * (1 + t) + b ^ 2 * ⟪w i, w j⟫ * (t + 1)) -/ ring
lemma Fk.Hom.c {n} {u : FV} (h : u.Hom n) (s f) : (car.c s f u).Hom (n+1) := fun l hl =>
  Sp_c (fun _ => 1) (k := n+1) s f (fun l hl => h l (by simpa using hl)) l (by simp; /-> ⊢ ¬↑l.length = ↑n + 1 -/ omega)
lemma one_vec (h : Facts) {u : FV} (hu : u.Hom 10) {e1 e2} (H : Has u e1 e2) (v : Bool → ℕ → FV) (hv : ∀ s a, (v s a).Hom 9) :
    ∑ s, (vq MM hd (fun p => car.a s (phL p) u) + 2 * Σ[a < nD] ⟪v s a, car.a s (Df a - lc MM (pp a) phL) u⟫ - Σ[q < MM] ⟪car.a s (zf q) u, car.a s (phL q) u⟫ - (1-dN) * vq nD NN (v s)) ≤ e1 + ⟪MuS vH u, u⟫ + 10*mu*⟪u, u⟫ := by
  obtain ⟨sl, hs, a1, -⟩ := H
  --> sl : Bool → (Fin 9 → X) → S
  --> hs : ∀ (s : Bool) (z : Fin 9 → X) (r : Space), (sl s z) r = Fk.fn u ((r, s) :: List.ofFn z)
  --> a1 : HasInt (fun z => ∑ s, (h1 (sl s z)) (sl s z)) (362880 * e1)
  have tc (s z r) : u.tp (Fin.cons (r,s) z) = sl s z r := by rw [hs, Fk.tp, List.ofFn_cons]
  have a2 := (nrm_int hu).sl
  --> a2 : HasInt (fun z => ∑ s, ∫ (r : Space), Fk.tp u (Fin.cons (r, s) z) ^ 2) (3628800 * ⟪u, u⟫)
  obtain ⟨w, a3⟩ : ∃ w, HasInt (fun z : Fin 10 → X => vH (z 0).1 * u.tp z^2) w := ⟨_, .of (((bddS vH).comp (g := fun z : Fin 10 → X => (z 0).1) (by fun_prop)).int (nrm_int hu).1)⟩
  have mh : (MuS vH u).Hom 10 := fun l hl => by simp [MuS_fn, hu l hl]
  have e := (mh.inn u).2.symm.trans ((HasInt.sum univ fun i _ => a3.perm (Equiv.swap 0 i)).cv (fun z => by
    --> z : Fin 10 → X
    --> ⊢ ∑ i, vH ((z ∘ ⇑(Equiv.swap 0 i)) 0).1 * Fk.tp u (z ∘ ⇑(Equiv.swap 0 i)) ^ 2 = Fk.fn (MuS vH u) (List.ofFn z) * Fk.fn u (List.ofFn z)
    simp only [tp_perm, mul_pow, sgn_sq, one_mul, MuS_fn, List.map_ofFn, List.sum_ofFn, Function.comp_apply, Equiv.swap_apply_left]; unfold Fk.tp; sumring) rfl).2
  --> e : ↑10! * ⟪MuS vH u, u⟫ = ∑ i, w
  replace a3 := a3.sl
  --> a3 : HasInt (fun z => ∑ s, ∫ (r : Space), vH (Fin.cons (r, s) z 0).1 * Fk.tp u (Fin.cons (r, s) z) ^ 2) w
  simp only [tc, Fin.cons_zero, pow_two, (ip_int _ _).2, (Bw_int (admS vH) _ _).2] at a2 a3
  --> a2 : HasInt (fun z => ∑ x, (ip (sl x z)) (sl x z)) (3628800 * ⟪u, u⟫)
  --> a3 : HasInt (fun z => ∑ x, ((Bw ⋯) (sl x z)) (sl x z)) w
  have I {x : FV} (hx : x.Hom 9) (y) := (hx.inn y).mul (1/362880) |>.cv (v := ⟪x, y⟫) (fun _ => rfl) (by norm_num [Nat.factorial]; /-> x : FV;  hx : Fk.Hom 9 x;  y : Fk X  ⊢ 1 / 362880 * (362880 * ⟪x, y⟫) = ⟪x, y⟫ -/ ring)
  --> I : ∀ {x : FV}, Fk.Hom 9 x → ∀ (y : Fk X), HasInt (fun x_1 => 1 / 362880 * (Fk.fn x (List.ofFn x_1) * y.fn (List.ofFn x_1))) ⟪x, y⟫
  have Q (n) (Z : ℕ → ℕ → ℝ) {v : ℕ → FV} (hv : ∀ a, (v a).Hom 9) : HasInt (fun z : Fin 9 → X => 1/362880 * qf n (fun a => (v a).fn (List.ofFn z)) Z) (vq n Z v) :=
    (HasInt.sum (range n) fun i _ => HasInt.sum (range n) fun j _ => (I (hv i) (v j)).mul (Z i j)).cv (fun z => by unfold qf; sumring) rfl
  refine ((HasInt.sum univ fun s _ => (((Q _ _ fun p => hu.a s (phL p)).add ((HasInt.sum _ fun a _ => I (hv s a) _).mul 2)).sub (HasInt.sum _ fun q _ => I (hu.a s (zf q)) _)).sub ((Q _ _ (hv s)).mul _)).le
    (((a1.add a3).add (a2.mul mu)).mul (1/362880)) fun z => ?_).trans_eq ?_
  --> z : Fin 9 → X  ⊢ (long)
  · have af (s f) : (car.a s f u).fn (List.ofFn z) = ip f (sl s z) := by simp only [a_fn, ← hs, (ip_int _ _).2]
    have this (s) := one_body h (sl s z) fun a => (v s a).fn (List.ofFn z)
    --> this : ∀ (s : Bool), qf MM (fun p => (ip (phL p)) (sl s z)) hd + 2 * ∑ a ∈ range nD, Fk.fn (v s a) (List.ofFn z) * (ip (Df a - lc MM (pp a) phL)) (sl s z) ≤ (h1 (sl s z)) (sl s z) + (Hf (sl s z)) (sl s z) + mu * (ip (sl s z)) (sl s z) + ∑ q ∈ range MM, (ip (zf q)) (sl s z) * (ip (phL q)) (sl s z) + (1 - dN) * qf nD (fun a => Fk.fn (v s a) (List.ofFn z)) NN
    --> ⊢ (long)
    unfold Hf at this; simp only [af, Fintype.sum_bool, ← mul_sum]; /-> this : ∀ (s : Bool), … ≤ (h1 (sl s z)) (sl s z) + ((Bw ⋯) (sl s z)) (sl s z) + mu * (ip (sl s z)) (sl s z) + … + …  ⊢ (long) -/ linarith only [this true, this false]
  --> ⊢ 1 / 362880 * (362880 * e1 + w + mu * (3628800 * ⟪u, u⟫)) = e1 + ⟪MuS vH u, u⟫ + 10 * mu * ⟪u, u⟫
  · simp only [sum_const, card_univ, Fintype.card_fin, nsmul_eq_mul, show 10 ! = 3628800 from rfl, Nat.cast_ofNat] at e; /-> e : 3628800 * ⟪MuS vH u, u⟫ = 10 * w -/ linarith only [e]
def on (j : ℕ) : S := (LcL j j)⁻¹ • (phL j - ∑ k : Fin j, LcL k j • on k)
lemma on_ok (h : Facts) : (∀ p < MM, ∀ q < MM, car.ip (on p) (on q) = dl p q) ∧ ∀ j < MM, ip (phL j - on j) (phL j - on j) ≤ eO*eO := by
  obtain ⟨a, b⟩ := gram phL on LcL (fun j i => by rw [LcL]; simp only [SSL_eq]) (by simpa only [SSL_eq] using f_lcL h) fun j => by rw [on, sum_range]
  --> a : ∀ p < nL, ∀ q < nL, (ip (on p)) (on q) = dl p q
  --> b : ∀ j < nL, (ip (phL j - on j)) (phL j - on j) = ∑ k ∈ range j, LcL k j * LcL k j + (LcL j j - 1) * (LcL j j - 1)
  have l := (f_dim h).2.2.1
  --> l : MM ≤ nL
  exact ⟨fun p hp q hq => by rw [car_ip, a p (by omega) q (by omega)], fun j hj => (b j (by omega)).trans_le ((f_eO h).2.2 j hj)⟩
lemma a_norm {f : S} {e : ℝ} (p : 0 ≤ e) (h : ip f f ≤ e*e) (s) (u : FV) : ‖car.a s f u‖ ≤ e * ‖u‖ := by
  have := real_inner_self_nonneg (x := car.c s f u)
  --> this : 0 ≤ ⟪(car.c s f) u, (car.c s f) u⟫
  rw [car.adj, car.ac, real_inner_comm, inner_sub_left, car.adj, real_inner_smul_left, if_pos rfl, car_ip, real_inner_self_eq_norm_sq, real_inner_self_eq_norm_sq] at this
  --> this : 0 ≤ (ip f) f * ‖u‖ ^ 2 - ‖((car.a s) f) u‖ ^ 2
  exact le_of_sq_le_sq (by nlinarith [sq_nonneg ‖u‖]) (by positivity)
def OP : Orb FV 0 := car.orb phL (by simp)
def gm1 (u : FV) (p q : ℕ) := ∑ s, ⟪car.a s (phL p) u, car.a s (phL q) u⟫
def dd (u : FV) (s t : Bool) (p q : ℕ) := car.a t (phL q) (car.a s (phL p) u)
def Dm (u : FV) (p q r z : ℕ) := ∑ s, ∑ t, ⟪dd u s t p q, dd u s t r z⟫
lemma pert (h : Facts) (u : FV) : (∀ p < MM, ∀ q < MM, |gm1 u p q - (car.orb on (on_ok h).1).g u p q| ≤ 60*eO*⟪u, u⟫) ∧
    ∀ p < MM, ∀ q < MM, ∀ r < MM, ∀ z < MM, |Dm u p q r z - (car.orb on (on_ok h).1).D u p q r z| ≤ 60*eO*⟪u, u⟫ := by
  obtain ⟨e0, e1, -⟩ := f_eO h
  --> e0 : 0 ≤ eO;  e1 : eO ≤ 1e-4
  let C (k : ℝ) (x y : FV) := ‖y‖ ≤ ‖u‖ ∧ ‖x-y‖ ≤ k*(eO*‖u‖)
  have un := norm_nonneg u
  --> un : 0 ≤ ‖u‖
  have eu := mul_nonneg e0 un
  --> eu : 0 ≤ eO * ‖u‖
  have eu1 := mul_le_mul_of_nonneg_right e1 un
  --> eu1 : eO * ‖u‖ ≤ 1e-4 * ‖u‖
  have st {k x y p} (hp : p < MM) (s) (c : C k x y) (l : k ≤ 2) : C (k+1.5) (car.a s (phL p) x) (car.a s (on p) y) := by
    have a := a_norm zero_le_one (f := on p) (by rw [← car_ip, (on_ok h).1 p hp p hp]; simp [dl]) s
    --> a : ∀ (u : FV), ‖((car.a s) (on p)) u‖ ≤ 1 * ‖u‖
    have b := a_norm e0 ((on_ok h).2 p hp) s x
    --> b : ‖((car.a s) (phL p - on p)) x‖ ≤ eO * ‖x‖
    refine ⟨by linarith [a y, c.1], ?_⟩
    --> ⊢ ‖((car.a s) (phL p)) x - ((car.a s) (on p)) y‖ ≤ (k + 1.5) * (eO * ‖u‖)
    rw [show car.a s (phL p) x - car.a s (on p) y = car.a s (phL p - on p) x + car.a s (on p) (x-y) by simp]
    --> ⊢ ‖((car.a s) (phL p - on p)) x + ((car.a s) (on p)) (x - y)‖ ≤ (k + 1.5) * (eO * ‖u‖)
    have : ‖x‖ ≤ 1.5*‖u‖ := by nlinarith [norm_sub_norm_le x y, c.1, c.2]
    refine (norm_add_le _ _).trans ?_; /-> ⊢ ‖((car.a s) (phL p - on p)) x‖ + ‖((car.a s) (on p)) (x - y)‖ ≤ (k + 1.5) * (eO * ‖u‖) -/ linarith [a (x-y), c.2, mul_le_mul_of_nonneg_left this e0]
  have c0 : C 0 u u := by simp [C]
  have fi {k x y x' y'} (c : C k x y) (c' : C k x' y') (l : k ≤ 3) : |⟪x, x'⟫ - ⟪y, y'⟫| ≤ 15*eO*⟪u, u⟫ := by
    have a := c.2.trans (mul_le_mul_of_nonneg_right l eu); have b := c'.2.trans (mul_le_mul_of_nonneg_right l eu)
    --> a : ‖x - y‖ ≤ 3 * (eO * ‖u‖);  b : ‖x' - y'‖ ≤ 3 * (eO * ‖u‖)
    have : ‖x'‖ ≤ 4*‖u‖ := by linarith [norm_sub_norm_le x' y', c'.1]
    rw [show ⟪x, x'⟫ - ⟪y, y'⟫ = ⟪x-y, x'⟫ + ⟪y, x'-y'⟫ by rw [inner_sub_left, inner_sub_right]; ring, real_inner_self_eq_norm_sq]
    --> ⊢ |⟪x - y, x'⟫ + ⟪y, x' - y'⟫| ≤ 15 * eO * ‖u‖ ^ 2
    linarith [abs_add_le ⟪x-y, x'⟫ ⟪y, x'-y'⟫, abs_real_inner_le_norm (x-y) x', abs_real_inner_le_norm y (x'-y'), mul_le_mul a this (norm_nonneg _) (by positivity), mul_le_mul c.1 b (norm_nonneg _) un]
  have sb {f g : Bool → ℝ} {c : ℝ} (h : ∀ s, |f s - g s| ≤ c) : |∑ s, f s - ∑ s, g s| ≤ 2*c := by
    rw [← sum_sub_distrib, Fintype.sum_bool]; /-> ⊢ |f true - g true + (f false - g false)| ≤ 2 * c -/ exact (abs_add_le _ _).trans (by linarith [h true, h false])
  have := mul_nonneg e0 (real_inner_self_nonneg (x := u))
  --> this : 0 ≤ eO * ⟪u, u⟫
  exact ⟨fun p hp q hq => (sb fun s => fi (st hp s c0 (by norm_num)) (st hq s c0 (by norm_num)) (by norm_num)).trans (by linarith),
    fun p hp q hq r hr z hz => (sb fun s => sb fun t => fi (st hq t (st hp s c0 (by norm_num)) (by norm_num)) (st hz t (st hr s c0 (by norm_num)) (by norm_num)) (by norm_num)).trans (by linarith)⟩
lemma hom_deg {M f} (on : ∀ p < M, ∀ q < M, car.ip (f p) (f q) = dl p q) {n} {u : FV} (h : u.Hom n) : (car.orb f on).Deg (n+1) u := by
  induction n generalizing u with
  --> h : Fk.Hom 0 u  ⊢ (car.orb f on).Deg (0 + 1) u
  | zero => exact fun p _ s => h.a0 _ _
  --> ih : ∀ {u : FV}, Fk.Hom n u → (car.orb f on).Deg (n + 1) u;  h : Fk.Hom (n + 1) u
  --> ⊢ (car.orb f on).Deg (n + 1 + 1) u
  | succ n ih => exact fun p _ s => ih (h.a _ _)
lemma le73 (h : Facts) {u : FV} (hu : u.Hom 9) : Σ[m < 25] Dm u (m/5) (m%5) (m/5) (m%5) ≤ 73 * ⟪u, u⟫ := by
  have l := (f_dim h).1
  --> l : 5 ≤ MM
  have a := Orb.le72 _ _ (hom_deg (on_ok h).1 hu)
  --> a : ∑ p ∈ range MM, ∑ q ∈ range MM, (car.orb on ⋯).D u p q p q ≤ 72 * ⟪u, u⟫
  have p := (pert h u).2
  --> p : ∀ p < MM, ∀ q < MM, ∀ r < MM, ∀ z < MM, |Dm u p q r z - (car.orb on ⋯).D u p q r z| ≤ 60 * eO * ⟪u, u⟫
  generalize car.orb on (on_ok h).1 = O at *
  --> O : Orb FV MM;  a : ∑ p ∈ range MM, ∑ q ∈ range MM, O.D u p q p q ≤ 72 * ⟪u, u⟫
  --> p : ∀ p < MM, ∀ q < MM, ∀ r < MM, ∀ z < MM, |Dm u p q r z - O.D u p q r z| ≤ 60 * eO * ⟪u, u⟫
  have nn (p q) : 0 ≤ O.D u p q p q := sum_nonneg fun _ _ => sum_nonneg fun _ _ => real_inner_self_nonneg
  have b : Σ[p q < 5] O.D u p q p q ≤ Σ[p q < MM] O.D u p q p q := (rl fun p _ => sum_le_sum_of_subset_of_nonneg (range_mono l) fun _ _ _ => nn _ _).trans (sum_le_sum_of_subset_of_nonneg (range_mono l) fun _ _ _ => sum_nonneg fun _ _ => nn _ _)
  rw [sum_mul_range 5 5]
  --> ⊢ ∑ p ∈ range 5, ∑ q ∈ range 5, Dm u ((p * 5 + q) / 5) ((p * 5 + q) % 5) ((p * 5 + q) / 5) ((p * 5 + q) % 5) ≤ 73 * ⟪u, u⟫
  refine le_trans (b := Σ[p q < 5] (O.D u p q p q + 60*eO*⟪u, u⟫)) (rl fun i hi => rl fun j hj => ?_) ?_
  --> i : ℕ;  hi : i < 5;  j : ℕ;  hj : j < 5
  --> ⊢ Dm u ((i * 5 + j) / 5) ((i * 5 + j) % 5) ((i * 5 + j) / 5) ((i * 5 + j) % 5) ≤ O.D u i j i j + 60 * eO * ⟪u, u⟫
  · rw [dm1 hj, dm2 hj]; /-> ⊢ Dm u i j i j ≤ O.D u i j i j + 60 * eO * ⟪u, u⟫ -/ linarith [(abs_le.1 (p i (by omega) j (by omega) i (by omega) j (by omega))).2]
  --> ⊢ ∑ p ∈ range 5, ∑ q ∈ range 5, (O.D u p q p q + 60 * eO * ⟪u, u⟫) ≤ 73 * ⟪u, u⟫
  · simp only [sum_add_distrib, sum_const, card_range, nsmul_eq_mul]; push_cast; /-> ⊢ ∑ x ∈ range 5, ∑ x_1 ∈ range 5, O.D u x x_1 x x_1 + 5 * (5 * (60 * eO * ⟪u, u⟫)) ≤ 73 * ⟪u, u⟫ -/ nlinarith [(f_eO h).2.1, real_inner_self_nonneg (x := u)]
def gm (m a b : ℕ) : ℝ := if a < nL then (if b < nL then YY m a b else 0) else if a = b then cE m (a-nL) else 0
lemma msms {m} (h : m < 25) : ms (ms m) = m := by unfold ms; /-> ⊢ (m % 5 * 5 + m / 5) % 5 * 5 + (m % 5 * 5 + m / 5) / 5 = m -/ omega
lemma YYs {m} (h : m < 25) (a b) : YY (ms m) a b = YY m b a := by simp only [YY, msms h, add_comm]
lemma cEs {m} (h : m < 25) (a) : cE (ms m) a = cE m a := by simp only [cE, msms h, add_comm]
lemma gms {m} (h : m < 25) (a b) : gm (ms m) a b = gm m b a := by simp only [gm, YYs h, cEs h]; /-> ⊢ (if a < nL then if b < nL then YY m b a else 0 else if a = b then cE m (a - nL) else 0) = if b < nL then if a < nL then YY m b a else 0 else if b = a then cE m (b - nL) else 0 -/ grind
lemma gm_row {W : Type*} [AddCommGroup W] [Module ℝ W] (m) {a} (h : a < nD) (f : ℕ → W) : (if a < nL then Σ[c < nL] YY m a c • f c else cE m (a-nL) • f a) = Σ[c < nD] gm m a c • f c := by
  unfold gm; split_ifs
  --> h✝ : a < nL
  --> ⊢ ∑ c ∈ range nL, YY m a c • f c = ∑ x ∈ range nD, (if x < nL then YY m a x else 0) • f x
  · simp only [ite_smul, zero_smul]; /-> ⊢ ∑ c ∈ range nL, YY m a c • f c = ∑ x ∈ range nD, if x < nL then YY m a x • f x else 0 -/ exact (sum_lt (Nat.le_add_right _ _) _).symm
  --> h✝ : ¬a < nL  ⊢ cE m (a - nL) • f a = ∑ x ∈ range nD, (if a = x then cE m (a - nL) else 0) • f x
  · simp [h]
lemma gm_col {m} (hm : m < 25) {a} (h : a < nD) (f : ℕ → ℝ) : (if a < nL then Σ[c < nL] YY m c a * f c else cE m (a-nL) * f a) = Σ[c < nD] gm m c a * f c := by
  simpa only [YYs hm, cEs hm, gms hm, smul_eq_mul] using gm_row (ms m) h f
def gT (m : ℕ) : PS := Σ[a b < nD] gm m a b • (Df a ⊗ₜ[ℝ] Df b)
lemma NNs (a b) : NN a b = NN b a := by simp only [NN, tri, max_comm, min_comm, mul_comm]
lemma exch (h : Facts) {u : FV} (hu : u.Hom 10) (v : ℕ → ℕ → S) :
    ∑ s, vq nD NN (fun a => Σ[m < 25] ∑ t, car.c t (v m a) (dd u s t (m/5) (m%5))) ≤ Σ[m k < 25] (Σ[a b < nD] NN a b * ip (v m a) (v k b)) * Dm u (m/5) (m%5) (k/5) (k%5)
      + 73 * Σ[m < 25] ∑ t, vq nD NN fun a => car.a t (v m a) u := by
  obtain ⟨Y, hY⟩ : ∃ Y : Bool → ℕ → Bool → ℕ → Bool → ℝ, ∀ s m t k r, Y s m t k r = vq nD NN fun a => car.a t (v m a) (dd u s r (k/5) (k%5)) := ⟨_, fun _ _ _ _ _ => rfl⟩
  have A (s m t k r) : Σ[a b < nD] NN a b * ⟪car.c t (v m a) (dd u s t (m/5) (m%5)), car.c r (v k b) (dd u s r (k/5) (k%5))⟫ ≤
      (if t = r then (Σ[a b < nD] NN a b * ip (v m a) (v k b)) * ⟪dd u s t (m/5) (m%5), dd u s r (k/5) (k%5)⟫ else 0) + (Y s m t k r/2 + Y s k r m t/2) := by
    simp only [hY]; generalize dd u s t (m/5) (m%5) = x; generalize dd u s r (k/5) (k%5) = y
    --> x y : FV
    --> ⊢ ∑ a ∈ range nD, ∑ b ∈ range nD, NN a b * ⟪(car.c t (v m a)) x, (car.c r (v k b)) y⟫ ≤ (if t = r then … * ⟪x, y⟫ else 0) + ((vq nD NN fun a => ((car.a t) (v m a)) y) / 2 + (vq nD NN fun a => ((car.a r) (v k a)) x) / 2)
    have p := vq_nn (f_NN h) fun a => car.a t (v m a) y + car.a r (v k a) x
    --> p : 0 ≤ vq nD (fun a b => NN a b) fun a => ((car.a t) (v m a)) y + ((car.a r) (v k a)) x
    have ad (s f w) : ⟪x, car.c s f w⟫ = ⟪w, car.a s f x⟫ := by rw [real_inner_comm, car.adj]
    have e : Σ[a b < nD] NN a b * ⟪car.a r (v k a) x, car.a t (v m b) y⟫ = Σ[a b < nD] NN a b * ⟪car.a t (v m a) y, car.a r (v k b) x⟫ := pull1 fun _ _ => pull0 fun _ _ => by rw [NNs, real_inner_comm]
    simp only [vq, inner_add_left, inner_add_right, mul_add, sum_add_distrib] at p
    --> p : 0 ≤ ∑ x ∈ range nD, ∑ x_1 ∈ range nD, NN x x_1 * ⟪((car.a t) (v m x)) y, ((car.a t) (v m x_1)) y⟫ + ∑ x_1 ∈ range nD, ∑ x_2 ∈ range nD, NN x_1 x_2 * ⟪((car.a r) (v k x_1)) x, ((car.a t) (v m x_2)) y⟫ + (∑ x_1 ∈ range nD, ∑ x_2 ∈ range nD, NN x_1 x_2 * ⟪((car.a t) (v m x_1)) y, ((car.a r) (v k x_2)) x⟫ + ∑ x_1 ∈ range nD, ∑ x_2 ∈ range nD, NN x_1 x_2 * ⟪((car.a r) (v k x_1)) x, ((car.a r) (v k x_2)) x⟫)
    simp only [vq, car.adj, car.ac, inner_sub_right, ad, real_inner_smul_right, car_ip, mul_sub, sum_sub_distrib, ← mul_assoc, ← sum_mul]
    --> ⊢ (∑ i ∈ range nD, ∑ i_1 ∈ range nD, NN i i_1 * if t = r then (ip (v m i)) (v k i_1) else 0) * ⟪x, y⟫ - ∑ x_1 ∈ range nD, ∑ x_2 ∈ range nD, NN x_1 x_2 * ⟪((car.a t) (v m x_1)) y, ((car.a r) (v k x_2)) x⟫ ≤ … + ((∑ x ∈ range nD, ∑ x_1 ∈ range nD, NN x x_1 * ⟪((car.a t) (v m x)) y, ((car.a t) (v m x_1)) y⟫) / 2 + (∑ x_1 ∈ range nD, ∑ x_2 ∈ range nD, NN x_1 x_2 * ⟪((car.a r) (v k x_1)) x, ((car.a r) (v k x_2)) x⟫) / 2)
    split_ifs <;> (try simp only [mul_zero, sum_const_zero]) <;> linarith only [p, e]
  have B (m t) : Σ[k < 25] ∑ s, ∑ r, Y s m t k r ≤ 73 * vq nD NN fun a => car.a t (v m a) u := by
    obtain ⟨n, L, e⟩ := PSD.fac (f_NN h) NNs
    --> n : ℕ;  L : Fin n → ℕ → ℝ;  e : ∀ i ∈ range nD, ∀ j ∈ range nD, NN i j = ∑ a, L a i * L a j
    have F (w : FV) : vq nD NN (fun a => car.a t (v m a) w) = ∑ i, ⟪car.a t (lc nD (L i) (v m)) w, car.a t (lc nD (L i) (v m)) w⟫ := by
      rw [vq, pull0 fun a ha => pull0 fun b hb => by rw [e a ha b hb]]; unfold lc; lsimp; insimp; /-> ⊢ ∑ a ∈ range nD, ∑ a_1 ∈ range nD, (∑ a_2, L a_2 a * L a_2 a_1) * ⟪((car.a t) (v m a)) w, ((car.a t) (v m a_1)) w⟫ = ∑ x, ∑ x_1 ∈ range nD, ∑ x_2 ∈ range nD, L x x_1 * (L x x_2 * ⟪((car.a t) (v m x_2)) w, ((car.a t) (v m x_1)) w⟫) -/ sumring
    simp only [hY, F]; rw [mul_sum]
    --> ⊢ ∑ x ∈ range 25, ∑ x_1, ∑ x_2, ∑ i, ⟪((car.a t) (lc nD (L i) (v m))) (dd u x_1 x_2 (x / 5) (x % 5)), ((car.a t) (lc nD (L i) (v m))) (dd u x_1 x_2 (x / 5) (x % 5))⟫ ≤ ∑ i, 73 * ⟪((car.a t) (lc nD (L i) (v m))) u, ((car.a t) (lc nD (L i) (v m))) u⟫
    refine le_of_eq_of_le ?_ (sum_le_sum fun i _ => le73 h (hu.a t (lc nD (L i) (v m))))
    --> ⊢ … = ∑ i, ∑ m_1 ∈ range 25, Dm (((car.a t) (lc nD (L i) (v m))) u) (m_1 / 5) (m_1 % 5) (m_1 / 5) (m_1 % 5)
    have this (f s r p q) : car.a t f (dd u s r p q) = dd (car.a t f u) s r p q := by rw [dd, dd, car.aa t f, car.aa t f]; /-> ⊢ -((car.a r) (phL q)) (-((car.a s) (phL p)) (((car.a t) f) u)) = ((car.a r) (phL q)) (((car.a s) (phL p)) (((car.a t) f) u)) -/ simp
    simp only [this, Dm]; /-> ⊢ ∑ x ∈ range 25, ∑ x_1, ∑ x_2, ∑ x_3, ⟪dd (((car.a t) (lc nD (L x_3) (v m))) u) x_1 x_2 (x / 5) (x % 5), dd (((car.a t) (lc nD (L x_3) (v m))) u) x_1 x_2 (x / 5) (x % 5)⟫ = ∑ i, ∑ m_1 ∈ range 25, ∑ s, ∑ t_1, ⟪dd (((car.a t) (lc nD (L i) (v m))) u) s t_1 (m_1 / 5) (m_1 % 5), dd (((car.a t) (lc nD (L i) (v m))) u) s t_1 (m_1 / 5) (m_1 % 5)⟫ -/ sumby with_reducible rfl
  have C := sum_le_sum (s := univ) fun s _ => rl (n := 25) fun m _ => sum_le_sum (s := univ) fun t _ => rl (n := 25) fun k _ => sum_le_sum (s := univ) fun r _ => A s m t k r
  refine le_of_eq_of_le (by simp only [vq, sum_inner]; insimp; simp only [mul_sum]; exact pull0 fun _ _ => pull2 fun _ _ => pull2 fun _ _ => pull2 fun _ _ => pull2 fun _ _ => rfl) (C.trans ?_)
  --> ⊢ ∑ i, ∑ i_1 ∈ range 25, ∑ i_2, ∑ i_3 ∈ range 25, ∑ i_4, ((if i_2 = i_4 then (∑ a ∈ range nD, ∑ b ∈ range nD, NN a b * (ip (v i_1 a)) (v i_3 b)) * ⟪dd u i i_2 (i_1 / 5) (i_1 % 5), dd u i i_4 (i_3 / 5) (i_3 % 5)⟫ else 0) + (Y i i_1 i_2 i_3 i_4 / 2 + Y i i_3 i_4 i_1 i_2 / 2)) ≤ …
  simp only [sum_add_distrib, sum_ite_eq, mem_univ, if_true]
  --> ⊢ ∑ x, ∑ x_1 ∈ range 25, ∑ x_2, ∑ x_3 ∈ range 25, (∑ a ∈ range nD, ∑ b ∈ range nD, NN a b * (ip (v x_1 a)) (v x_3 b)) * ⟪dd u x x_2 (x_1 / 5) (x_1 % 5), dd u x x_2 (x_3 / 5) (x_3 % 5)⟫ + (∑ x, ∑ x_1 ∈ range 25, ∑ x_2, ∑ x_3 ∈ range 25, ∑ x_4, Y x x_1 x_2 x_3 x_4 / 2 + ∑ x, ∑ x_1 ∈ range 25, ∑ x_2, ∑ x_3 ∈ range 25, ∑ x_4, Y x x_3 x_4 x_1 x_2 / 2) ≤ …
  refine add_le_add (le_of_eq (by simp only [Dm, mul_sum]; sumby with_reducible rfl)) ?_
  --> ⊢ ∑ x, ∑ x_1 ∈ range 25, ∑ x_2, ∑ x_3 ∈ range 25, ∑ x_4, Y x x_1 x_2 x_3 x_4 / 2 + ∑ x, ∑ x_1 ∈ range 25, ∑ x_2, ∑ x_3 ∈ range 25, ∑ x_4, Y x x_3 x_4 x_1 x_2 / 2 ≤ 73 * ∑ m ∈ range 25, ∑ t, vq nD NN fun a => ((car.a t) (v m a)) u
  have b := rl (n := 25) fun m _ => sum_le_sum (s := univ) fun t _ => B m t
  --> b : ∑ i ∈ range 25, ∑ i_1, ∑ k ∈ range 25, ∑ s, ∑ r, Y s i i_1 k r ≤ ∑ i ∈ range 25, ∑ i_1, 73 * vq nD NN fun a => ((car.a i_1) (v i a)) u
  simp only [← mul_sum] at b
  --> b : … ≤ 73 * ∑ i ∈ range 25, ∑ i_1, …
  refine le_of_eq_of_le (Eq.trans (congrArg₂ (·+·) ?_ ?_) (add_halves _)) b <;> sumring
lemma gem_bound (h : Facts) {u : FV} (hu : u.Hom 10) {e1 e2} (H : Has u e1 e2) :
    Σ[p q < MM] (hd p q - 73*(1+eK)*KS p q) * gm1 u p q + Σ[m < 25] Σ[p q < MM] GP m p q * Dm u (m/5) (m%5) p q - Σ[m k < 25] kpa m k * Dm u (m/5) (m%5) (k/5) (k%5) ≤
      e1 + ⟪MuS vH u, u⟫ + 10*mu*⟪u, u⟫ + ∑ s, Σ[q < MM] ⟪car.a s (zf q) u, car.a s (phL q) u⟫ + ∑ s, ∑ t, Σ[m < 25] ⟪dd u s t (m/5) (m%5), aT u s t (gT m)⟫ := by
  have O := one_vec h hu H
  --> O : ∀ (v : Bool → ℕ → FV), (∀ (s : Bool) (a : ℕ), Fk.Hom 9 (v s a)) → ∑ s, ((vq MM hd fun p => ((car.a s) (phL p)) u) + 2 * ∑ a ∈ range nD, ⟪v s a, ((car.a s) (Df a - lc MM (pp a) phL)) u⟫ - ∑ q ∈ range MM, ⟪((car.a s) (zf q)) u, ((car.a s) (phL q)) u⟫ - (1 - dN) * vq nD NN (v s)) ≤ e1 + ⟪MuS vH u, u⟫ + 10 * mu * ⟪u, u⟫
  obtain ⟨p, hp⟩ : ∃ p : ℕ → S, ∀ a, lc MM (pp a) phL = p a := ⟨_, fun _ => rfl⟩
  obtain ⟨U, hU⟩ : ∃ U : ℕ → S, ∀ a, Df a - p a = U a := ⟨_, fun _ => rfl⟩
  obtain ⟨V, hV⟩ : ∃ V : ℕ → S, ∀ a, V a = (1:ℝ) • p a + (1/2:ℝ) • U a := ⟨_, fun _ => rfl⟩
  obtain ⟨v, hv⟩ : ∃ v : ℕ → ℕ → S, ∀ m a, v m a = Σ[b < nD] gm m a b • V b := ⟨_, fun _ _ => rfl⟩
  obtain ⟨T, hT⟩ : ∃ T : Bool → ℕ → FV, ∀ s a, Σ[m < 25] ∑ t, car.c t (v m a) (dd u s t (m/5) (m%5)) = T s a := ⟨_, fun _ _ => rfl⟩
  have X := exch h hu v
  --> X : (∑ s, vq nD NN fun a => ∑ m ∈ range 25, ∑ t, (car.c t (v m a)) (dd u s t (m / 5) (m % 5))) ≤ ∑ m ∈ range 25, ∑ k ∈ range 25, (∑ a ∈ range nD, ∑ b ∈ range nD, NN a b * (ip (v m a)) (v k b)) * Dm u (m / 5) (m % 5) (k / 5) (k % 5) + 73 * ∑ m ∈ range 25, ∑ t, vq nD NN fun a => ((car.a t) (v m a)) u
  simp only [hp, hU, hT] at O X
  --> O : ∀ (v : Bool → ℕ → FV), … → ∑ x, ((vq MM hd fun p => ((car.a x) (phL p)) u) + 2 * ∑ x_1 ∈ range nD, ⟪v x x_1, ((car.a x) (U x_1)) u⟫ - ∑ q ∈ range MM, ⟪((car.a x) (zf q)) u, ((car.a x) (phL q)) u⟫ - (1 - dN) * vq nD NN (v x)) ≤ …
  --> X : (∑ x, vq nD NN fun a => T x a) ≤ …
  have ng {m b} (hm : m < 25) (hb : b < nD) (a) : NG m a b = Σ[c < nD] gm m c b * NN a c := gm_col hm hb (NN a)
  have kp (m k) (hk : k < 25) : Σ[a b < nD] NN a b * ip (v m a) (v k b) = kpa m k := by
    have sv (a b) : SV a b = ip (V b) (V a) := by
      have : Σ[q < MM] (pp a q * SP b q + SD a q * pp b q) = ip (Df b) (p a) + ip (p a) (p b) + ip (Df a) (p b) := by
        have l := (f_dim h).2.2.1
        --> l : MM ≤ nL
        have this (a) : p a = lc MM (pp a) Df := hp a ▸ rc fun q hq => by rw [Df, if_pos (by omega)]
        simp only [this, lc, SP, two_mul, mul_add, sum_add_distrib]; lsimp; simp only [← SD_eq]; /-> ⊢ ∑ x ∈ range MM, pp a x * SD b x + ∑ x ∈ range MM, pp a x * ∑ q ∈ range MM, pp b q * SD x q + ∑ x ∈ range MM, SD a x * pp b x = ∑ x ∈ range MM, pp a x * SD b x + ∑ x ∈ range MM, pp b x * ∑ x_1 ∈ range MM, pp a x_1 * SD x_1 x + ∑ x ∈ range MM, pp b x * SD a x -/ sumall
      rw [SV, this, SD_eq]; simp only [hV, ← hU, map_add, map_sub, map_smul, LinearMap.add_apply, LinearMap.sub_apply, LinearMap.smul_apply, smul_eq_mul, ip_symm (p b), ip_symm (Df b) (Df a)]; /-> ⊢ ((ip (Df a)) (Df b) + ((ip (Df b)) (p a) + (ip (p a)) (p b) + (ip (Df a)) (p b))) / 4 = 1 * (1 * (ip (p a)) (p b) + 1 / 2 * ((ip (Df b)) (p a) - (ip (p a)) (p b))) + 1 / 2 * (1 * (ip (Df a)) (p b) + 1 / 2 * ((ip (Df a)) (Df b) - (ip (Df a)) (p b)) - (1 * (ip (p a)) (p b) + 1 / 2 * ((ip (Df b)) (p a) - (ip (p a)) (p b)))) -/ ring
    rw [kpa, rc (f := fun a => Σ[b < nD] GSV m a b * NG k a b) fun a ha => rc fun b hb => by rw [ng hk hb, show GSV m a b = _ from gm_row m ha (SV b)]]
    --> ⊢ … = ∑ i ∈ range nD, ∑ i_1 ∈ range nD, (∑ c ∈ range nD, gm m i c • SV i_1 c) * ∑ c ∈ range nD, gm k c i_1 * NN i c
    simp only [hv, sv]; lsimp; /-> ⊢ ∑ x ∈ range nD, ∑ x_1 ∈ range nD, NN x x_1 * ∑ x_2 ∈ range nD, gm k x_1 x_2 * ∑ x_3 ∈ range nD, gm m x x_3 * (ip (V x_3)) (V x_2) = ∑ x ∈ range nD, ∑ x_1 ∈ range nD, (∑ x_2 ∈ range nD, gm m x x_2 * (ip (V x_2)) (V x_1)) * ∑ c ∈ range nD, gm k c x_1 * NN x c -/ sumring
  rw [rc (n := 25) fun m _ => rc (n := 25) fun k hk => congrArg (· * Dm u (m/5) (m%5) (k/5) (k%5)) (kp m k hk)] at X
  --> X : (∑ x, vq nD NN fun a => T x a) ≤ ∑ i ∈ range 25, ∑ i_1 ∈ range 25, kpa i i_1 * Dm u (i / 5) (i % 5) (i_1 / 5) (i_1 % 5) + …
  have kk (x : ℕ → FV) : vq nD KK x = Σ[m < 25] vq nD NN fun a => Σ[b < nD] gm m a b • x b := by
    have this (a b) (ha : a < nD) (hb : b < nD) : KK a b = Σ[m < 25] Σ[c < nD] gm m c a * Σ[d < nD] gm m d b * NN c d := rc fun m hm => (gm_col hm ha (NG m · b)).trans (by simp only [ng hm hb])
    rw [vq, rc fun a ha => rc fun b hb => by rw [this a b ha hb]]; unfold vq; insimp; /-> ⊢ ∑ i ∈ range nD, ∑ i_1 ∈ range nD, (∑ m ∈ range 25, ∑ c ∈ range nD, gm m c i * ∑ d ∈ range nD, gm m d i_1 * NN c d) * ⟪x i, x i_1⟫ = ∑ x_1 ∈ range 25, ∑ x_2 ∈ range nD, ∑ x_3 ∈ range nD, NN x_2 x_3 * ∑ x_4 ∈ range nD, ∑ x_5 ∈ range nD, gm x_1 x_3 x_4 * (gm x_1 x_2 x_5 * ⟪x x_5, x x_4⟫) -/ sumring
  obtain ⟨ek, rd⟩ := f_eK h
  --> ek : 0 < eK;  rd : 0 ≤ ridge
  have K (t) : 73 * Σ[m < 25] vq nD NN (fun a => car.a t (v m a) u) ≤ 73*(1+eK) * vq MM KS (fun q => car.a t (phL q) u) + vq nD KQ fun a => car.a t (U a) u := by
    have a := rl (n := 25) fun m _ => vq_tri (f_NN h) (fun a => Σ[b < nD] gm m a b • car.a t (p b) u) (fun a => Σ[b < nD] gm m a b • car.a t (U b) u) 1 (1/2) ek
    --> a : (∑ i ∈ range 25, vq nD (fun a b => NN a b) fun i_1 => 1 • ∑ b ∈ range nD, gm i i_1 b • ((car.a t) (p b)) u + (1 / 2) • ∑ b ∈ range nD, gm i i_1 b • ((car.a t) (U b)) u) ≤ ∑ i ∈ range 25, (((1 + eK) * 1 ^ 2 * vq nD (fun a b => NN a b) fun a => ∑ b ∈ range nD, gm i a b • ((car.a t) (p b)) u) + (1 + 1 / eK) * (1 / 2) ^ 2 * vq nD (fun a b => NN a b) fun a => ∑ b ∈ range nD, gm i a b • ((car.a t) (U b)) u)
    simp only [sum_add_distrib, ← mul_sum, ← kk] at a
    --> a : … ≤ ((1 + eK) * 1 ^ 2 * vq nD KK fun b => ((car.a t) (p b)) u) + (1 + 1 / eK) * (1 / 2) ^ 2 * vq nD KK fun b => ((car.a t) (U b)) u
    have b (m a) : car.a t (v m a) u = (1:ℝ) • Σ[b < nD] gm m a b • car.a t (p b) u + (1/2:ℝ) • Σ[b < nD] gm m a b • car.a t (U b) u := by
      rw [hv]; lsimp; simp only [smul_sum, ← sum_add_distrib, hV, map_add, map_smul, LinearMap.add_apply, LinearMap.smul_apply]; /-> ⊢ ∑ x ∈ range nD, gm m a x • (1 • ((car.a t) (p x)) u + (1 / 2) • ((car.a t) (U x)) u) = ∑ x ∈ range nD, (1 • gm m a x • ((car.a t) (p x)) u + (1 / 2) • gm m a x • ((car.a t) (U x)) u) -/ exact rc fun _ _ => by module
    have c : vq MM KS (fun q => car.a t (phL q) u) = vq nD KK fun a => car.a t (p a) u := by simp only [vq, KS, KS1, ← hp, lc]; lsimp; insimp; /-> ⊢ ∑ i ∈ range MM, ∑ j ∈ range MM, (∑ a ∈ range nD, pp a i * ∑ b ∈ range nD, pp b j * KK a b) * ⟪((car.a t) (phL i)) u, ((car.a t) (phL j)) u⟫ = ∑ x ∈ range nD, ∑ x_1 ∈ range nD, KK x x_1 * ∑ x_2 ∈ range MM, ∑ x_3 ∈ range MM, pp x_1 x_2 * (pp x x_3 * ⟪((car.a t) (phL x_3)) u, ((car.a t) (phL x_2)) u⟫) -/ sumring
    have d (x : ℕ → FV) : vq nD KQ x = 73*(1+1/eK)/8 * (vq nD KK x + vq nD KK x) + ridge * vq nD de x := by
      nth_rw 2 [show vq nD KK x = vq nD (fun a b => KK b a) x from pull1 fun _ _ => pull0 fun _ _ => by rw [real_inner_comm]]
      --> ⊢ vq nD KQ x = 73 * (1 + 1 / eK) / 8 * (vq nD KK x + vq nD (fun a b => KK b a) x) + ridge * vq nD de x
      simp only [vq, KQ, mul_sum, ← sum_add_distrib]; /-> ⊢ ∑ i ∈ range nD, ∑ j ∈ range nD, (73 * (1 + 1 / eK) / 8 * (KK i j + KK j i) + ridge * de i j) * ⟪x i, x j⟫ = ∑ x_1 ∈ range nD, ∑ x_2 ∈ range nD, (73 * (1 + 1 / eK) / 8 * (KK x_1 x_2 * ⟪x x_1, x x_2⟫ + KK x_2 x_1 * ⟪x x_1, x x_2⟫) + ridge * (de x_1 x_2 * ⟪x x_1, x x_2⟫)) -/ sumring
    have e : 0 ≤ vq nD de fun a => car.a t (U a) u := sum_nonneg fun a _ => sum_nonneg fun b _ => by unfold de; /-> a : ℕ;  x✝¹ : a ∈ range nD;  b : ℕ;  x✝ : b ∈ range nD  ⊢ 0 ≤ (if a = b then 1 else 0) * ⟪(fun a => ((car.a t) (U a)) u) a, (fun a => ((car.a t) (U a)) u) b⟫ -/ split_ifs with e <;> simp [e]
    simp only [b, c, d]; /-> ⊢ (73 * ∑ x ∈ range 25, vq nD NN fun a => 1 • ∑ b ∈ range nD, gm x a b • ((car.a t) (p b)) u + (1 / 2) • ∑ b ∈ range nD, gm x a b • ((car.a t) (U b)) u) ≤ (73 * (1 + eK) * vq nD KK fun a => ((car.a t) (p a)) u) + (73 * (1 + 1 / eK) / 8 * ((vq nD KK fun a => ((car.a t) (U a)) u) + vq nD KK fun a => ((car.a t) (U a)) u) + ridge * vq nD de fun a => ((car.a t) (U a)) u) -/ linarith only [a, mul_nonneg rd e]
  obtain ⟨-, -, -, -, -, d0, d1⟩ := f_dim h
  --> d0 : 0 < dN;  d1 : dN < 1
  have W (x T : ℕ → FV) : vq nD KQ x - 2 * Σ[a < nD] ⟪T a, x a⟫ - vq nD NN T ≤ 2 * Σ[a < nD] ⟪(-1:ℝ) • T a + (1:ℝ) • Σ[c < nD] KQ c a • x c, x a⟫ - (1-dN) * vq nD NN fun a => (-1:ℝ) • T a + (1:ℝ) • Σ[c < nD] KQ c a • x c := by
    have d2 := sub_pos.2 d1
    --> d2 : 0 < 1 - dN
    have a := vq_tri (Z := NN) (f_NN h) T (fun a => Σ[c < nD] KQ c a • x c) (-1) 1 (div_pos d0 d2)
    --> a : (vq nD NN fun i => -1 • T i + 1 • ∑ c ∈ range nD, KQ c i • x c) ≤ (1 + dN / (1 - dN)) * (-1) ^ 2 * vq nD NN T + (1 + 1 / (dN / (1 - dN))) * 1 ^ 2 * vq nD NN fun a => ∑ c ∈ range nD, KQ c a • x c
    have k (a b) : KNK (max a b) (min a b) = Σ[c < nD] KQ a c * KN b c := by rw [KNK, if_pos min_le_max]; /-> ⊢ ∑ c ∈ range nD, KQ (max a b) c * KN (min a b) c = ∑ c ∈ range nD, KQ a c * KN b c -/ exact mm_eq (f := fun a b => Σ[c < nD] KQ a c * KN b c) (fun _ _ => by simp only [KN, mul_sum]; exact pull1 fun _ _ => pull0 fun _ _ => by rw [NNs]; ring) a b
    have b : 0 ≤ vq nD KQ x - (1-dN)/dN * vq nD NN fun a => Σ[c < nD] KQ c a • x c := (vq_nn (f_KN h) x).trans_eq (by
      --> ⊢ vq nD (fun a b => KQ a b - (1 - dN) / dN * KNK (max a b) (min a b)) x = vq nD KQ x - (1 - dN) / dN * vq nD NN fun a => ∑ c ∈ range nD, KQ c a • x c
      generalize (1-dN)/dN = r; simp only [vq, k, KN, sub_mul, sum_sub_distrib]; congr 1; insimp; /-> r : ℝ  ⊢ ∑ x_1 ∈ range nD, ∑ x_2 ∈ range nD, (r * ∑ c ∈ range nD, KQ x_1 c * ∑ c_1 ∈ range nD, KQ x_2 c_1 * NN c c_1) * ⟪x x_1, x x_2⟫ = r * ∑ x_1 ∈ range nD, ∑ x_2 ∈ range nD, NN x_1 x_2 * ∑ x_3 ∈ range nD, ∑ x_4 ∈ range nD, KQ x_3 x_2 * (KQ x_4 x_1 * ⟪x x_4, x x_3⟫) -/ sumring)
    have c : Σ[a < nD] ⟪Σ[c < nD] KQ c a • x c, x a⟫ = vq nD KQ x := by unfold vq; insimp; /-> ⊢ ∑ x_1 ∈ range nD, ∑ x_2 ∈ range nD, KQ x_2 x_1 * ⟪x x_2, x x_1⟫ = ∑ i ∈ range nD, ∑ j ∈ range nD, KQ i j * ⟪x i, x j⟫ -/ sumring
    simp only [inner_add_left, real_inner_smul_left, sum_add_distrib, ← mul_sum, c]
    --> ⊢ … ≤ 2 * (-1 * ∑ a ∈ range nD, ⟪T a, x a⟫ + 1 * vq nD KQ x) - …
    linear_combination (norm := skip) b + mul_le_mul_of_nonneg_left a d2.le
    --> ⊢ … + ((vq nD KQ x - (1 - dN) / dN * vq nD NN fun a => ∑ c ∈ range nD, KQ c a • x c) + (1 - dN) * ((1 + dN / (1 - dN)) * (-1) ^ 2 * vq nD NN T + (1 + 1 / (dN / (1 - dN))) * 1 ^ 2 * vq nD NN fun a => ∑ c ∈ range nD, KQ c a • x c)) - ((… - …) + (0 + (1 - dN) * vq nD NN fun i => -1 • T i + 1 • ∑ c ∈ range nD, KQ c i • x c)) ≤ 0
    apply le_of_eq; field_simp; /-> ⊢ (… - vq nD NN T) * dN + ((vq nD KQ x * dN - (1 - dN) * …) + (vq nD NN T * dN * (1 - dN + dN) + ((1 - dN) * …) * (dN + (1 - dN)))) - dN * ((2 * (-∑ a ∈ range nD, ⟪T a, x a⟫ + vq nD KQ x) - …) + (0 + (1 - dN) * vq nD NN fun a => -1 • T a + 1 • ∑ c ∈ range nD, KQ c a • x c)) = dN * 0 -/ ring
  replace O := O (fun s a => (-1:ℝ) • T s a + (1:ℝ) • Σ[c < nD] KQ c a • car.a s (U c) u) fun s a l hl => by
    --> s : Bool;  a : ℕ;  l : List BH.X;  hl : l.length ≠ 9
    --> ⊢ Fk.fn (-1 • T s a + 1 • ∑ c ∈ range nD, KQ c a • ((car.a s) (U c)) u) l = 0
    simp [← hT, dd, fun s f => hu.a s f l hl, fun s f t g r k => ((hu.a s f).a t g).c r k l hl]
  --> O : ∑ x, (… + 2 * ∑ x_1 ∈ range nD, ⟪-1 • T x x_1 + 1 • ∑ c ∈ range nD, KQ c x_1 • ((car.a x) (U c)) u, ((car.a x) (U x_1)) u⟫ - … - (1 - dN) * vq nD NN fun a => -1 • T x a + 1 • ∑ c ∈ range nD, KQ c a • ((car.a x) (U c)) u) ≤ …
  have cr : ∑ s, ∑ t, Σ[m < 25] ⟪dd u s t (m/5) (m%5), aT u s t (gT m)⟫ = Σ[m < 25] Σ[p q < MM] GP m p q * Dm u (m/5) (m%5) p q + 2 * ∑ s, Σ[a < nD] ⟪T s a, car.a s (U a) u⟫ := by
    have e (s t a b) : car.a t (Df b) (car.a s (Df a) u) = car.a t (p b) (car.a s (p a) u) + (car.a t (V b) (car.a s (U a) u) + car.a t (U b) (car.a s (V a) u)) := by
      simp only [hV, ← hU, map_add, map_sub, map_smul, LinearMap.add_apply, LinearMap.sub_apply, LinearMap.smul_apply]; module
    unfold gT; lsimp; insimp; simp only [aT_t, e, inner_add_right, mul_add, sum_add_distrib]
    refine congrArg₂ (·+·) (pull2 fun m _ => ?_) ?_
    --> m : ℕ;  x✝ : m ∈ range 25
    --> ⊢ ∑ c, ∑ b, ∑ x ∈ range nD, ∑ x_1 ∈ range nD, gm m x x_1 * ⟪dd u c b (m / 5) (m % 5), ((car.a b) (p x_1)) (((car.a c) (p x)) u)⟫ = …
    · have this (p q) : GP m p q = Σ[a < nD] pp a p * Σ[b < nD] gm m a b * pp b q := rc fun a ha => congrArg _ (gm_row m ha (pp · q))
      simp only [this, Dm, dd, Fintype.sum_bool, mul_add, sum_add_distrib, ← hp, lc]; lsimp; insimp; sumall
    --> ⊢ ∑ x, ∑ x_1, ∑ x_2 ∈ range 25, ∑ x_3 ∈ range nD, ∑ x_4 ∈ range nD, gm x_2 x_3 x_4 * ⟪dd u x x_1 (x_2 / 5) (x_2 % 5), ((car.a x_1) (V x_4)) (((car.a x) (U x_3)) u)⟫ + ∑ x, ∑ x_1, ∑ x_2 ∈ range 25, ∑ x_3 ∈ range nD, ∑ x_4 ∈ range nD, gm x_2 x_3 x_4 * ⟪dd u x x_1 (x_2 / 5) (x_2 % 5), ((car.a x_1) (U x_4)) (((car.a x) (V x_3)) u)⟫ = …
    have t {a b c : ℝ} (h : b = a) (k : a = c) : a+b = 2*c := by linarith only [h, k]
    refine t (pull1 fun s _ => pull0 fun t _ => ?_) ?_
    --> s : Bool;  x✝¹ : s ∈ univ;  t : Bool;  x✝ : t ∈ univ
    --> ⊢ ∑ x ∈ range 25, ∑ x_1 ∈ range nD, ∑ x_2 ∈ range nD, gm x x_1 x_2 * ⟪dd u t s (x / 5) (x % 5), ((car.a s) (U x_2)) (((car.a t) (V x_1)) u)⟫ = ∑ x ∈ range 25, ∑ x_1 ∈ range nD, ∑ x_2 ∈ range nD, gm x x_1 x_2 * ⟪dd u s t (x / 5) (x % 5), ((car.a t) (V x_2)) (((car.a s) (U x_1)) u)⟫
    · have r (m) (hm : m ∈ range 25) : ms m ∈ range 25 := by rw [mem_range] at hm ⊢; unfold ms; /-> hm : m < 25  ⊢ m % 5 * 5 + m / 5 < 25 -/ omega
      refine sum_nbij' ms ms r r (fun m hm => msms (mem_range.1 hm)) (fun m hm => msms (mem_range.1 hm)) fun m hm => pull1 fun a _ => pull0 fun b _ => ?_
      --> m : ℕ;  hm : m ∈ range 25;  a : ℕ;  x✝¹ : a ∈ range nD;  b : ℕ;  x✝ : b ∈ range nD
      --> ⊢ gm m b a * ⟪dd u t s (m / 5) (m % 5), ((car.a s) (U a)) (((car.a t) (V b)) u)⟫ = gm (ms m) a b * ⟪dd u s t (ms m / 5) (ms m % 5), ((car.a t) (V b)) (((car.a s) (U a)) u)⟫
      rw [mem_range] at hm
      --> hm : m < 25
      rw [gms hm, show ms m/5 = m%5 by unfold ms; omega, show ms m%5 = m/5 by unfold ms; omega, dd, dd, car.aa s (phL _), car.aa s (U a), inner_neg_neg]
    --> ⊢ ∑ x, ∑ x_1, ∑ x_2 ∈ range 25, ∑ x_3 ∈ range nD, ∑ x_4 ∈ range nD, gm x_2 x_3 x_4 * ⟪dd u x x_1 (x_2 / 5) (x_2 % 5), ((car.a x_1) (V x_4)) (((car.a x) (U x_3)) u)⟫ = ∑ s, ∑ a ∈ range nD, ⟪T s a, ((car.a s) (U a)) u⟫
    · simp only [← hT, sum_inner, car.adj, hv]; lsimp; insimp; /-> ⊢ … = ∑ x, ∑ x_1 ∈ range nD, ∑ x_2 ∈ range 25, ∑ x_3, ∑ x_4 ∈ range nD, gm x_2 x_1 x_4 * ⟪dd u x x_3 (x_2 / 5) (x_2 % 5), ((car.a x_3) (V x_4)) (((car.a x) (U x_1)) u)⟫ -/ sumring
  have g : Σ[p q < MM] (hd p q - 73*(1+eK)*KS p q) * gm1 u p q = ∑ s, vq MM hd (fun q => car.a s (phL q) u) - 73*(1+eK) * ∑ s, vq MM KS (fun q => car.a s (phL q) u) := by
    simp only [sub_mul, sum_sub_distrib, gm1, vq]; congr 1 <;> sumring
  rw [cr, g]; simp only [Fintype.sum_bool, sum_add_distrib] at O X ⊢
  --> X : ((vq nD NN fun a => T true a) + vq nD NN fun a => T false a) ≤ … + 73 * ((∑ x ∈ range 25, vq nD NN fun a => ((car.a true) (v x a)) u) + ∑ x ∈ range 25, vq nD NN fun a => ((car.a false) (v x a)) u)
  --> ⊢ (long)
  linarith only [O, X, K true, K false, W (fun a => car.a true (U a) u) (T true), W (fun a => car.a false (U a) u) (T false)]
end BH
end

/-! ## Low -/
set_option autoImplicit false
set_option maxHeartbeats 800000
noncomputable section
namespace BH
open MeasureTheory Finset Real
open scoped RealInnerProductSpace Nat
open Numerics
lemma ER_eq (h : Facts) (p q r s) : ER p q r s = E4 adL (phL p) (phL q) (phL r) (phL s) := by
  obtain ⟨F, hF⟩ : ∃ F : ℕ → ℕ → ℕ → ℕ → ℝ, ∀ p q r s, F p q r s = can nL JL fun a b c d => (CL p a * CL q b + CL q a * CL p b) * (CL r c * CL s d + CL s c * CL r d) := ⟨_, fun _ _ _ _ => rfl⟩
  have q4 (r s p q) (l : s ≤ r) (k : q ≤ p) : Q4 r s p q = F p q r s := by
    rw [hF, Q4, if_pos ⟨l, k⟩]; refine rc fun a ha => ?_
    --> a : ℕ;  ha : a < nL
    --> ⊢ CL p a * Q3 r s a q + CL q a * Q3 r s a p = ∑ b ∈ range (a + 1), wt a b * ∑ c ∈ range (a + 1), wt a c * ∑ d ∈ range (c + 1), wt c d * (JL a b c d * (fun a b c d => (CL p a * CL q b + CL q a * CL p b) * (CL r c * CL s d + CL s c * CL r d)) a b c d)
    simp only [Q3, l, if_true]; rw [mul_sum, mul_sum, ← sum_add_distrib]; refine rc fun b hb => ?_
    --> b : ℕ;  hb : b < a + 1
    --> ⊢ CL p a * (Cw q a b * Q2 (ixL a b) r s) + CL q a * (Cw p a b * Q2 (ixL a b) r s) = wt a b * ∑ x ∈ range (a + 1), wt a x * ∑ x_1 ∈ range (x + 1), wt x x_1 * (JL a b x x_1 * ((CL p a * CL q b + CL q a * CL p b) * (CL r x * CL s x_1 + CL s x * CL r x_1)))
    have e : paL (ixL a b) = a := by rw [(f_ixL h a ha b (by omega)).2.1]; /-> ⊢ max a b = a -/ omega
    simp only [Q2, l, if_true, e, mul_sum (range (a+1)), ← sum_add_distrib]; refine rc fun c hc => ?_
    --> c : ℕ;  hc : c < a + 1
    --> ⊢ CL p a * (Cw q a b * (CL r c * Q1 (ixL a b) c s + CL s c * Q1 (ixL a b) c r)) + CL q a * (Cw p a b * (CL r c * Q1 (ixL a b) c s + CL s c * Q1 (ixL a b) c r)) = wt a b * (wt a c * ∑ x ∈ range (c + 1), wt c x * (JL a b c x * ((CL p a * CL q b + CL q a * CL p b) * (CL r c * CL s x + CL s c * CL r x))))
    simp only [Q1, e, show c ≤ a by omega, if_true, mul_sum, ← sum_add_distrib]; refine rc fun d hd => ?_
    --> d : ℕ;  hd : d < c + 1
    --> ⊢ CL p a * (Cw q a b * (CL r c * (wt a c * (Cw s c d * IL (ixL a b) (ixL c d))) + CL s c * (wt a c * (Cw r c d * IL (ixL a b) (ixL c d))))) + CL q a * (Cw p a b * (CL r c * (wt a c * (Cw s c d * IL (ixL a b) (ixL c d))) + CL s c * (wt a c * (Cw r c d * IL (ixL a b) (ixL c d))))) = wt a b * (wt a c * (wt c d * (JL a b c d * ((CL p a * CL q b + CL q a * CL p b) * (CL r c * CL s d + CL s c * CL r d)))))
    rw [IL, IcL_eq h ha (by omega) (by omega) (by omega)]; unfold Cw; /-> ⊢ CL p a * (wt a b * CL q b * (CL r c * (wt a c * (wt c d * CL s d * JL a b c d)) + CL s c * (wt a c * (wt c d * CL r d * JL a b c d)))) + CL q a * (wt a b * CL p b * (CL r c * (wt a c * (wt c d * CL s d * JL a b c d)) + CL s c * (wt a c * (wt c d * CL r d * JL a b c d)))) = … -/ ring
  have q5 (p q r s) : Q5 p q r s = F p q r s := by
    rw [Q5, q4 _ _ _ _ min_le_max min_le_max, mm_eq (f := F _ _) fun _ _ => by simp only [hF, add_comm]]
    --> ⊢ F (max p q) (min p q) r s = F p q r s
    exact mm_eq (f := fun p q => F p q r s) (fun _ _ => by simp only [hF, add_comm]) p q
  simp only [ER, q5, hF, phL, E4_sum]
  --> ⊢ ((can nL JL fun a b c d => (CL p a * CL q b + CL q a * CL p b) * (CL r c * CL s d + CL s c * CL r d)) + can nL JL fun a b c d => (CL r a * CL s b + CL s a * CL r b) * (CL p c * CL q d + CL q c * CL p d)) = ∑ a ∈ range nL, ∑ b ∈ range nL, ∑ c ∈ range nL, ∑ d ∈ range nL, E4 adL (gs (giL a)) (gs (giL b)) (gs (giL c)) (gs (giL d)) * (CL p a * CL q b * CL r c * CL s d)
  refine Eq.trans ?_ (can_sum _ JL _ (fun _ _ _ _ => E4_1 ..) fun _ _ _ _ => E4_3 _ swL ..).symm
  --> ⊢ … = can nL JL fun a b c d => CL p a * CL q b * CL r c * CL s d + CL p b * CL q a * CL r c * CL s d + CL p a * CL q b * CL r d * CL s c + CL p b * CL q a * CL r d * CL s c + (CL p c * CL q d * CL r a * CL s b + CL p c * CL q d * CL r b * CL s a + CL p d * CL q c * CL r a * CL s b + CL p d * CL q c * CL r b * CL s a)
  simp only [can, mul_sum, ← sum_add_distrib]; sumring
def pt (p q : ℕ) : PS := phL p ⊗ₜ phL q
lemma KP_eq (h : Facts) {m} (hm : m < 25) : (∀ p q, KP m p q = B2 adL (gT m) (pt p q)) ∧ ∀ k, Rgg m k = B2 adL (gT m) (gT k) := by
  have ex (m) : gT m = Σ[k l < nL] YA m k l • (gs k ⊗ₜ[ℝ] gs l) + Σ[e < nE] cE m e • (gs (oE+e) ⊗ₜ[ℝ] gs (oE+e)) := by
    rw [gT, rc fun a ha => (gm_row m ha fun b => Df a ⊗ₜ[ℝ] Df b).symm, nD, sum_range_add]; refine congrArg₂ (·+·) ?_ (by simp [Df])
    --> ⊢ (∑ x ∈ range nL, if x < nL then ∑ c ∈ range nL, YY m x c • Df x ⊗ₜ[ℝ] Df c else cE m (x - nL) • Df x ⊗ₜ[ℝ] Df x) = …
    trans Σ[a b < nL] YY m a b • (phL a ⊗ₜ[ℝ] phL b)
    --> ⊢ … = ∑ a ∈ range nL, ∑ b ∈ range nL, YY m a b • phL a ⊗ₜ[ℝ] phL b
    · exact rc fun a ha => by rw [if_pos ha]; /-> a : ℕ;  ha : a < nL  ⊢ ∑ c ∈ range nL, YY m a c • Df a ⊗ₜ[ℝ] Df c = ∑ b ∈ range nL, YY m a b • phL a ⊗ₜ[ℝ] phL b -/ exact rc fun b hb => by simp [Df, ha, hb]
    --> ⊢ ∑ a ∈ range nL, ∑ b ∈ range nL, YY m a b • phL a ⊗ₜ[ℝ] phL b = …
    simp only [phL, giL, YA, YA1, TensorProduct.sum_tmul, TensorProduct.tmul_sum, TensorProduct.smul_tmul_smul, mul_sum, smul_sum, sum_smul, smul_smul, mul_left_comm (YY _ _ _)]; /-> ⊢ ∑ x ∈ range nL, ∑ x_1 ∈ range nL, ∑ x_2 ∈ range nL, ∑ x_3 ∈ range nL, (CL x x_3 * (YY m x x_1 * CL x_1 x_2)) • gs x_3 ⊗ₜ[ℝ] gs x_2 = ∑ x ∈ range nL, ∑ x_1 ∈ range nL, ∑ x_2 ∈ range nL, ∑ i ∈ range nL, (CL x_2 x * (YY m x_2 i * CL i x_1)) • gs x ⊗ₜ[ℝ] gs x_1 -/ sumby with_reducible rfl
  have B (m a b) : B2 adL (gT m) (gs a ⊗ₜ gs b) = Σ[k l < nL] YA m k l * JL k a l b + Σ[e < nE] cE m e * JL (oE+e) a (oE+e) b := by rw [ex, map_add, LinearMap.add_apply]; lsimp; /-> ⊢ ∑ x ∈ range nL, ∑ x_1 ∈ range nL, YA m x x_1 * ((B2 adL) (gs x ⊗ₜ[ℝ] gs x_1)) (gs a ⊗ₜ[ℝ] gs b) + ∑ x ∈ range nE, cE m x * ((B2 adL) (gs (oE + x) ⊗ₜ[ℝ] gs (oE + x))) (gs a ⊗ₜ[ℝ] gs b) = … -/ rfl
  have j1 (a b c d) : JL b a d c = JL a b c d := B2_symm ..
  have j2 (a b c d) : JL c d a b = JL a b c d := E4_3 _ swL ..
  let Mi (i j : ℕ) := gl j = gl i ∧ gx j = gx i ∧ gy j = gy i ∧ gz j = -gz i
  have jm {a b c d a' b' c' d'} (m1 : Mi a a') (m2 : Mi b b') (m3 : Mi c c') (m4 : Mi d d') : JL a' b' c' d' = JL a b c d := by
    have z (a b c d e : ℝ) : (a * -b + c * -d)/e = -((a*b+c*d)/e) := by ring
    have y (a b c d : ℝ) : sq3 a b (-c - -d) = sq3 a b (c-d) := by unfold sq3; ring
    simp only [Mi] at m1 m2 m3 m4
    --> m1 : gl a' = gl a ∧ gx a' = gx a ∧ gy a' = gy a ∧ gz a' = -gz a
    --> m2 : gl b' = gl b ∧ gx b' = gx b ∧ gy b' = gy b ∧ gz b' = -gz b
    --> m3 : gl c' = gl c ∧ gx c' = gx c ∧ gy c' = gy c ∧ gz c' = -gz c
    --> m4 : gl d' = gl d ∧ gx d' = gx d ∧ gy d' = gy d ∧ gz d' = -gz d
    simp only [← I4L_eq, I4L, giL, SL, WL, XL, YL, ZL, ovl, pK, pA, pX, pY, pZ, gd, gn, ga, m1, m2, m3, m4, z, y]
  have mi {a} (ha : a < nL) : Mi a (miL a) := (f_miL h a ha).2
  have re (a b e) (ha : a < nL) (hb : b < nL) (he : e < nE) : RE a b e = JL (oE+e) a (oE+e) b := by
    have this (a b e) (l : e ≤ me e) : RE1 a b e = JL (oE+e) a (oE+e) b := by
      rw [RE1, RE0, if_pos ⟨min_le_max, l⟩, I4L_eq]; /-> ⊢ JL (oE + e) (max a b) (oE + e) (min a b) = JL (oE + e) a (oE + e) b -/ exact mm_eq (f := fun k l => JL _ k _ l) (fun _ _ => j2 ..) a b
    obtain ⟨i, k⟩ := f_me h e he
    --> i : me (me e) = e
    --> k : gl (oE + me e) = gl (oE + e) ∧ gx (oE + me e) = gx (oE + e) ∧ gy (oE + me e) = gy (oE + e) ∧ gz (oE + me e) = -gz (oE + e)
    unfold RE; split_ifs with l
    --> l : e ≤ me e  ⊢ RE1 a b e = JL (oE + e) a (oE + e) b
    · exact this a b e l
    --> l : ¬e ≤ me e  ⊢ RE1 (miL a) (miL b) (me e) = JL (oE + e) a (oE + e) b
    · rw [this _ _ _ (by omega)]; /-> ⊢ JL (oE + me e) (miL a) (oE + me e) (miL b) = JL (oE + e) a (oE + e) b -/ exact jm k (mi ha) k (mi hb)
  have k0 (m a b) (ha : a < nL) (l : b ≤ a) (c : a+b ≤ miL a+miL b) : KG0 a b m = Σ[k l < nL] YA m k l * JL k a l b := by
    rw [KG0, if_pos ⟨l, c⟩]
    --> ⊢ ∑ k ∈ range nL, KGr m k (ixL a k) b = ∑ k ∈ range nL, ∑ l ∈ range nL, YA m k l * JL k a l b
    exact rc fun k hk => rc fun i hi => by rw [IL, IcL_eq h ha hk (by omega) hi, j1]
  have k1 (a b) (ha : a < nL) (hb : b < nL) (c : a+b ≤ miL a+miL b) : KG1 a b m = Σ[k l < nL] YA m k l * JL k a l b := by
    unfold KG1; split_ifs with l
    --> l : b ≤ a  ⊢ KG0 a b m = ∑ k ∈ range nL, ∑ l ∈ range nL, YA m k l * JL k a l b
    · exact k0 m a b ha l c
    --> l : ¬b ≤ a  ⊢ KG0 b a (ms m) = ∑ k ∈ range nL, ∑ l ∈ range nL, YA m k l * JL k a l b
    rw [k0 _ b a hb (by omega) (by omega)]; refine pull1 fun k _ => pull0 fun l _ => congrArg₂ (·*·) ?_ (j2 ..)
    --> k : ℕ;  x✝¹ : k ∈ range nL;  l : ℕ;  x✝ : l ∈ range nL  ⊢ YA (ms m) l k = YA m k l
    simp only [YA, YA1, YYs hm]; /-> ⊢ ∑ x ∈ range nL, CL x l * ∑ x_1 ∈ range nL, YY m x_1 x * CL x_1 k = ∑ a ∈ range nL, CL a k * ∑ b ∈ range nL, YY m a b * CL b l -/ sumring
  have kg (a b) (ha : a ∈ range nL) (hb : b ∈ range nL) : KG m a b = B2 adL (gT m) (gs a ⊗ₜ gs b) := by
    rw [mem_range] at ha hb; rw [B, KG]; refine congrArg₂ (·+·) ?_ (rc fun e he => by rw [re a b e ha hb he])
    --> ha : a < nL;  hb : b < nL
    --> ⊢ (if a + b ≤ miL a + miL b then KG1 a b m else sm m * KG1 (miL a) (miL b) m) = ∑ k ∈ range nL, ∑ l ∈ range nL, YA m k l * JL k a l b
    split_ifs with l
    --> l : a + b ≤ miL a + miL b  ⊢ KG1 a b m = ∑ k ∈ range nL, ∑ l ∈ range nL, YA m k l * JL k a l b
    · exact k1 a b ha hb l
    --> l : ¬a + b ≤ miL a + miL b
    --> ⊢ sm m * KG1 (miL a) (miL b) m = ∑ k ∈ range nL, ∑ l ∈ range nL, YA m k l * JL k a l b
    obtain ⟨s1, s2⟩ := f_sym h
    --> s1 : ∀ i < nL, miL (miL i) = i ∧ ∀ p < nL, CL p (miL i) = sg p * CL p i
    --> s2 : ∀ m < 25, ∀ a < nL, ∀ b < nL, YY m a b * (sg a * sg b * sm m) = YY m a b
    have ms (f : ℕ → ℝ) : Σ[k < nL] f k = Σ[k < nL] f (miL k) := by
      refine sum_nbij' miL miL ?_ ?_ ?_ ?_ ?_ <;> simp +contextual [fun i hi => (s1 i hi).1, fun i hi => (f_miL h i hi).1]
    rw [k1 _ _ (f_miL h a ha).1 (f_miL h b hb).1 (by rw [(s1 a ha).1, (s1 b hb).1]; omega), ms, mul_sum]; refine rc fun k hk => ?_
    --> k : ℕ;  hk : k < nL
    --> ⊢ sm m * ∑ l ∈ range nL, YA m (miL k) l * JL (miL k) (miL a) l (miL b) = ∑ l ∈ range nL, YA m k l * JL k a l b
    rw [ms, mul_sum]; refine rc fun i hi => ?_
    --> i : ℕ;  hi : i < nL
    --> ⊢ sm m * (YA m (miL k) (miL i) * JL (miL k) (miL a) (miL i) (miL b)) = YA m k i * JL k a i b
    rw [jm (mi hk) (mi ha) (mi hi) (mi hb), ← mul_assoc]; refine congrArg (· * JL k a i b) ?_
    --> ⊢ sm m * YA m (miL k) (miL i) = YA m k i
    simp only [YA, YA1, mul_sum]; refine rc fun p hp => rc fun q hq => ?_
    --> p : ℕ;  hp : p < nL;  q : ℕ;  hq : q < nL
    --> ⊢ sm m * (CL p (miL k) * (YY m p q * CL q (miL i))) = CL p k * (YY m p q * CL q i)
    rw [(s1 k hk).2 p hp, (s1 i hi).2 q hq]; /-> ⊢ sm m * (sg p * CL p k * (YY m p q * (sg q * CL q i))) = CL p k * (YY m p q * CL q i) -/ linear_combination CL p k * CL q i * s2 m hm p hp q hq
  have ke (e) (he : e ∈ range nE) : KE e m = B2 adL (gT m) (gs (oE+e) ⊗ₜ gs (oE+e)) := by
    rw [B]; refine congrArg₂ (·+·) (rc fun k hk => rc fun l hl => congrArg _ ?_) (rc fun f _ => congrArg _ ?_)
    --> k : ℕ;  hk : k < nL;  l : ℕ;  hl : l < nL  ⊢ RE k l e = JL k (oE + e) l (oE + e)
    · rw [re k l e hk hl (mem_range.1 he), j1]
    --> f : ℕ;  x✝ : f < nE  ⊢ REE e f = JL (oE + f) (oE + e) (oE + f) (oE + e)
    · rw [j1, ← I4L_eq]; /-> ⊢ REE e f = I4L (oE + e) (oE + f) (oE + e) (oE + f) -/ simp [I4L, REE, SL, WL, giL, sq3]
  refine ⟨fun p q => ?_, fun k => ?_⟩
  --> p q : ℕ  ⊢ KP m p q = ((B2 adL) (gT m)) (pt p q)
  · simp +contextual only [KP, KP1, kg]; simp only [pt, phL, giL, TensorProduct.sum_tmul, TensorProduct.tmul_sum, TensorProduct.smul_tmul_smul]; lsimp; /-> ⊢ ∑ x ∈ range nL, CL p x * ∑ x_1 ∈ range nL, CL q x_1 * ((B2 adL) (gT m)) (gs x ⊗ₜ[ℝ] gs x_1) = ∑ x ∈ range nL, ∑ x_1 ∈ range nL, CL p x_1 * CL q x * ((B2 adL) (gT m)) (gs x_1 ⊗ₜ[ℝ] gs x) -/ sumring
  --> k : ℕ
  · rw [ex k, map_add]; lsimp; /-> ⊢ Rgg m k = ∑ x ∈ range nL, ∑ x_1 ∈ range nL, YA k x x_1 * ((B2 adL) (gT m)) (gs x ⊗ₜ[ℝ] gs x_1) + ∑ x ∈ range nE, cE k x * ((B2 adL) (gT m)) (gs (oE + x) ⊗ₜ[ℝ] gs (oE + x)) -/ simp +contextual only [Rgg, kg, ke]
lemma tsum2 (h : Facts) (f : ℕ → ℕ → ℝ) : Σ[p q < MM] f p q = Σ[t < NT] f (tp t) (tq t) := by
  rw [← sum_product']; have a := f_tv h; have b := f_tp h
  --> a : ∀ p < MM, ∀ q < MM, tv p q < NT ∧ tp (tv p q) = p ∧ tq (tv p q) = q
  --> b : ∀ t < NT, tp t < MM ∧ tq t < MM ∧ tv (tp t) (tq t) = t
  --> ⊢ ∑ x ∈ range MM ×ˢ range MM, f x.1 x.2 = ∑ t ∈ range NT, f (tp t) (tq t)
  refine sum_nbij' (fun p => tv p.1 p.2) (fun t => (tp t, tq t)) ?_ ?_ ?_ ?_ ?_ <;> simp +contextual [a, b]
lemma sw_ok (h : Facts) {t} (l : t < NT) : sw t < NT ∧ tp (sw t) = tq t ∧ tq (sw t) = tp t ∧ sw (sw t) = t := by
  obtain ⟨a, b, c⟩ := f_tp h t l
  --> a : tp t < MM;  b : tq t < MM;  c : tv (tp t) (tq t) = t
  simp [sw, f_tv h _ b _ a, c]
lemma sw_sum (h : Facts) (f : ℕ → ℕ → ℝ) : Σ[t < NT] f t (sw t) = Σ[t < NT] f (sw t) t := by
  refine sum_nbij' sw sw ?_ ?_ ?_ ?_ ?_ <;> simp +contextual [sw_ok h]
lemma jsum (h : Facts) (f g : ℕ → ℝ) : Σ[t < NT] f t * (al t * g t + be t * g (sw t)) = Σ[t < NT] (al t * f t + be (sw t) * f (sw t)) * g t := by
  simp only [mul_add, add_mul, sum_add_distrib]; rw [sw_sum h fun t s => f t * (be t * g s)]; /-> ⊢ ∑ x ∈ range NT, f x * (al x * g x) + ∑ t ∈ range NT, f (sw t) * (be (sw t) * g t) = ∑ x ∈ range NT, al x * f x * g x + ∑ x ∈ range NT, be (sw x) * f (sw x) * g x -/ sumall
lemma bsum (h : Facts) {t} (l : t < NT) (f : ℕ → ℝ) : Σ[v < NT] Cb t v * f v = Σ[k < ld (lo t)] ((Cn t k : ℝ) - 262144) * f (lo t + k) := by
  obtain ⟨a, b⟩ := f_lo h t l
  --> a : lo t + ld (lo t) ≤ NT
  --> b : ∀ u < NT, lo t = lo u ∧ lo t ≤ u ∧ u < lo t + ld (lo t) ∨ lo t ≠ lo u ∧ (u < lo t ∨ lo t + ld (lo t) ≤ u)
  simp only [Cb, ite_mul, zero_mul]
  --> ⊢ (∑ v ∈ range NT, if lo t = lo v then (↑(Cn t (v - lo t)) - 262144) * f v else 0) = …
  rw [← sum_filter, show filter (fun v => lo t = lo v) (range NT) = Ico (lo t) (lo t + ld (lo t)) by ext v; have := b v; simp only [mem_filter, mem_range, mem_Ico]; omega, sum_Ico_eq_sum_range]; /-> ⊢ ∑ k ∈ range (lo t + ld (lo t) - lo t), (↑(Cn t (lo t + k - lo t)) - 262144) * f (lo t + k) = … -/ simp
lemma CRC_eq (h : Facts) {t u} (ht : t < NT) (hu : u < NT) : CRC t u = Σ[v < NT] Cb u v * Σ[w < NT] Cb t w * Rb v w := by
  have L {t k} (l : t < NT) (hk : k < ld (lo t)) : lo (lo t + k) = lo t := by obtain ⟨a, b⟩ := f_lo h t l; have := b (lo t + k); /-> a : lo t + ld (lo t) ≤ NT;  b : ∀ u < NT, lo t = lo u ∧ lo t ≤ u ∧ u < lo t + ld (lo t) ∨ lo t ≠ lo u ∧ (u < lo t ∨ lo t + ld (lo t) ≤ u);  this : lo t + k < NT → lo t = lo (lo t + k) ∧ lo t ≤ lo t + k ∧ lo t + k < lo t + ld (lo t) ∨ lo t ≠ lo (lo t + k) ∧ (lo t + k < lo t ∨ lo t + ld (lo t) ≤ lo t + k) -/ omega
  have D (n) (a b : ℕ → ℕ) (A B : ℝ) : Σ[k < n] ((a k : ℝ) - A) * ((b k : ℝ) - B) = Σ[k < n] (a k : ℝ) * b k + n*A*B - B * Σ[k < n] (a k : ℝ) - A * Σ[k < n] (b k : ℝ) := by
    simp only [mul_sub, sub_mul, sum_sub_distrib, ← mul_sum, ← sum_mul]; simp; /-> ⊢ ∑ x ∈ range n, ↑(a x) * ↑(b x) - A * ∑ i ∈ range n, ↑(b i) - ((∑ i ∈ range n, ↑(a i)) * B - A * (↑n * B)) = … - B * ∑ i ∈ range n, ↑(a i) - A * ∑ i ∈ range n, ↑(b i) -/ ring
  rw [bsum h hu]; simp only [bsum h ht, CRC]; split_ifs with e
  --> e : lo t = lo u
  --> ⊢ ↑(∑ k ∈ range (ld (lo t)), CR t k * Cn u k) + ↑(ld (lo t)) * 8589934592 * 262144 - 262144 * ↑(sCR t) - 8589934592 * ↑(sC u) = ∑ x ∈ range (ld (lo u)), (↑(Cn u x) - 262144) * ∑ k ∈ range (ld (lo t)), (↑(Cn t k) - 262144) * Rb (lo u + x) (lo t + k)
  · trans Σ[k < ld (lo t)] ((CR t k : ℝ) - 8589934592) * ((Cn u k : ℝ) - 262144)
    --> ⊢ … = ∑ k ∈ range (ld (lo t)), (↑(CR t k) - 8589934592) * (↑(Cn u k) - 262144)
    · rw [D, sCR, sC, e]; push_cast; /-> ⊢ ∑ x ∈ range (ld (lo u)), ↑(CR t x) * ↑(Cn u x) + ↑(ld (lo u)) * 8589934592 * 262144 - 262144 * ∑ x ∈ range (ld (lo u)), ↑(CR t x) - 8589934592 * ∑ x ∈ range (ld (lo u)), ↑(Cn u x) = ∑ k ∈ range (ld (lo u)), ↑(CR t k) * ↑(Cn u k) + ↑(ld (lo u)) * 8589934592 * 262144 - 262144 * ∑ k ∈ range (ld (lo u)), ↑(CR t k) - 8589934592 * ∑ k ∈ range (ld (lo u)), ↑(Cn u k) -/ ring
    --> ⊢ ∑ k ∈ range (ld (lo t)), (↑(CR t k) - 8589934592) * (↑(Cn u k) - 262144) = …
    rw [← e]; refine rc fun k hk => ?_
    --> k : ℕ;  hk : k < ld (lo t)
    --> ⊢ … = (↑(Cn u k) - 262144) * ∑ k_1 ∈ range (ld (lo t)), (↑(Cn t k_1) - 262144) * Rb (lo t + k) (lo t + k_1)
    rw [mul_comm]; congr 1
    --> ⊢ ↑(CR t k) - 8589934592 = ∑ k_1 ∈ range (ld (lo t)), (↑(Cn t k_1) - 262144) * Rb (lo t + k) (lo t + k_1)
    rw [rc fun j hj => by rw [Rb, L ht hk, L ht hj, if_pos rfl, Nat.add_sub_cancel_left], D]
    --> ⊢ ↑(CR t k) - 8589934592 = ∑ k_1 ∈ range (ld (lo t)), ↑(Cn t k_1) * ↑(Rn (lo t + k) k_1) + ↑(ld (lo t)) * 262144 * 1048576 - 1048576 * ∑ k ∈ range (ld (lo t)), ↑(Cn t k) - 262144 * ∑ k_1 ∈ range (ld (lo t)), ↑(Rn (lo t + k) k_1)
    have p := f_CR h t ht k hk
    --> p : 0 < CR t k
    rw [CR, if_pos hk, CR0] at p ⊢
    --> p : 0 < ∑ k_1 ∈ range (ld (lo t)), Cn t k_1 * Rn (lo t + k) k_1 + ld (lo t) * 274877906944 + 8589934592 - (1048576 * sC t + 262144 * sR (lo t + k))
    --> ⊢ ↑(∑ k_1 ∈ range (ld (lo t)), Cn t k_1 * Rn (lo t + k) k_1 + ld (lo t) * 274877906944 + 8589934592 - (1048576 * sC t + 262144 * sR (lo t + k))) - 8589934592 = …
    rw [Nat.cast_sub (Nat.lt_of_sub_pos p).le, sC, sR, L ht hk]; push_cast; /-> ⊢ ∑ x ∈ range (ld (lo t)), ↑(Cn t x) * ↑(Rn (lo t + k) x) + ↑(ld (lo t)) * 274877906944 + 8589934592 - (1048576 * ∑ x ∈ range (ld (lo t)), ↑(Cn t x) + 262144 * ∑ x ∈ range (ld (lo t)), ↑(Rn (lo t + k) x)) - 8589934592 = … -/ ring
  --> e : ¬lo t = lo u
  --> ⊢ 0 = ∑ x ∈ range (ld (lo u)), (↑(Cn u x) - 262144) * ∑ k ∈ range (ld (lo t)), (↑(Cn t k) - 262144) * Rb (lo u + x) (lo t + k)
  · exact (rz fun k hk => by rw [rz fun j hj => by rw [Rb, L hu hk, L ht hj, if_neg (Ne.symm e), mul_zero], mul_zero]).symm
def et (t : ℕ) : PS := al t • pt (tp t) (tq t) + be t • pt (tp (sw t)) (tq (sw t))
def yv (A : PS →ₗ[ℝ] FV) (v : ℕ) : FV := Σ[t < NT] (Cb t v / 2048) • A (et t)
lemma baz (h : Facts) (A : PS →ₗ[ℝ] FV) (d : ℕ → FV) :
    2 * (Σ[t v < NT] (al t * Wj t v + be (sw t) * Wj (sw t) v) * ⟪A (pt (tp t) (tq t)), A (pt (tp v) (tq v))⟫
      - Σ[m < 25] Σ[v < NT] (al v * CG m v + be (sw v) * CG m (sw v)) * ⟪d m, A (pt (tp v) (tq v))⟫ + Σ[m < 25] ⟪d m, A (gT m)⟫) - vq 25 Rgg d ≤
    2 * ∑ i ∈ (range NT).disjSum (range 25), ⟪Sum.elim (yv A) d i, A (Sum.elim et gT i)⟫
      - ∑ i ∈ (range NT).disjSum (range 25), ∑ j ∈ (range NT).disjSum (range 25), B2 adL (Sum.elim et gT i) (Sum.elim et gT j) * ⟪Sum.elim (yv A) d i, Sum.elim (yv A) d j⟫ := by
  simp only [sum_disjSum, Sum.elim_inl, Sum.elim_inr, sum_add_distrib]
  --> ⊢ … ≤ 2 * (∑ x ∈ range NT, ⟪yv A x, A (et x)⟫ + ∑ m ∈ range 25, ⟪d m, A (gT m)⟫) - (∑ x ∈ range NT, ∑ x_1 ∈ range NT, ((B2 adL) (et x)) (et x_1) * ⟪yv A x, yv A x_1⟫ + ∑ x ∈ range 25, ∑ x_1 ∈ range NT, ((B2 adL) (gT x)) (et x_1) * ⟪d x, yv A x_1⟫ + (∑ x ∈ range NT, ∑ x_1 ∈ range 25, ((B2 adL) (et x)) (gT x_1) * ⟪yv A x, d x_1⟫ + ∑ x ∈ range 25, ∑ x_1 ∈ range 25, ((B2 adL) (gT x)) (gT x_1) * ⟪d x, d x_1⟫))
  have a1 : vq 25 Rgg d = Σ[m k < 25] B2 adL (gT m) (gT k) * ⟪d m, d k⟫ := rc fun m hm => by simp only [(KP_eq h hm).2]
  have a2 : Σ[t < NT] Σ[m < 25] B2 adL (et t) (gT m) * ⟪yv A t, d m⟫ = Σ[m < 25] Σ[t < NT] B2 adL (gT m) (et t) * ⟪d m, yv A t⟫ := pull1 fun _ _ => pull0 fun _ _ => by rw [B2_symm, real_inner_comm]
  have J (x : FV) (f : ℕ → ℝ) : Σ[t < NT] (al t * f t + be (sw t) * f (sw t)) * ⟪x, A (pt (tp t) (tq t))⟫ = Σ[t < NT] f t * ⟪x, A (et t)⟫ := by rw [← jsum h]; /-> ⊢ ∑ t ∈ range NT, f t * (al t * ⟪x, A (pt (tp t) (tq t))⟫ + be t * ⟪x, A (pt (tp (sw t)) (tq (sw t)))⟫) = ∑ t ∈ range NT, f t * ⟪x, A (et t)⟫ -/ wick [et]
  have a3 : Σ[m < 25] Σ[v < NT] (al v * CG m v + be (sw v) * CG m (sw v)) * ⟪d m, A (pt (tp v) (tq v))⟫ = Σ[m < 25] Σ[t < NT] B2 adL (gT m) (et t) * ⟪d m, yv A t⟫ := rc fun m hm => by
    --> m : ℕ;  hm : m < 25  ⊢ … = ∑ t ∈ range NT, ((B2 adL) (gT m)) (et t) * ⟪d m, yv A t⟫
    have this (t) : B2 adL (gT m) (et t) = KZ m t := by simp only [KZ, (KP_eq h hm).1, et, map_add, map_smul, smul_eq_mul]
    rw [J, rc fun t ht => by rw [CG, ← bsum h ht]]; simp only [this, yv]; insimp; /-> ⊢ ∑ i ∈ range NT, (∑ v ∈ range NT, Cb i v * KZ m v) / 2048 * ⟪d m, A (et i)⟫ = ∑ x ∈ range NT, KZ m x * ∑ x_1 ∈ range NT, Cb x_1 x / 2048 * ⟪d m, A (et x_1)⟫ -/ sumring
  have a4 : 0 ≤ vq NT Rb (yv A) / 524288 - Σ[t v < NT] B2 adL (et t) (et v) * ⟪yv A t, yv A v⟫ := (vq_nn (f_Rb h) (yv A)).trans_eq (by
    --> ⊢ vq NT (fun t u => Rb t u / 524288 - (al t * Rj t u + be t * Rj (sw t) u)) (yv A) = vq NT Rb (yv A) / 524288 - ∑ t ∈ range NT, ∑ v ∈ range NT, ((B2 adL) (et t)) (et v) * ⟪yv A t, yv A v⟫
    simp only [vq, sum_div, ← sum_sub_distrib]; refine rc fun t _ => rc fun v _ => ?_
    --> t : ℕ;  x✝¹ : t < NT;  v : ℕ;  x✝ : v < NT
    --> ⊢ (Rb t v / 524288 - (al t * Rj t v + be t * Rj (sw t) v)) * ⟪yv A t, yv A v⟫ = Rb t v * ⟪yv A t, yv A v⟫ / 524288 - …
    simp only [Rj, Rd, ER_eq h, E4, et, pt, map_add, map_smul, LinearMap.add_apply, LinearMap.smul_apply, smul_eq_mul]; ring)
  have a5 : Σ[t v < NT] (al t * Wj t v + be (sw t) * Wj (sw t) v) * ⟪A (pt (tp t) (tq t)), A (pt (tp v) (tq v))⟫ = Σ[t < NT] ⟪yv A t, A (et t)⟫ - vq NT Rb (yv A) / 1048576 := by
    trans Σ[t v < NT] Wj t v * ⟪A (et t), A (pt (tp v) (tq v))⟫
    --> ⊢ … = ∑ t ∈ range NT, ∑ v ∈ range NT, Wj t v * ⟪A (et t), A (pt (tp v) (tq v))⟫
    · rw [sum_comm]; refine (pull1 fun v _ => ?_).symm
      --> v : ℕ;  x✝ : v ∈ range NT
      --> ⊢ ∑ b ∈ range NT, Wj b v * ⟪A (et b), A (pt (tp v) (tq v))⟫ = ∑ x ∈ range NT, (al x * Wj x v + be (sw x) * Wj (sw x) v) * ⟪A (pt (tp x) (tq x)), A (pt (tp v) (tq v))⟫
      simp only [real_inner_comm (A (pt (tp v) (tq v)))]; /-> ⊢ ∑ x ∈ range NT, Wj x v * ⟪A (pt (tp v) (tq v)), A (et x)⟫ = ∑ x ∈ range NT, … * ⟪A (pt (tp v) (tq v)), A (pt (tp x) (tq x))⟫ -/ exact (J _ (Wj · v)).symm
    --> ⊢ ∑ t ∈ range NT, ∑ v ∈ range NT, Wj t v * ⟪A (et t), A (pt (tp v) (tq v))⟫ = …
    simp only [Wj, J]
    --> ⊢ ∑ t ∈ range NT, ∑ t_1 ∈ range NT, Wz t t_1 * ⟪A (et t), A (et t_1)⟫ = …
    rw [rc fun t ht => rc fun v hv => by rw [Wz, CRC_eq h ht hv]]; simp only [sub_mul, sum_sub_distrib, vq, yv]; insimp; congr 1
    --> ⊢ ∑ x ∈ range NT, ∑ x_1 ∈ range NT, Cb x x_1 / 2048 * ⟪A (et x), A (et x_1)⟫ = ∑ x ∈ range NT, ∑ x_1 ∈ range NT, Cb x_1 x / 2048 * ⟪A (et x_1), A (et x)⟫
    · sumring
    --> ⊢ ∑ x ∈ range NT, ∑ x_1 ∈ range NT, (∑ v ∈ range NT, Cb x_1 v * ∑ w ∈ range NT, Cb x w * Rb v w) / 4398046511104 * ⟪A (et x), A (et x_1)⟫ = (∑ x ∈ range NT, ∑ x_1 ∈ range NT, Rb x x_1 * ∑ x_2 ∈ range NT, ∑ x_3 ∈ range NT, Cb x_2 x_1 / 2048 * (Cb x_3 x / 2048 * ⟪A (et x_3), A (et x_2)⟫)) / 1048576
    · simp only [mul_sum, sum_mul, sum_div]; /-> ⊢ ∑ x ∈ range NT, ∑ x_1 ∈ range NT, ∑ x_2 ∈ range NT, ∑ i ∈ range NT, Cb x_1 x_2 * (Cb x i * Rb x_2 i) / 4398046511104 * ⟪A (et x), A (et x_1)⟫ = ∑ x ∈ range NT, ∑ x_1 ∈ range NT, ∑ x_2 ∈ range NT, ∑ i ∈ range NT, Rb x x_1 * (Cb x_2 x_1 / 2048 * (Cb i x / 2048 * ⟪A (et i), A (et x_2)⟫)) / 1048576 -/ sumby (rw [real_inner_comm]; ring1)
  linarith only [a1, a2, a3, a4, a5]
lemma posdef (h : Facts) (x : Cf) (y : ℝ) (p : ℕ → ℝ) : 2 * Σ[k < nA] (∑ i, Af k (x i)) * y * p k - Σ[k l < nA] WW k l * (p k * p l) ≤ ∑ i, ∑ j, wf (‖x i - x j‖^2) * y^2 := by
  have K {a : ℝ} (ha : 0 < a) {ι : Type} (s : Finset ι) (z : ι → Space) (c : ι → ℝ) : 0 ≤ ∑ i ∈ s, ∑ j ∈ s, c i * c j * gf a (z j) (z i) := by
    have p : 0 < 2*a+2*a := by positivity
    have := (HasInt.sum s fun i _ => HasInt.sum s fun j _ => (gg_int p (z i) (z j)).mul (c i * c j)).nn fun r => (mul_self_nonneg (∑ i ∈ s, c i * gf (2*a) (z i) r)).trans_eq (by sumring)
    --> this : 0 ≤ ∑ i ∈ s, ∑ i_1 ∈ s, c i * c i_1 * (pre (2 * a) (2 * a) (‖z i - z i_1‖ ^ 2) * vol (2 * a + 2 * a))
    simp only [pre, show 2*a*(2*a)/(2*a+2*a) = a by field_simp; ring] at this
    --> this : 0 ≤ ∑ x ∈ s, ∑ x_1 ∈ s, c x * c x_1 * (rexp (-(a * ‖z x - z x_1‖ ^ 2)) * vol (2 * a + 2 * a))
    simp only [← mul_assoc, ← sum_mul, ← neg_mul] at this
    --> this : 0 ≤ (∑ i ∈ s, ∑ i_1 ∈ s, c i * c i_1 * rexp (-a * ‖z i - z i_1‖ ^ 2)) * vol (2 * a + 2 * a)
    exact nonneg_of_mul_nonneg_left this (vol_pos p)
  have := sum_nonneg fun t (ht : t ∈ range nW) => mul_nonneg (f_wc h t (mem_range.1 ht)) (K (a := wg t) (exp_pos _) (univ.disjSum (range nA)) (Sum.elim x fun k => gP (oF+k)) (Sum.elim (fun _ => -y) fun k => if ft k = t then p k else 0))
  --> this : 0 ≤ ∑ i ∈ range nW, wc i * ∑ i_1 ∈ univ.disjSum (range nA), ∑ j ∈ univ.disjSum (range nA), Sum.elim (fun x => -y) (fun k => if ft k = i then p k else 0) i_1 * Sum.elim (fun x => -y) (fun k => if ft k = i then p k else 0) j * gf (wg i) (Sum.elim x (fun k => gP (oF + k)) j) (Sum.elim x (fun k => gP (oF + k)) i_1)
  simp only [sum_disjSum, Sum.elim_inl, Sum.elim_inr, sum_add_distrib, mul_add] at this
  have g (k) (hk : k ∈ range nA) : ft k < nW ∧ ga (oF+k) = wg (ft k) := (f_ft h k (mem_range.1 hk)).imp id (congrArg rexp)
  have t {a b c d A B C : ℝ} (h : 0 ≤ a+b+(c+d)) (h1 : a = C) (h2 : b = A) (h3 : c = A) (h4 : d = B) : 2*(-A)-B ≤ C := by linarith
  rw [← neg_neg (Σ[k < nA] (∑ i, Af k (x i)) * y * p k)]
  --> ⊢ 2 * - -… - … ≤ …
  refine t this ?_ ?_ ?_ ?_
  --> ⊢ ∑ x_1 ∈ range nW, wc x_1 * ∑ x_2, ∑ x_3, -y * -y * gf (wg x_1) (x x_3) (x x_2) = …
  · unfold wf gf; /-> ⊢ ∑ x_1 ∈ range nW, wc x_1 * ∑ x_2, ∑ x_3, -y * -y * rexp (-wg x_1 * ‖x x_2 - x x_3‖ ^ 2) = ∑ i, ∑ j, (∑ t ∈ range nW, wc t * rexp (-wg t * ‖x i - x j‖ ^ 2)) * y ^ 2 -/ sumring
  --> ⊢ ∑ x_1 ∈ range nW, wc x_1 * ∑ x_2 ∈ range nA, ∑ x_3, (if ft x_2 = x_1 then p x_2 else 0) * -y * gf (wg x_1) (x x_3) (gP (oF + x_2)) = …
  · simp only [mul_sum, sum_mul, ← sum_neg_distrib]
    --> ⊢ ∑ x_1 ∈ range nW, ∑ x_2 ∈ range nA, ∑ i, wc x_1 * (… * gf (wg x_1) (x i) (gP (oF + x_2))) = ∑ x_1 ∈ range nA, ∑ x_2, -((Af x_1) (x x_2) * y * p x_1)
    first | refine pull2 fun k hk => pull1 fun i _ => ?_ | refine pull1 fun k hk => pull1 fun i _ => ?_
    --> k : ℕ;  hk : k ∈ range nA;  i : Fin 10;  x✝ : i ∈ univ
    --> ⊢ ∑ b ∈ range nW, wc b * ((if ft k = b then p k else 0) * -y * gf (wg b) (x i) (gP (oF + k))) = -((Af k) (x i) * y * p k)
    simp [g k hk, Af_ap, gf_symm (A := x i)]; /-> ⊢ wc (ft k) * (p k * y * gf (wg (ft k)) (gP (oF + k)) (x i)) = wc (ft k) * gf (wg (ft k)) (gP (oF + k)) (x i) * y * p k -/ ring
  --> ⊢ ∑ x_1 ∈ range nW, wc x_1 * ∑ x_2, ∑ x_3 ∈ range nA, (-y * if ft x_3 = x_1 then p x_3 else 0) * gf (wg x_1) (gP (oF + x_3)) (x x_2) = …
  · simp only [mul_sum, sum_mul, ← sum_neg_distrib]
    --> ⊢ ∑ x_1 ∈ range nW, ∑ x_2, ∑ i ∈ range nA, wc x_1 * ((-y * if ft i = x_1 then p i else 0) * gf (wg x_1) (gP (oF + i)) (x x_2)) = ∑ x_1 ∈ range nA, ∑ x_2, -((Af x_1) (x x_2) * y * p x_1)
    first | refine pull1 fun k hk => pull1 fun i _ => ?_ | refine pull2 fun k hk => pull1 fun i _ => ?_
    --> k : ℕ;  hk : k ∈ range nA;  i : Fin 10;  x✝ : i ∈ univ
    --> ⊢ ∑ b ∈ range nW, wc b * ((-y * if ft k = b then p k else 0) * gf (wg b) (gP (oF + k)) (x i)) = -((Af k) (x i) * y * p k)
    simp [g k hk, Af_ap, gf_symm (A := x i)]; /-> ⊢ wc (ft k) * (y * p k * gf (wg (ft k)) (gP (oF + k)) (x i)) = wc (ft k) * gf (wg (ft k)) (gP (oF + k)) (x i) * y * p k -/ ring
  --> ⊢ ∑ x ∈ range nW, wc x * ∑ x_1 ∈ range nA, ∑ x_2 ∈ range nA, ((if ft x_1 = x then p x_1 else 0) * if ft x_2 = x then p x_2 else 0) * gf (wg x) (gP (oF + x_2)) (gP (oF + x_1)) = …
  · simp only [mul_sum]; refine pull1 fun k hk => pull1 fun l hl => ?_
    --> k : ℕ;  hk : k ∈ range nA;  l : ℕ;  hl : l ∈ range nA
    --> ⊢ ∑ b ∈ range nW, wc b * (((if ft k = b then p k else 0) * if ft l = b then p l else 0) * gf (wg b) (gP (oF + l)) (gP (oF + k))) = WW k l * (p k * p l)
    by_cases e : ft k = ft l <;> simp [g k hk, g l hl, WW, e, gf, gd_eq]; /-> e : ft k = ft l  ⊢ wc (ft l) * (p k * p l * rexp (-(wg (ft l) * ‖gP (oF + k) - gP (oF + l)‖ ^ 2))) = wc (ft l) * rexp (-(wg (ft l) * ‖gP (oF + k) - gP (oF + l)‖ ^ 2)) * (p k * p l) -/ ring
def Bv (u : FV) (k : ℕ) : FV := Σ[p q < MM] BB k p q • ∑ s, car.c s (phL p) (car.a s (phL q) u)
def Pv (u : FV) (k : ℕ) : FV := (if k < nR then rho k else 0) • u + Bv u k
lemma fluct (h : Facts) (u : FV) : 2 * Σ[k < nA] ⟪MuS (Af k) u, Pv u k⟫ - Σ[k l < nA] WW k l * ⟪Pv u k, Pv u l⟫ =
    2 * (⟪MuS vH u, u⟫ + ∑ s, Σ[q < MM] ⟪car.a s (zf q) u, car.a s (phL q) u⟫) - ((Σ[k l < nR] WW k l * (rho k * rho l)) * ⟪u, u⟫ + (Σ[p q < MM] ZB1 p q * gm1 u p q + Σ[p q r z < MM] ZB r p q z * Dm u p q r z)) := by
  have l := (f_dim h).2.2.2.2.1
  --> l : nR ≤ nA
  have ad (x s f w) : ⟪x, car.c s f w⟫ = ⟪car.a s f x, w⟫ := by rw [real_inner_comm, car.adj, real_inner_comm]
  have Z (k) (f : ℕ → ℕ → ℝ) (s : ∀ p q, f p q = f q p) : Σ[p q < MM] BB k p q * f p q = 0 := by
    simp only [BB, sub_mul, sum_sub_distrib, sub_eq_zero]; /-> ⊢ ∑ x ∈ range MM, ∑ x_1 ∈ range MM, Bd k x x_1 * f x x_1 = ∑ x ∈ range MM, ∑ x_1 ∈ range MM, Bd k x_1 x * f x x_1 -/ exact pull1 fun _ _ => pull0 fun _ _ => by rw [s]
  have z (k) : ⟪u, Bv u k⟫ = 0 := by unfold Bv; insimp; simp only [ad]; /-> ⊢ ∑ x ∈ range MM, ∑ x_1 ∈ range MM, BB k x x_1 * ∑ x_2, ⟪((car.a x_2) (phL x)) u, ((car.a x_2) (phL x_1)) u⟫ = 0 -/ exact Z k _ fun _ _ => pull0 fun _ _ => real_inner_comm _ _
  have z' (k) : ⟪Bv u k, u⟫ = 0 := by rw [real_inner_comm, z]
  refine congrArg₂ (fun a b => 2*a-b) ?_ ?_
  --> ⊢ … = ⟪MuS vH u, u⟫ + …
  · simp only [Pv, inner_add_right, real_inner_smul_right, sum_add_distrib, ite_mul, zero_mul, sum_lt l]; refine congrArg₂ (·+·) ?_ ?_
    --> ⊢ ∑ i ∈ range nR, rho i * ⟪MuS (Af i) u, u⟫ = ⟪MuS vH u, u⟫
    · have : MuS vH u = Σ[k < nR] rho k • MuS (Af k) u := Fk.ext (List.forall_iff_forall_tuple.2 fun n z => by
        --> n : ℕ;  z : Fin n → X
        --> ⊢ Fk.fn (MuS vH u) (List.ofFn z) = Fk.fn (∑ k ∈ range nR, rho k • MuS (Af k) u) (List.ofFn z)
        simp only [Fk.sum_fn, Fk.smul_fn, MuS_fn, List.map_ofFn, List.sum_ofFn, Function.comp_apply, vH, Ssum, SchwartzMap.smul_apply, smul_eq_mul]; /-> ⊢ (∑ x, ∑ x_1 ∈ range nR, rho x_1 * (Af x_1) (z x).1) * Fk.fn u (List.ofFn z) = ∑ i ∈ range nR, rho i * ((∑ x, (Af i) (z x).1) * Fk.fn u (List.ofFn z)) -/ sumring)
      rw [this]; /-> ⊢ ∑ i ∈ range nR, rho i * ⟪MuS (Af i) u, u⟫ = ⟪∑ k ∈ range nR, rho k • MuS (Af k) u, u⟫ -/ insimp
    --> ⊢ ∑ x ∈ range nA, ⟪MuS (Af x) u, Bv u x⟫ = ∑ s, ∑ q ∈ range MM, ⟪((car.a s) (zf q)) u, ((car.a s) (phL q)) u⟫
    · have this (k) := Z k (fun p q => ∑ s, ⟪MuS (Af k) (car.a s (phL p) u), car.a s (phL q) u⟫) fun _ _ => pull0 fun _ _ => MuS_sa ..
      --> this : ∀ (k : ℕ), ∑ p ∈ range MM, ∑ q ∈ range MM, BB k p q * ∑ s, ⟪MuS (Af k) (((car.a s) (phL p)) u), ((car.a s) (phL q)) u⟫ = 0
      unfold Bv; insimp; simp only [ad, a_MuS, inner_add_left, sum_add_distrib, mul_add, this, add_zero]
      --> ⊢ ∑ x ∈ range nA, ∑ x_1 ∈ range MM, ∑ x_2 ∈ range MM, BB x x_1 x_2 * ∑ x_3, ⟪((car.a x_3) ((mulS (Af x)) (phL x_1))) u, ((car.a x_3) (phL x_2)) u⟫ = …
      symm; rw [pull0 fun s _ => rc fun q hq => by rw [zf, if_pos hq]]; lsimp; insimp; /-> ⊢ ∑ x, ∑ x_1 ∈ range MM, ∑ x_2 ∈ range nA, ∑ x_3 ∈ range MM, BB x_2 x_3 x_1 * ⟪((car.a x) ((mulS (Af x_2)) (phL x_3))) u, ((car.a x) (phL x_1)) u⟫ = … -/ sumring
  --> ⊢ ∑ k ∈ range nA, ∑ l ∈ range nA, WW k l * ⟪Pv u k, Pv u l⟫ = (∑ k ∈ range nR, ∑ l ∈ range nR, WW k l * (rho k * rho l)) * ⟪u, u⟫ + (∑ p ∈ range MM, ∑ q ∈ range MM, ZB1 p q * gm1 u p q + ∑ p ∈ range MM, ∑ q ∈ range MM, ∑ r ∈ range MM, ∑ z ∈ range MM, ZB r p q z * Dm u p q r z)
  · simp only [Pv, inner_add_right, inner_add_left, real_inner_smul_right, real_inner_smul_left, z, z', mul_zero, add_zero, zero_add, mul_add, sum_add_distrib]; refine congrArg₂ (·+·) ?_ ?_
    --> ⊢ ∑ x ∈ range nA, ∑ x_1 ∈ range nA, WW x x_1 * ((if x_1 < nR then rho x_1 else 0) * ((if x < nR then rho x else 0) * ⟪u, u⟫)) = …
    · simp only [ite_mul, mul_ite, zero_mul, mul_zero, sum_ite_irrel, sum_const_zero, sum_lt l]; /-> ⊢ ∑ i ∈ range nR, ∑ i_1 ∈ range nR, WW i i_1 * (rho i_1 * (rho i * ⟪u, u⟫)) = … -/ sumring
    --> ⊢ ∑ x ∈ range nA, ∑ x_1 ∈ range nA, WW x x_1 * ⟪Bv u x, Bv u x_1⟫ = … + …
    have e (p q r z) : ⟪∑ s, car.c s (phL p) (car.a s (phL q) u), ∑ s, car.c s (phL r) (car.a s (phL z) u)⟫ = SSL r p * gm1 u q z + Dm u q r p z := by
      wick [ad, car.adj, car.ac, car_ip, SSL_eq, gm1, Dm, dd, fun s t => car.aa s (phL p) t (phL z)]; ring
    trans Σ[p q r z < MM] ZB p q r z * (SSL r p * gm1 u q z + Dm u q r p z)
    --> ⊢ … = ∑ p ∈ range MM, ∑ q ∈ range MM, ∑ r ∈ range MM, ∑ z ∈ range MM, ZB p q r z * (SSL r p * gm1 u q z + Dm u q r p z)
    · simp only [← e, Bv, sum_inner (range MM), real_inner_smul_left]; simp only [inner_sum (range MM), real_inner_smul_right, ZB, WB, mul_sum]
      exact pull2 fun _ _ => pull2 fun _ _ => pull2 fun _ _ => pull2 fun _ _ => by sumring
    --> ⊢ ∑ p ∈ range MM, ∑ q ∈ range MM, ∑ r ∈ range MM, ∑ z ∈ range MM, ZB p q r z * (SSL r p * gm1 u q z + Dm u q r p z) = …
    · simp only [mul_add, sum_add_distrib, ZB1]; /-> ⊢ ∑ x ∈ range MM, ∑ x_1 ∈ range MM, ∑ x_2 ∈ range MM, ∑ x_3 ∈ range MM, ZB x x_1 x_2 x_3 * (SSL x_2 x * gm1 u x_1 x_3) + ∑ x ∈ range MM, ∑ x_1 ∈ range MM, ∑ x_2 ∈ range MM, ∑ x_3 ∈ range MM, ZB x x_1 x_2 x_3 * Dm u x_1 x_2 x x_3 = ∑ p ∈ range MM, ∑ q ∈ range MM, (∑ p_1 ∈ range MM, ∑ r ∈ range MM, ZB p_1 p r q * SSL r p_1) * gm1 u p q + … -/ sumall
lemma sos (h : Facts) {u : FV} (hu : u.Hom 10) : 0 ≤ (sos0 + sosE) * ⟪u, u⟫ + Σ[p q < MM] sos1 p q * gm1 u p q + Σ[p q r z < MM] sos2 p q r z * Dm u p q r z := by
  have d := hom_deg (on_ok h).1 hu
  --> d : (car.orb on ⋯).Deg (10 + 1) u
  obtain ⟨p1, p2⟩ := pert h u
  --> p1 : ∀ p < MM, ∀ q < MM, |gm1 u p q - (car.orb on ⋯).g u p q| ≤ 60 * eO * ⟪u, u⟫
  --> p2 : ∀ p < MM, ∀ q < MM, ∀ r < MM, ∀ z < MM, |Dm u p q r z - (car.orb on ⋯).D u p q r z| ≤ 60 * eO * ⟪u, u⟫
  generalize car.orb on (on_ok h).1 = O at *
  --> O : Orb FV MM;  d : O.Deg (10 + 1) u
  --> p1 : ∀ p < MM, ∀ q < MM, |gm1 u p q - O.g u p q| ≤ 60 * eO * ⟪u, u⟫
  --> p2 : ∀ p < MM, ∀ q < MM, ∀ r < MM, ∀ z < MM, |Dm u p q r z - O.D u p q r z| ≤ 60 * eO * ⟪u, u⟫
  have A := O.Lin_add u (O.Lin_add u (O.Lin_add u (O.Lin_add u (O.Lin_add u (O.Lin_add u (O.cG0 u (f_Z0 h) iG) (O.cG1 u (f_Z1 h) iG)) (O.cQ u (f_Z2 h) iQ))
    (O.cX1 u d (f_X1 h) fun i j => by simp only [X1, max_comm, min_comm])) (O.cX2 u d (f_X2 h) fun i j => by simp only [X2, max_comm, min_comm])) (O.cX3 u d (f_X3 h).1))
    (O.cT u (f_Z3 h) (fun i j => by simp only [Z3, max_comm, min_comm]) iT)
  replace A : 0 ≤ O.Lin u sos0 sos1 sos2 := by
    refine A.trans_eq (congr (congrArg₂ (O.Lin u) (by simp only [zero_add, add_zero]; rfl) rfl) ?_); funext p q r z
    --> p q r z : ℕ  ⊢ (long)
    refine congrArg₂ (·+·) rfl ?_
    have l := (f_X3 h).2
    --> l : K2 ≤ MM  ⊢ (long)
    have m (p q r a b c) (n : ¬(q < K2 ∧ r < K2 ∧ b < K2 ∧ c < K2)) : M3 (iT p q r) (iT a b c) = 0 := if_neg (by unfold iT; /-> a b c : ℕ;  n : ¬(q < K2 ∧ r < K2 ∧ b < K2 ∧ c < K2)  ⊢ ¬((if q < K2 ∧ r < K2 then iTd p q r else zn 3) < zn 3 ∧ (if b < K2 ∧ c < K2 then iTd a b c else zn 3) < zn 3) -/ split_ifs <;> omega)
    have s (a b n) (f : ℕ → ℝ) (l : n ≤ MM) (k : ∀ k < MM, ¬(a < K2 ∧ b < K2 ∧ k < n) → f k = 0) : Σ[k < Numerics.lim a b n] f k = Σ[k < MM] f k :=
      sum_subset (range_mono (by unfold Numerics.lim; split_ifs <;> omega)) fun i hi n => k i (mem_range.1 hi) fun c => n (by simp [Numerics.lim, c])
    rw [sT2, s _ _ _ _ le_rfl, s _ _ _ _ l, s _ _ _ _ l, s _ _ _ _ l, s _ _ _ _ l]; (simp only [sum_sub_distrib]; rfl)
    --> ⊢ ∀ k < MM, ¬(r < K2 ∧ q < K2 ∧ k < K2) → M3 (iT p r k) (iT z q k) = 0
    all_goals exact fun k _ _ => m _ _ _ _ _ _ (by omega)
  have t (c : ℝ) {a b e : ℝ} (h : |a-b| ≤ e) : c*b ≤ c*a + |c| * e := by have := neg_abs_le (c*(a-b)); rw [abs_mul] at this; /-> this : -(|c| * |a - b|) ≤ c * (a - b) -/ nlinarith [abs_nonneg c]
  have b1 := rl fun p hp => rl fun q hq => t (sos1 p q) (p1 p hp q hq)
  --> b1 : ∑ i ∈ range MM, ∑ i_1 ∈ range MM, sos1 i i_1 * O.g u i i_1 ≤ ∑ i ∈ range MM, ∑ i_1 ∈ range MM, (sos1 i i_1 * gm1 u i i_1 + |sos1 i i_1| * (60 * eO * ⟪u, u⟫))
  have b2 := rl fun p hp => rl fun q hq => rl fun r hr => rl fun z hz => t (sos2 p q r z) (p2 p hp q hq r hr z hz)
  --> b2 : ∑ i ∈ range MM, ∑ i_1 ∈ range MM, ∑ i_2 ∈ range MM, ∑ i_3 ∈ range MM, sos2 i i_1 i_2 i_3 * O.D u i i_1 i_2 i_3 ≤ ∑ i ∈ range MM, ∑ i_1 ∈ range MM, ∑ i_2 ∈ range MM, ∑ i_3 ∈ range MM, (sos2 i i_1 i_2 i_3 * Dm u i i_1 i_2 i_3 + |sos2 i i_1 i_2 i_3| * (60 * eO * ⟪u, u⟫))
  simp only [sum_add_distrib, ← sum_mul] at b1 b2
  --> b1 : … ≤ ∑ x ∈ range MM, ∑ x_1 ∈ range MM, sos1 x x_1 * gm1 u x x_1 + (∑ i ∈ range MM, ∑ i_1 ∈ range MM, |sos1 i i_1|) * (60 * eO * ⟪u, u⟫)
  --> b2 : … ≤ ∑ x ∈ range MM, ∑ x_1 ∈ range MM, ∑ x_2 ∈ range MM, ∑ x_3 ∈ range MM, sos2 x x_1 x_2 x_3 * Dm u x x_1 x_2 x_3 + (∑ i ∈ range MM, ∑ i_1 ∈ range MM, ∑ i_2 ∈ range MM, ∑ i_3 ∈ range MM, |sos2 i i_1 i_2 i_3|) * (60 * eO * ⟪u, u⟫)
  unfold Orb.Lin at A; unfold sosE; /-> A : 0 ≤ sos0 * ⟪u, u⟫ + ∑ p ∈ range MM, ∑ q ∈ range MM, sos1 p q * O.g u p q + ∑ p ∈ range MM, ∑ q ∈ range MM, ∑ r ∈ range MM, ∑ u_1 ∈ range MM, sos2 p q r u_1 * O.D u p q r u_1  ⊢ 0 ≤ (sos0 + 60 * eO * (∑ p ∈ range MM, ∑ q ∈ range MM, |sos1 p q| + ∑ p ∈ range MM, ∑ q ∈ range MM, ∑ r ∈ range MM, ∑ u ∈ range MM, |sos2 p q r u|)) * ⟪u, u⟫ + … + … -/ linarith only [A, b1, b2]
theorem lower_bound (h : Facts) (u : FV) (e1 e2) (hu : u.Hom 10) (H : Has u e1 e2) : lower * ⟪u, u⟫ ≤ e1 + e2/2 + nuclearRepulsion nuclei * ⟪u, u⟫ := by
  have G := gem_bound h hu H
  obtain ⟨-, -, -, E⟩ := H
  --> E : HasInt (fun z => 1 / ‖(z 0).1 - (z 1).1‖ * Fk.tp u z ^ 2) (40320 * e2)
  have hA (s t) (f : PS) : (aT u s t f).Hom 8 := by
    induction f using TensorProduct.induction_on with
    --> ⊢ Fk.Hom 8 ((aT u s t) 0)
    | zero => simp [Fk.Hom]
    --> a b : TensorProduct ℝ S S;  x : Fk.Hom 8 ((aT u s t) a);  y : Fk.Hom 8 ((aT u s t) b)
    --> ⊢ Fk.Hom 8 ((aT u s t) (a + b))
    | add a b x y => exact fun l hl => by simp [x l hl, y l hl]
    --> a b : S  ⊢ Fk.Hom 8 ((aT u s t) (a ⊗ₜ[ℝ] b))
    | tmul a b => exact (hu.a _ _).a _ _
  have wb : Bdd fun p : Space × Space => wf (‖p.1-p.2‖^2) := by
    unfold wf; generalize nW = n
    --> n : ℕ  ⊢ Bdd fun p => ∑ t ∈ range n, wc t * rexp (-wg t * ‖p.1 - p.2‖ ^ 2)
    induction n with
    --> ⊢ Bdd fun p => ∑ t ∈ range 0, wc t * rexp (-wg t * ‖p.1 - p.2‖ ^ 2)
    | zero => exact .const 0
    --> ih : Bdd fun p => ∑ t ∈ range n, wc t * rexp (-wg t * ‖p.1 - p.2‖ ^ 2)
    --> ⊢ Bdd fun p => ∑ t ∈ range (n + 1), wc t * rexp (-wg t * ‖p.1 - p.2‖ ^ 2)
    | succ n ih => simp only [sum_range_succ]; /-> ⊢ Bdd fun p => ∑ t ∈ range n, wc t * rexp (-wg t * ‖p.1 - p.2‖ ^ 2) + wc n * rexp (-wg n * ‖p.1 - p.2‖ ^ 2) -/ exact ih.add ((Bdd.const _).mul (gf_bdd (exp_pos _).le))
  have T := two_lower hu adL (fun x y => wf (‖x-y‖^2)) wb (w0 := wf 0) (by simp) (ker_ok h) E nA Af WW (posdef h) (Pv u)
    (fun k l hl => by simp only [Pv, Bv, Fk.add_fn, Fk.smul_fn, Fk.sum_fn]; simp [hu l hl, fun s f t g => (hu.a s f).c t g l hl]) ((range NT).disjSum (range 25)) (Sum.elim et gT)
    (v := fun s t => Sum.elim (yv (aT u s t)) fun m => dd u s t (m/5) (m%5)) (fun s t i => by cases i; /-> s t : Bool;  val✝ : ℕ  ⊢ Fk.Hom 8 (Sum.elim (yv (aT u s t)) (fun m => dd u s t (m / 5) (m % 5)) (Sum.inl val✝)) -/ exacts [by rw [Sum.elim_inl, yv]; exact Fk.Hom.sum _ _ fun _ => hA _ _ _, (hu.a _ _).a _ _])
  rw [fluct h] at T
  replace T := (add_le_add le_rfl (sum_le_sum fun s _ => sum_le_sum fun t _ => baz h (aT u s t) fun m => dd u s t (m/5) (m%5))).trans T
  have S := sos h hu
  --> S : 0 ≤ (sos0 + sosE) * ⟪u, u⟫ + ∑ p ∈ range MM, ∑ q ∈ range MM, sos1 p q * gm1 u p q + ∑ p ∈ range MM, ∑ q ∈ range MM, ∑ r ∈ range MM, ∑ z ∈ range MM, sos2 p q r z * Dm u p q r z
  have F1 : 0 ≤ Σ[p q < MM] (hd p q - 73*(1+eK)*KS p q) * gm1 u p q - 1/2 * Σ[p q < MM] ZB1 p q * gm1 u p q - Σ[p q < MM] sos1 p q * gm1 u p q :=
    (sum_nonneg (s := univ) fun s _ => vq_nn (f_fin1 h) fun p => car.a s (phL p) u).trans_eq (by simp only [vq, gm1, mul_sum, ← sum_sub_distrib]; sumring)
  obtain ⟨D, hD⟩ : ∃ D : ℕ → ℕ → ℝ, ∀ t v, Dm u (tp t) (tq t) (tp v) (tq v) = D t v := ⟨_, fun _ _ => rfl⟩
  have F2 : 0 ≤ Σ[t v < NT] fin2 t v * D t v := by
    have a : 0 ≤ Σ[t v < NT] (fin2 t v + fin2 (sw t) (sw v)) * D t v :=
      (sum_nonneg (s := univ) fun s _ => sum_nonneg (s := univ) fun r _ => vq_nn (f_fin2 h) fun t => dd u s r (tp t) (tq t)).trans_eq (by simp only [vq, ← hD, Dm]; /-> ⊢ ∑ x, ∑ i, ∑ x_1 ∈ range NT, ∑ x_2 ∈ range NT, (fin2 x_1 x_2 + fin2 (sw x_1) (sw x_2)) * ⟪dd u x i (tp x_1) (tq x_1), dd u x i (tp x_2) (tq x_2)⟫ = ∑ x ∈ range NT, ∑ x_1 ∈ range NT, (fin2 x x_1 + fin2 (sw x) (sw x_1)) * ∑ s, ∑ t, ⟪dd u s t (tp x) (tq x), dd u s t (tp x_1) (tq x_1)⟫ -/ sumring)
    have b : Σ[t v < NT] fin2 (sw t) (sw v) * D t v = Σ[t v < NT] fin2 t v * D t v := by
      rw [sw_sum h fun t s => Σ[v < NT] fin2 s (sw v) * D t v]; refine rc fun t ht => ?_
      --> t : ℕ;  ht : t < NT  ⊢ ∑ v ∈ range NT, fin2 t (sw v) * D (sw t) v = ∑ v ∈ range NT, fin2 t v * D t v
      rw [sw_sum h fun v s => fin2 t s * D (sw t) v]; refine rc fun v hv => ?_
      --> v : ℕ;  hv : v < NT  ⊢ fin2 t v * D (sw t) (sw v) = fin2 t v * D t v
      simp only [← hD, sw_ok h ht, sw_ok h hv]; /-> ⊢ fin2 t v * Dm u (tq t) (tp t) (tq v) (tp v) = fin2 t v * Dm u (tp t) (tq t) (tp v) (tq v) -/ exact congrArg _ (OP.D_sw u ..)
    simp only [add_mul, sum_add_distrib] at a; /-> a : 0 ≤ ∑ x ∈ range NT, ∑ x_1 ∈ range NT, fin2 x x_1 * D x x_1 + ∑ x ∈ range NT, ∑ x_1 ∈ range NT, fin2 (sw x) (sw x_1) * D x x_1 -/ linarith only [a, b]
  have t4 (f : ℕ → ℕ → ℕ → ℕ → ℝ) : Σ[p q r z < MM] f p q r z * Dm u p q r z = Σ[t v < NT] f (tp t) (tq t) (tp v) (tq v) * D t v := by rw [tsum2 h]; /-> ⊢ ∑ t ∈ range NT, ∑ r ∈ range MM, ∑ z ∈ range MM, f (tp t) (tq t) r z * Dm u (tp t) (tq t) r z = … -/ simp only [tsum2 h, hD]
  rw [t4] at T S
  --> S : 0 ≤ … + ∑ t ∈ range NT, ∑ v ∈ range NT, sos2 (tp t) (tq t) (tp v) (tq v) * D t v
  have oc (f : ℕ → ℕ → ℕ → ℝ) : Σ[t < NT] (if tp t < 5 ∧ tq t < 5 then f (tp t*5+tq t) (tp t) (tq t) else 0) = Σ[m < 25] f m (m/5) (m%5) := by
    rw [← tsum2 h fun p q => if p < 5 ∧ q < 5 then f (p*5+q) p q else 0, sum_mul_range 5 5]
    --> ⊢ (∑ p ∈ range MM, ∑ q ∈ range MM, if p < 5 ∧ q < 5 then f (p * 5 + q) p q else 0) = ∑ p ∈ range 5, ∑ q ∈ range 5, f (p * 5 + q) ((p * 5 + q) / 5) ((p * 5 + q) % 5)
    simp only [ite_and, sum_ite_irrel, sum_const_zero, sum_lt (f_dim h).1]; /-> ⊢ ∑ i ∈ range 5, ∑ i_1 ∈ range 5, f (i * 5 + i_1) i i_1 = … -/ exact rc fun p _ => rc fun q hq => by rw [dm1 hq, dm2 hq]
  have e : Σ[t v < NT] fin2 t v * D t v = Σ[t v < NT] (al t * Wj t v + be (sw t) * Wj (sw t) v) * D t v + Σ[m < 25] Σ[v < NT] Wo m v * Dm u (m/5) (m%5) (tp v) (tq v)
      - 1/2 * Σ[t v < NT] ZB (tp v) (tp t) (tq t) (tq v) * D t v - Σ[t v < NT] sos2 (tp t) (tq t) (tp v) (tq v) * D t v := by
    rw [← oc fun m p q => Σ[v < NT] Wo m v * Dm u p q (tp v) (tq v), mul_sum, ← sum_add_distrib, ← sum_sub_distrib, ← sum_sub_distrib]; refine rc fun t _ => ?_
    --> t : ℕ;  x✝ : t < NT
    --> ⊢ ∑ v ∈ range NT, fin2 t v * D t v = (… + if tp t < 5 ∧ tq t < 5 then ∑ v ∈ range NT, Wo (tp t * 5 + tq t) v * Dm u (tp t) (tq t) (tp v) (tq v) else 0) - 1 / 2 * … - …
    unfold fin2; /-> ⊢ ∑ v ∈ range NT, ((al t * Wj t v + be (sw t) * Wj (sw t) v + if tp t < 5 ∧ tq t < 5 then Wo (tp t * 5 + tq t) v else 0) - 1 / 2 * ZB (tp v) (tp t) (tq t) (tq v) - sos2 (tp t) (tq t) (tp v) (tq v)) * D t v = … -/ split_ifs <;> simp only [hD, add_zero, mul_sum, ← sum_add_distrib, ← sum_sub_distrib] <;> sumring
  have e' : Σ[m < 25] Σ[v < NT] Wo m v * Dm u (m/5) (m%5) (tp v) (tq v) = Σ[m < 25] (Σ[p q < MM] GP m p q * Dm u (m/5) (m%5) p q - Σ[v < NT] (al v * CG m v + be (sw v) * CG m (sw v)) * Dm u (m/5) (m%5) (tp v) (tq v)
      - Σ[k < 25] (1/2 * (Rgg m k * Dm u (m/5) (m%5) (k/5) (k%5)) + kpa m k * Dm u (m/5) (m%5) (k/5) (k%5))) := rc fun m _ => by
    --> m : ℕ;  x✝ : m < 25
    --> ⊢ ∑ v ∈ range NT, Wo m v * Dm u (m / 5) (m % 5) (tp v) (tq v) = ∑ p ∈ range MM, ∑ q ∈ range MM, GP m p q * Dm u (m / 5) (m % 5) p q - ∑ v ∈ range NT, (al v * CG m v + be (sw v) * CG m (sw v)) * Dm u (m / 5) (m % 5) (tp v) (tq v) - ∑ k ∈ range 25, (1 / 2 * (Rgg m k * Dm u (m / 5) (m % 5) (k / 5) (k % 5)) + kpa m k * Dm u (m / 5) (m % 5) (k / 5) (k % 5))
    rw [tsum2 h, ← oc fun k p q => 1/2 * (Rgg m k * Dm u (m/5) (m%5) p q) + kpa m k * Dm u (m/5) (m%5) p q, ← sum_sub_distrib, ← sum_sub_distrib]
    --> ⊢ … = ∑ x ∈ range NT, (GP m (tp x) (tq x) * Dm u (m / 5) (m % 5) (tp x) (tq x) - (al x * CG m x + be (sw x) * CG m (sw x)) * Dm u (m / 5) (m % 5) (tp x) (tq x) - if tp x < 5 ∧ tq x < 5 then 1 / 2 * (Rgg m (tp x * 5 + tq x) * Dm u (m / 5) (m % 5) (tp x) (tq x)) + kpa m (tp x * 5 + tq x) * Dm u (m / 5) (m % 5) (tp x) (tq x) else 0)
    exact rc fun v _ => by unfold Wo; /-> v : ℕ;  x✝ : v < NT  ⊢ (long) -/ split_ifs <;> ring
  have sp (n k) (f : ℕ → ℕ → ℝ) (a b c d : ℕ → ℕ) : ∑ s, ∑ t, Σ[i < n] Σ[j < k] f i j * ⟪dd u s t (a i) (b i), dd u s t (c j) (d j)⟫ = Σ[i < n] Σ[j < k] f i j * Dm u (a i) (b i) (c j) (d j) := by unfold Dm; /-> ⊢ … = ∑ i ∈ range n, ∑ j ∈ range k, f i j * ∑ s, ∑ t, ⟪dd u s t (a i) (b i), dd u s t (c j) (d j)⟫ -/ sumring
  simp only [sum_sub_distrib, sum_add_distrib, ← mul_sum, vq, show ∀ s t p q, aT u s t (pt p q) = dd u s t p q from fun _ _ _ _ => rfl, sp, hD] at T e'
  --> e' : … = ∑ x ∈ range 25, ∑ p ∈ range MM, ∑ q ∈ range MM, GP x p q * Dm u (x / 5) (x % 5) p q - ∑ x ∈ range 25, ∑ v ∈ range NT, (al v * CG x v + be (sw v) * CG x (sw v)) * Dm u (x / 5) (x % 5) (tp v) (tq v) - (1 / 2 * ∑ i ∈ range 25, ∑ i_1 ∈ range 25, Rgg i i_1 * Dm u (i / 5) (i % 5) (i_1 / 5) (i_1 % 5) + ∑ x ∈ range 25, ∑ x_1 ∈ range 25, kpa x x_1 * Dm u (x / 5) (x % 5) (x_1 / 5) (x_1 % 5))
  rw [enn_eq, lower]; /-> ⊢ (enn - 10 * mu - 5 * wf 0 - 45 * c0 - (∑ k ∈ range nR, ∑ l ∈ range nR, WW k l * (rho k * rho l)) / 2 - sos0 - sosE) * ⟪u, u⟫ ≤ e1 + e2 / 2 + enn * ⟪u, u⟫ -/ linarith only [G, T, S, F1, F2, e, e']
theorem both (h : Facts) {a b : ℝ} (k : a ≤ lower ∧ upper < b) : Claim a ∧ ¬Claim b := by
  have L : lower ∈ lowerBounds (Mol.energy '' {f | Mol.IsState f}) := by rintro _ ⟨f, hf, rfl⟩; /-> f : (Fin 10 → Space) → ℝ;  hf : f ∈ {f | Mol.IsState f}  ⊢ lower ≤ Mol.energy f -/ exact lower_of (lower_bound h) hf
  have U : quantity ≤ upper := upper_bound h fun f hf => csInf_le ⟨_, L⟩ ⟨f, hf, rfl⟩
  refine ⟨k.1.trans (le_csInf ?_ L), not_le.2 (U.trans_lt k.2)⟩
  --> ⊢ ((molecule 10 5 nuclei).energy '' {ψ | (molecule 10 5 nuclei).IsState ψ}).Nonempty
  by_contra n
  --> n : ¬((molecule 10 5 nuclei).energy '' {ψ | (molecule 10 5 nuclei).IsState ψ}).Nonempty  ⊢ False
  linarith [upper_bound h (q := upper+1) fun f hf => (n ⟨_, f, hf, rfl⟩).elim]
end BH
end

theorem main : Facts → Claim (-28.17231) ∧ ¬Claim (-27.9701) :=
  fun h => BH.both h (BH.f_fin h)
```
